# Jamming coverage of 2 by 2 tiles placed at random: bounds proved in Lean

## Problem

Tiles of size 2 by 2 are placed on the square lattice by random sequential adsorption. The L² possible positions of a tile's corner are tried once each, in a uniformly random order, and a tile is placed whenever it overlaps no earlier one. The number is the fraction of the plane that is covered in the end: the limit of 4 times the expected number of tiles, divided by L².

## Result

The exact value is between 0.747932149863 and 0.747932152656. The gap is 3.7e-9 of its size. This result is probabilistic: some of the numerical facts use random numbers, and the proof shows that the chance of a false bound passing is at most 10⁻⁹.

## The claim in Lean 4

```lean
import Mathlib

namespace Problem

noncomputable section

abbrev Site (L : ℕ) := Fin L × Fin L

/-- Adds a tile with corner `x` to those with corners in `S`, if it fits. -/
def place {L : ℕ} (S : Finset (Site L)) (x : Site L) : Finset (Site L) :=
  if ∀ y ∈ S, 2 ≤ Nat.dist x.1 y.1 ∨ 2 ≤ Nat.dist x.2 y.2 then insert x S else S

def meanTiles (L : ℕ) : ℝ :=
  (∑ order : Fin (L * L) ≃ Site L, (((List.ofFn order).foldl place ∅).card : ℝ)) / (L * L).factorial

end

end Problem

noncomputable def value : ℝ :=
  Filter.limsup (fun L : ℕ => 4 * Problem.meanTiles L / (L : ℝ) ^ 2) Filter.atTop

def Lower (b : ℝ) : Prop := b ≤ value

def Upper (b : ℝ) : Prop := value ≤ b
```

## Numerical facts for the lower bound

The proof assumes some finite numerical facts, as the proposition `Facts`, with their definitions in the namespace `Numerics`. They were checked in ball arithmetic by a generated program, which isn't shown.

Some assertions are random. `Passes d` says that those hold for a draw `d` of independent uniform numbers, whose law is `Chance.law`. Of them, `Facts` says only that they hold with probability above 10⁻⁹.

## Proof for the lower bound

Comments that start with `-->` or `/->` are Lean's own output: what is new in the first goal and its hypotheses before the next tactic, apart from very long entries. In them, … is a subterm that hasn't changed since that goal or hypothesis was last shown.

```lean
section -- S.Base


/-! Random greedy selection in a finite graph. `G R f S` is the expected time integral of `f` along the process that starts from `S`. -/
namespace RSA
open Finset Classical
noncomputable section

variable {α β : Type} (R : α → α → Prop)

def fire (S : Finset α) (x : α) : Finset α := S.filter fun v => v ≠ x ∧ ¬ R x v

variable {R} in
@[simp] theorem mem_fire {S : Finset α} {x v : α} : v ∈ fire R S x ↔ v ∈ S ∧ v ≠ x ∧ ¬ R x v := by simp [fire]

theorem fire_ss {S : Finset α} {x : α} (h : x ∈ S) : fire R S x ⊂ S :=
  filter_ssubset.2 ⟨x, h, by simp⟩

def G (f : Finset α → ℝ) (S : Finset α) : ℝ := (f S + ∑ x ∈ S.attach, G f (fire R S x)) / S.card
termination_by S.card
decreasing_by exact card_lt_card (fire_ss R x.2)

theorem G_eq (f : Finset α → ℝ) (S : Finset α) : G R f S = (f S + ∑ x ∈ S, G R f (fire R S x)) / S.card := by
  rw [G, sum_attach S fun x => G R f (fire R S x)]

@[simp] theorem G_empty (f : Finset α → ℝ) : G R f ∅ = 0 := by rw [G_eq]; /-> ⊢ (f ∅ + ∑ x ∈ ∅, G R f (fire R ∅ x)) / ↑(#∅) = 0 -/ simp

theorem G_mul (f : Finset α → ℝ) (S : Finset α) (h : S = ∅ → f ∅ = 0) :
    S.card * G R f S = f S + ∑ x ∈ S, G R f (fire R S x) := by
  by_cases e : S = ∅
  --> e : S = ∅
  · simp [e, h e]
  --> e : ¬S = ∅
  · rw [G_eq, mul_div_cancel₀ _ (by simpa using e)]

theorem G_unique (f u : Finset α → ℝ) (h : ∀ S, u S = (f S + ∑ x ∈ S, u (fire R S x)) / S.card) (S : Finset α) :
    G R f S = u S := by
  induction S using Finset.strongInduction with
  --> ih : ∀ t ⊂ S, G R f t = u t
  | H S ih => rw [G_eq, h, sum_congr rfl fun x hx => ih _ (fire_ss R hx)]

theorem G_add (f g : Finset α → ℝ) (S : Finset α) : G R (fun S => f S + g S) S = G R f S + G R g S :=
  G_unique R _ (fun S => G R f S + G R g S) (fun S => by rw [G_eq R f, G_eq R g, sum_add_distrib]; ring) S

theorem G_smul (c : ℝ) (f : Finset α → ℝ) (S : Finset α) : G R (fun S => c * f S) S = c * G R f S :=
  G_unique R _ (fun S => c * G R f S) (fun S => by rw [G_eq R f, ← mul_sum]; ring) S

theorem G_sum {ι : Type} (I : Finset ι) (f : ι → Finset α → ℝ) (S : Finset α) :
    G R (fun S => ∑ i ∈ I, f i S) S = ∑ i ∈ I, G R (f i) S :=
  G_unique R _ (fun S => ∑ i ∈ I, G R (f i) S) (fun S => by
    --> ⊢ ∑ i ∈ I, G R (f i) S = (∑ i ∈ I, f i S + ∑ x ∈ S, ∑ i ∈ I, G R (f i) (fire R S x)) / ↑(#S)
    rw [sum_comm, ← sum_add_distrib, sum_div]; exact sum_congr rfl fun _ _ => G_eq ..) S

theorem G_gen (u : Finset α → ℝ) (S : Finset α) : G R (fun S => ∑ x ∈ S, (u (fire R S x) - u S)) S = u ∅ - u S := by
  refine G_unique R _ (fun S => u ∅ - u S) (fun S => ?_) S
  --> ⊢ u ∅ - u S = (∑ x ∈ S, (u (fire R S x) - u S) + ∑ x ∈ S, (u ∅ - u (fire R S x))) / ↑(#S)
  by_cases e : S = ∅
  --> e : S = ∅
  · simp [e]
  --> e : ¬S = ∅
  · rw [eq_div_iff (by simpa using e)]; simp; /-> ⊢ (u ∅ - u S) * ↑(#S) = ↑(#S) * u ∅ - ↑(#S) * u S -/ ring

theorem G_mono (P : Finset α → Prop) (hP : ∀ S x, P S → P (fire R S x)) {f g : Finset α → ℝ}
    (h : ∀ S, P S → f S ≤ g S) (S : Finset α) (hS : P S) : G R f S ≤ G R g S := by
  induction S using Finset.strongInduction with
  | H S ih =>
    --> ih : ∀ t ⊂ S, P t → G R f t ≤ G R g t
    rw [G_eq R f, G_eq R g]
    --> ⊢ (f S + ∑ x ∈ S, G R f (fire R S x)) / ↑(#S) ≤ (g S + ∑ x ∈ S, G R g (fire R S x)) / ↑(#S)
    gcongr with x hx
    --> ⊢ f S ≤ g S
    exacts [h S hS, ih _ (fire_ss R hx) (hP _ _ hS)]

theorem G_image [DecidableEq β] (Q : β → β → Prop) (e : α → β) (f : Finset β → ℝ) (g : Finset α → ℝ) (S : Finset α)
    (h : ∀ x ∈ S, ∀ y ∈ S, (e x = e y → x = y) ∧ (Q (e x) (e y) ↔ R x y))
    (hf : ∀ A : Finset α, Set.InjOn e A → f (A.image e) = g A) : G Q f (S.image e) = G R g S := by
  induction S using Finset.strongInduction with
  | H S ih =>
    --> ih : ∀ t ⊂ S, (∀ x ∈ t, ∀ y ∈ t, (e x = e y → x = y) ∧ (Q (e x) (e y) ↔ R x y)) → G Q f (image e t) = G R g t
    have inj : Set.InjOn e S := fun x hx y hy => (h x hx y hy).1
    rw [G_eq, G_eq R, card_image_of_injOn inj, sum_image inj, hf S inj]
    --> ⊢ (g S + ∑ x ∈ S, G Q f (fire Q (image e S) (e x))) / ↑(#S) = (g S + ∑ x ∈ S, G R g (fire R S x)) / ↑(#S)
    congr 2
    --> ⊢ ∑ x ∈ S, G Q f (fire Q (image e S) (e x)) = ∑ x ∈ S, G R g (fire R S x)
    refine sum_congr rfl fun x hx => ?_
    --> x : α;  hx : x ∈ S  ⊢ G Q f (fire Q (image e S) (e x)) = G R g (fire R S x)
    rw [← ih _ (fire_ss R hx) fun a ha b hb => h a (mem_fire.1 ha).1 b (mem_fire.1 hb).1]
    --> ⊢ G Q f (fire Q (image e S) (e x)) = G Q f (image e (fire R S x))
    congr 1; ext v; simp only [mem_fire, mem_image]; /-> v : β  ⊢ (∃ a ∈ S, e a = v) ∧ v ≠ e x ∧ ¬Q (e x) v ↔ ∃ a, (a ∈ S ∧ a ≠ x ∧ ¬R x a) ∧ e a = v -/ grind

def hh (S : Finset α) : ℝ := G R (fun S => S.card) S

theorem hh_mul (S : Finset α) : S.card * hh R S = S.card + ∑ x ∈ S, hh R (fire R S x) := G_mul R _ S (by simp)

theorem hh_image [DecidableEq β] (Q : β → β → Prop) (e : α → β) (S : Finset α)
    (h : ∀ x ∈ S, ∀ y ∈ S, (e x = e y → x = y) ∧ (Q (e x) (e y) ↔ R x y)) : hh Q (S.image e) = hh R S :=
  G_image R Q e _ _ S h fun A i => by rw [card_image_of_injOn i]

theorem hh_union [DecidableEq α] (A B : Finset α) (h : ∀ x ∈ A, ∀ y ∈ B, x ≠ y ∧ ¬ R x y ∧ ¬ R y x) :
    hh R (A ∪ B) = hh R A + hh R B := by
  induction A using Finset.strongInduction generalizing B with
  | H A ihA =>
  --> ihA : ∀ t ⊂ A, ∀ (B : Finset α), (∀ x ∈ t, ∀ y ∈ B, x ≠ y ∧ ¬R x y ∧ ¬R y x) → hh R (t ∪ B) = hh R t + hh R B
  induction B using Finset.strongInduction with
  | H B ihB =>
    --> ihB : ∀ t ⊂ B, (∀ x ∈ A, ∀ y ∈ t, x ≠ y ∧ ¬R x y ∧ ¬R y x) → hh R (A ∪ t) = hh R A + hh R t
    by_cases e : A = ∅
    --> e : A = ∅
    · simp [e, hh]
    --> e : ¬A = ∅
    have d : Disjoint A B := disjoint_left.2 fun x a b => (h x a x b).1 rfl
    have h1 : ∀ x ∈ A, hh R (fire R (A ∪ B) x) = hh R (fire R A x) + hh R B := fun x hx => by
      --> x : α;  hx : x ∈ A  ⊢ hh R (fire R (A ∪ B) x) = hh R (fire R A x) + hh R B
      rw [← ihA _ (fire_ss R hx) B fun a ha => h a (mem_fire.1 ha).1]
      --> ⊢ hh R (fire R (A ∪ B) x) = hh R (fire R A x ∪ B)
      congr 1; ext v; have := h x hx v; simp only [mem_fire, mem_union]; /-> v : α;  this : v ∈ B → x ≠ v ∧ ¬R x v ∧ ¬R v x  ⊢ (v ∈ A ∨ v ∈ B) ∧ v ≠ x ∧ ¬R x v ↔ v ∈ A ∧ v ≠ x ∧ ¬R x v ∨ v ∈ B -/ tauto
    have h2 : ∀ x ∈ B, hh R (fire R (A ∪ B) x) = hh R A + hh R (fire R B x) := fun x hx => by
      --> x : α;  hx : x ∈ B  ⊢ hh R (fire R (A ∪ B) x) = hh R A + hh R (fire R B x)
      rw [← ihB _ (fire_ss R hx) fun a ha b hb => h a ha b (mem_fire.1 hb).1]
      --> ⊢ hh R (fire R (A ∪ B) x) = hh R (A ∪ fire R B x)
      congr 1; ext v; have := fun a => h v a x hx; simp only [mem_fire, mem_union]; /-> v : α;  this : v ∈ A → v ≠ x ∧ ¬R v x ∧ ¬R x v  ⊢ (v ∈ A ∨ v ∈ B) ∧ v ≠ x ∧ ¬R x v ↔ v ∈ A ∨ v ∈ B ∧ v ≠ x ∧ ¬R x v -/ tauto
    refine mul_left_cancel₀ (a := ((A ∪ B).card : ℝ)) (by simp [e]) ?_
    --> ⊢ ↑(#(A ∪ B)) * hh R (A ∪ B) = ↑(#(A ∪ B)) * (hh R A + hh R B)
    rw [hh_mul, sum_union d, sum_congr rfl h1, sum_congr rfl h2, card_union_of_disjoint d]
    --> ⊢ ↑(#A + #B) + (∑ x ∈ A, (hh R (fire R A x) + hh R B) + ∑ x ∈ B, (hh R A + hh R (fire R B x))) = ↑(#A + #B) * (hh R A + hh R B)
    simp [sum_add_distrib]
    --> ⊢ ↑(#A) + ↑(#B) + (∑ x ∈ A, hh R (fire R A x) + ↑(#A) * hh R B + (↑(#B) * hh R A + ∑ x ∈ B, hh R (fire R B x))) = (↑(#A) + ↑(#B)) * (hh R A + hh R B)
    linarith [hh_mul R A, hh_mul R B]

theorem hh_lip (sy : ∀ x y, R x y → R y x) (A B : Finset α) (h : A ⊆ B) : |hh R B - hh R A| ≤ B.card - A.card := by
  induction B using Finset.strongInduction generalizing A with
  | H B ih =>
    --> ih : ∀ t ⊂ B, ∀ A ⊆ t, |hh R t - hh R A| ≤ ↑(#t) - ↑(#A)
    obtain rfl | ss := eq_or_ssubset_of_subset h
    --> ih : ∀ t ⊂ A, ∀ A ⊆ t, |hh R t - hh R A| ≤ ↑(#t) - ↑(#A);  h : A ⊆ A
    --> ⊢ |hh R A - hh R A| ≤ ↑(#A) - ↑(#A)
    · simp
    --> ss : A ⊂ B
    obtain ⟨x, hx, hA⟩ := ssubset_iff_exists_subset_erase.1 ss
    --> x : α;  hx : x ∈ B;  hA : A ⊆ B.erase x
    have c : ((B.erase x).card : ℝ) = B.card - 1 := cast_card_erase_of_mem hx
    suffices |hh R B - hh R (B.erase x)| ≤ 1 by
      --> this : |hh R B - hh R (B.erase x)| ≤ 1
      linarith [ih _ (erase_ssubset hx) A hA, abs_sub_le (hh R B) (hh R (B.erase x)) (hh R A)]
    have sub : fire R B x ⊆ B.erase x := fun v => by simp; /-> v : α  ⊢ v ∈ B → ¬v = x → ¬R x v → ¬v = x ∧ v ∈ B -/ tauto
    have h1 := ih _ (erase_ssubset hx) _ sub
    --> h1 : |hh R (B.erase x) - hh R (fire R B x)| ≤ ↑(#(B.erase x)) - ↑(#(fire R B x))
    have h2 : ∀ y ∈ B.erase x, |hh R (fire R B y) - hh R (fire R (B.erase x) y)| ≤ if y ∈ fire R B x then 1 else 0 := by
      intro y hy
      --> y : α;  hy : y ∈ B.erase x
      rw [show fire R (B.erase x) y = (fire R B y).erase x by ext; simp; /-> ⊢ (¬a✝ = x ∧ a✝ ∈ B) ∧ ¬a✝ = y ∧ ¬R y a✝ ↔ ¬a✝ = x ∧ a✝ ∈ B ∧ ¬a✝ = y ∧ ¬R y a✝ -/ tauto]
      --> ⊢ |hh R (fire R B y) - hh R ((fire R B y).erase x)| ≤ if y ∈ fire R B x then 1 else 0
      by_cases m : x ∈ fire R B y
      --> m : x ∈ fire R B y
      · refine (ih _ (fire_ss R (mem_of_mem_erase hy)) _ (erase_subset ..)).trans ?_
        --> ⊢ ↑(#(fire R B y)) - ↑(#((fire R B y).erase x)) ≤ if y ∈ fire R B x then 1 else 0
        rw [cast_card_erase_of_mem m, if_pos (by have := sy x y; simp at m hy ⊢; tauto)]; /-> ⊢ ↑(#(fire R B y)) - (↑(#(fire R B y)) - 1) ≤ 1 -/ simp
      --> m : x ∉ fire R B y
      · rw [erase_eq_of_notMem m, sub_self, abs_zero]; /-> ⊢ 0 ≤ if y ∈ fire R B x then 1 else 0 -/ positivity
    have h3 := (abs_sum_le_sum_abs _ _).trans (sum_le_sum h2)
    --> h3 : |∑ i ∈ B.erase x, (hh R (fire R B i) - hh R (fire R (B.erase x) i))| ≤ ∑ i ∈ B.erase x, if i ∈ fire R B x then 1 else 0
    rw [sum_ite_mem, inter_eq_right.2 sub, sum_sub_distrib, sum_const, nsmul_one] at h3
    --> h3 : |∑ x ∈ B.erase x, hh R (fire R B x) - ∑ x_1 ∈ B.erase x, hh R (fire R (B.erase x) x_1)| ≤ ↑(#(fire R B x))
    have p : (0 : ℝ) < B.card := by simpa using ⟨x, hx⟩
    have e1 := hh_mul R B
    --> e1 : ↑(#B) * hh R B = ↑(#B) + ∑ x ∈ B, hh R (fire R B x)
    have e2 := hh_mul R (B.erase x)
    --> e2 : ↑(#(B.erase x)) * hh R (B.erase x) = ↑(#(B.erase x)) + ∑ x_1 ∈ B.erase x, hh R (fire R (B.erase x) x_1)
    rw [← add_sum_erase _ _ hx] at e1
    --> e1 : ↑(#B) * hh R B = ↑(#B) + (hh R (fire R B x) + ∑ x ∈ B.erase x, hh R (fire R B x))
    rw [c] at e2 h1
    --> h1 : |hh R (B.erase x) - hh R (fire R B x)| ≤ ↑(#B) - 1 - ↑(#(fire R B x))
    --> e2 : (↑(#B) - 1) * hh R (B.erase x) = ↑(#B) - 1 + ∑ x_1 ∈ B.erase x, hh R (fire R (B.erase x) x_1)
    rw [abs_le] at h1 h3 ⊢
    --> h1 : -(↑(#B) - 1 - ↑(#(fire R B x))) ≤ … ∧ hh R (B.erase x) - hh R (fire R B x) ≤ ↑(#B) - 1 - ↑(#(fire R B x))
    --> h3 : -↑(#(fire R B x)) ≤ … ∧ ∑ x ∈ B.erase x, hh R (fire R B x) - ∑ x_1 ∈ B.erase x, hh R (fire R (B.erase x) x_1) ≤ ↑(#(fire R B x))
    --> ⊢ -1 ≤ hh R B - hh R (B.erase x) ∧ hh R B - hh R (B.erase x) ≤ 1
    constructor <;> refine le_of_mul_le_mul_left ?_ p <;> linarith [h1.1, h1.2, h3.1, h3.2]

def attempt (S : Finset α) (x : α) : Finset α := if x ∈ S then fire R S x else S

def after {n : ℕ} (S : Finset α) (o : Fin n → α) (k : ℕ) : Finset α := ((List.ofFn o).take k).foldl (attempt R) S

def total {n : ℕ} (g : Finset α → α → ℝ) (S : Finset α) (o : Fin n → α) : ℝ :=
  ∑ k : Fin n, if o k ∈ after R S o k then g (after R S o k) (o k) else 0

theorem total_succ {n : ℕ} (g : Finset α → α → ℝ) (S : Finset α) (o : Fin (n + 1) → α) :
    total R g S o = (if o 0 ∈ S then g S (o 0) else 0) + total R g (attempt R S (o 0)) fun i => o i.succ := by
  unfold total after
  rw [Fin.sum_univ_succ, List.ofFn_succ]; rfl

theorem total_perm (g : Finset α → α → ℝ) (n : ℕ) (e : Fin n → α) (he : e.Injective) (S : Finset α)
    (hS : ∀ x ∈ S, ∃ i, e i = x) :
    ∑ σ : Equiv.Perm (Fin n), total R g S (fun i => e (σ i)) = n.factorial * G R (fun S => ∑ x ∈ S, g S x) S := by
  induction n generalizing S with
  --> e : Fin 0 → α
  --> ⊢ (∑ σ, total R g S fun i => e (σ i)) = ↑(Nat.factorial 0) * G R (fun S => ∑ x ∈ S, g S x) S
  | zero => simp [total, eq_empty_of_forall_notMem (s := S) (by simpa using hS)]
  | succ n ih =>
    --> ih : ∀ (e : Fin n → α), Function.Injective e → ∀ (S : Finset α), (∀ x ∈ S, ∃ i, e i = x) → (∑ σ, total R g S fun i => e (σ i)) = ↑n.factorial * G R (fun S => ∑ x ∈ S, g S x) S
    --> e : Fin (n + 1) → α
    --> ⊢ (∑ σ, total R g S fun i => e (σ i)) = ↑(n + 1).factorial * G R (fun S => ∑ x ∈ S, g S x) S
    have gm := G_mul R (fun S => ∑ x ∈ S, g S x) S (by simp)
    --> gm : ↑(#S) * G R (fun S => ∑ x ∈ S, g S x) S = ∑ x ∈ S, g S x + ∑ x ∈ S, G R (fun S => ∑ x ∈ S, g S x) (fire R S x)
    generalize G R (fun S => ∑ x ∈ S, g S x) = u at *
    --> u : Finset α → ℝ
    --> ih : ∀ (e : Fin n → α), Function.Injective e → ∀ (S : Finset α), (∀ x ∈ S, ∃ i, e i = x) → (∑ σ, total R g S fun i => e (σ i)) = ↑n.factorial * u S
    --> gm : ↑(#S) * u S = ∑ x ∈ S, g S x + ∑ x ∈ S, u (fire R S x)
    --> ⊢ (∑ σ, total R g S fun i => e (σ i)) = ↑(n + 1).factorial * u S
    have key (p : Fin (n + 1)) := ih (fun i => e (Equiv.swap 0 p i.succ))
      (he.comp ((Equiv.injective _).comp (Fin.succ_injective _))) (attempt R S (e p)) (fun x hx => by
        --> p : Fin (n + 1);  x : α;  hx : x ∈ attempt R S (e p)  ⊢ ∃ i, e ((Equiv.swap 0 p) i.succ) = x
        have : x ∈ S ∧ x ≠ e p := by unfold attempt at hx; /-> hx : x ∈ if e p ∈ S then fire R S (e p) else S -/ grind [mem_fire]
        obtain ⟨i, rfl⟩ := hS x this.1
        --> i : Fin (n + 1);  hx : e i ∈ attempt R S (e p);  this : e i ∈ S ∧ e i ≠ e p
        --> ⊢ ∃ i_1, e ((Equiv.swap 0 p) i_1.succ) = e i
        obtain ⟨j, hj⟩ := Fin.exists_succ_eq.2 (show Equiv.swap 0 p i ≠ 0 by grind)
        --> j : Fin n;  hj : j.succ = (Equiv.swap 0 p) i
        exact ⟨j, by simp [hj]⟩)
    --> key : ∀ (p : Fin (n + 1)), (∑ σ, total R g (attempt R S (e p)) fun i => e ((Equiv.swap 0 p) (σ i).succ)) = ↑n.factorial * u (attempt R S (e p))
    rw [← Equiv.Perm.decomposeFin.symm.sum_comp, Fintype.sum_prod_type]
    --> ⊢ (∑ x, ∑ y, total R g S fun i => e ((Equiv.Perm.decomposeFin.symm (x, y)) i)) = ↑(n + 1).factorial * u S
    simp only [total_succ, Equiv.Perm.decomposeFin_symm_apply_zero, Equiv.Perm.decomposeFin_symm_apply_succ]
    --> ⊢ ∑ x, ∑ x_1, ((if e x ∈ S then g S (e x) else 0) + total R g (attempt R S (e x)) fun i => e ((Equiv.swap 0 x) (x_1 i).succ)) = ↑(n + 1).factorial * u S
    trans ∑ x ∈ univ.image e, n.factorial * (u S + if x ∈ S then g S x + u (fire R S x) - u S else 0)
    --> ⊢ … = ∑ x ∈ image e univ, ↑n.factorial * (u S + if x ∈ S then g S x + u (fire R S x) - u S else 0)
    · rw [sum_image he.injOn]
      --> ⊢ … = ∑ x, ↑n.factorial * (u S + if e x ∈ S then g S (e x) + u (fire R S (e x)) - u S else 0)
      refine sum_congr rfl fun p _ => ?_
      --> p : Fin n.succ;  x✝ : p ∈ univ
      --> ⊢ ∑ x, ((if e p ∈ S then g S (e p) else 0) + total R g (attempt R S (e p)) fun i => e ((Equiv.swap 0 p) (x i).succ)) = ↑n.factorial * (u S + if e p ∈ S then g S (e p) + u (fire R S (e p)) - u S else 0)
      rw [sum_add_distrib, key, attempt]
      --> ⊢ (∑ x, if e p ∈ S then g S (e p) else 0) + ↑n.factorial * u (if e p ∈ S then fire R S (e p) else S) = …
      split_ifs <;> simp [Fintype.card_perm, mul_add]
    --> ⊢ ∑ x ∈ image e univ, ↑n.factorial * (u S + if x ∈ S then g S x + u (fire R S x) - u S else 0) = ↑(n + 1).factorial * u S
    · rw [← mul_sum, sum_add_distrib, sum_ite_mem, inter_eq_right.2 fun x hx => by simpa using hS x hx]
      --> ⊢ ↑n.factorial * (∑ x ∈ image e univ, u S + ∑ i ∈ S, (g S i + u (fire R S i) - u S)) = ↑(n + 1).factorial * u S
      simp [sum_add_distrib, card_image_of_injective _ he, gm, Nat.factorial_succ]; /-> ⊢ ↑n.factorial * ((↑n + 1) * u S) = (↑n + 1) * ↑n.factorial * u S -/ ring

theorem total_equiv [Fintype α] [DecidableEq α] (g : Finset α → α → ℝ) (n : ℕ) (e : Fin n ≃ α) :
    ∑ o : Fin n ≃ α, total R g univ o = n.factorial * G R (fun S => ∑ x ∈ S, g S x) univ := by
  rw [← total_perm R g n e e.injective univ fun x _ => e.surjective x, ← ((Equiv.refl _).equivCongr e).sum_comp]
  --> ⊢ ∑ i, total R g univ ⇑(((Equiv.refl (Fin n)).equivCongr e) i) = ∑ σ, total R g univ fun i => e (σ i)
  rfl

section
variable [Fintype α] {n : ℕ} (o : Fin n ≃ α)

def snap (x : α) : Finset α := after R univ o (o.symm x)

theorem mem_after (k : ℕ) (hk : k ≤ n) (v : α) :
    v ∈ after R univ o k ↔ ∀ z, o.symm z < k → z ∈ snap R o z → v ≠ z ∧ ¬ R z v := by
  induction k with
  --> hk : 0 ≤ n  ⊢ v ∈ after R univ (⇑o) 0 ↔ ∀ (z : α), ↑(o.symm z) < 0 → z ∈ snap R o z → v ≠ z ∧ ¬R z v
  | zero => simp [after]
  | succ k ih =>
    --> ih : k ≤ n → (v ∈ after R univ (⇑o) k ↔ ∀ (z : α), ↑(o.symm z) < k → z ∈ snap R o z → v ≠ z ∧ ¬R z v)
    --> hk : k + 1 ≤ n
    --> ⊢ v ∈ after R univ (⇑o) (k + 1) ↔ ∀ (z : α), ↑(o.symm z) < k + 1 → z ∈ snap R o z → v ≠ z ∧ ¬R z v
    have e : after R univ o (k + 1) = attempt R (after R univ o k) (o ⟨k, hk⟩) := by
      simp [after, List.take_add_one, show k < n from hk]
    have s (z) : o.symm z < k + 1 ↔ o.symm z < k ∨ z = o ⟨k, hk⟩ := by
      rw [← o.symm_apply_eq, Fin.ext_iff, Nat.lt_succ_iff_lt_or_eq]
    simp only [s, or_imp, forall_and, forall_eq (a' := o ⟨k, hk⟩)] at ih ⊢
    --> ih : k ≤ n → (v ∈ after R univ (⇑o) k ↔ (∀ (x : α), ↑(o.symm x) < k → x ∈ snap R o x → v ≠ x) ∧ ∀ (x : α), ↑(o.symm x) < k → x ∈ snap R o x → ¬R x v)
    --> ⊢ v ∈ after R univ (⇑o) (k + 1) ↔ ((∀ (x : α), ↑(o.symm x) < k → x ∈ snap R o x → v ≠ x) ∧ (o ⟨k, hk⟩ ∈ snap R o (o ⟨k, hk⟩) → v ≠ o ⟨k, hk⟩)) ∧ (∀ (x : α), ↑(o.symm x) < k → x ∈ snap R o x → ¬R x v) ∧ (o ⟨k, hk⟩ ∈ snap R o (o ⟨k, hk⟩) → ¬R (o ⟨k, hk⟩) v)
    rw [e, attempt, show snap R o (o ⟨k, hk⟩) = after R univ o k by simp [snap]]
    --> ⊢ (v ∈ if o ⟨k, hk⟩ ∈ after R univ (⇑o) k then fire R (after R univ (⇑o) k) (o ⟨k, hk⟩) else after R univ (⇑o) k) ↔ (… ∧ (o ⟨k, hk⟩ ∈ after R univ (⇑o) k → v ≠ o ⟨k, hk⟩)) ∧ … ∧ (o ⟨k, hk⟩ ∈ after R univ (⇑o) k → ¬R (o ⟨k, hk⟩) v)
    have := ih (by omega)
    --> this : v ∈ after R univ (⇑o) k ↔ (∀ (x : α), ↑(o.symm x) < k → x ∈ snap R o x → v ≠ x) ∧ ∀ (x : α), ↑(o.symm x) < k → x ∈ snap R o x → ¬R x v
    split_ifs with m
    --> m : o ⟨k, hk⟩ ∈ after R univ (⇑o) k
    --> ⊢ v ∈ fire R (after R univ (⇑o) k) (o ⟨k, hk⟩) ↔ ((∀ (x : α), ↑(o.symm x) < k → x ∈ snap R o x → v ≠ x) ∧ (o ⟨k, hk⟩ ∈ after R univ (⇑o) k → v ≠ o ⟨k, hk⟩)) ∧ (∀ (x : α), ↑(o.symm x) < k → x ∈ snap R o x → ¬R x v) ∧ (o ⟨k, hk⟩ ∈ after R univ (⇑o) k → ¬R (o ⟨k, hk⟩) v)
    · rw [mem_fire, this]; simp only [m, true_imp_iff]; /-> ⊢ (… ∧ ∀ (x : α), …) ∧ v ≠ o ⟨k, hk⟩ ∧ ¬R (o ⟨k, hk⟩) v ↔ ((∀ (x : α), ↑(o.symm x) < k → x ∈ snap R o x → v ≠ x) ∧ v ≠ o ⟨k, hk⟩) ∧ (∀ (x : α), ↑(o.symm x) < k → x ∈ snap R o x → ¬R x v) ∧ ¬R (o ⟨k, hk⟩) v -/ exact and_and_and_comm
    --> m : o ⟨k, hk⟩ ∉ after R univ (⇑o) k  ⊢ v ∈ after R univ (⇑o) k ↔ …
    · simp [this, m]

theorem mem_snap (rf : ∀ x, R x x) (x v : α) :
    v ∈ snap R o x ↔ ∀ z, o.symm z < o.symm x → z ∈ snap R o z → ¬ R z v := by
  rw [snap, mem_after R o _ (o.symm x).2.le]
  --> ⊢ (∀ (z : α), ↑(o.symm z) < ↑(o.symm x) → z ∈ snap R o z → v ≠ z ∧ ¬R z v) ↔ …
  exact forall₃_congr fun z _ _ => and_iff_right_of_imp fun h e => h (e ▸ rf v)

theorem total_snap (g : Finset α → α → ℝ) :
    total R g univ o = ∑ x, if x ∈ snap R o x then g (snap R o x) x else 0 := by
  rw [← o.sum_comp]; /-> ⊢ total R g univ ⇑o = ∑ i, if o i ∈ snap R o (o i) then g (snap R o (o i)) (o i) else 0 -/ simp [total, snap]

end

def boxR {L : ℕ} (x y : Problem.Site L) : Prop := ¬ (2 ≤ Nat.dist y.1 x.1 ∨ 2 ≤ Nat.dist y.2 x.2)

theorem card_place {L : ℕ} (n : ℕ) (o : Fin n → Problem.Site L) (P S : Finset (Problem.Site L))
    (h : ∀ v, v ∈ S ↔ ∀ y ∈ P, ¬ boxR y v) :
    (((List.ofFn o).foldl Problem.place P).card : ℝ) = P.card + total boxR (fun _ _ => 1) S o := by
  induction n generalizing P S with
  --> o : Fin 0 → Problem.Site L
  | zero => simp [total]
  | succ n ih =>
    --> ih : ∀ (o : Fin n → Problem.Site L) (P S : Finset (Problem.Site L)), (∀ (v : Problem.Site L), v ∈ S ↔ ∀ y ∈ P, ¬boxR y v) → ↑(#(List.foldl Problem.place P (List.ofFn o))) = ↑(#P) + total boxR (fun x x_1 => 1) S o
    --> o : Fin (n + 1) → Problem.Site L
    have rf : boxR (o 0) (o 0) := by simp [boxR]
    have : Problem.place P (o 0) = if o 0 ∈ S then insert (o 0) P else P :=
      if_congr (by simp only [h, boxR, not_not]) rfl rfl
    rw [List.ofFn_succ, List.foldl_cons, total_succ, this, attempt]
    --> ⊢ ↑(#(List.foldl Problem.place (if o 0 ∈ S then insert (o 0) P else P) (List.ofFn fun i => o i.succ))) = ↑(#P) + ((if o 0 ∈ S then 1 else 0) + total boxR (fun x x_1 => 1) (if o 0 ∈ S then fire boxR S (o 0) else S) fun i => o i.succ)
    split_ifs with m
    --> m : o 0 ∈ S
    --> ⊢ ↑(#(List.foldl Problem.place (insert (o 0) P) (List.ofFn fun i => o i.succ))) = ↑(#P) + (1 + total boxR (fun x x_1 => 1) (fire boxR S (o 0)) fun i => o i.succ)
    · rw [ih _ _ (fire boxR S (o 0)), card_insert_of_notMem fun c => (h _).1 m _ c rf]
      --> ⊢ (↑(#P + 1) + …) = ↑(#P) + (1 + total boxR (fun x x_1 => 1) (fire boxR S (o 0)) fun i => o i.succ)
      · push_cast; /-> ⊢ (↑(#P) + 1 + …) = … -/ ring
      --> ⊢ ∀ (v : Problem.Site L), v ∈ fire boxR S (o 0) ↔ ∀ y ∈ insert (o 0) P, ¬boxR y v
      · intro v; rw [mem_fire, h, forall_mem_insert]; clear ih this; /-> v : Problem.Site L  ⊢ (∀ y ∈ P, ¬boxR y v) ∧ v ≠ o 0 ∧ ¬boxR (o 0) v ↔ ¬boxR (o 0) v ∧ ∀ x ∈ P, ¬boxR x v -/ grind
    --> m : o 0 ∉ S
    --> ⊢ ↑(#(List.foldl Problem.place P (List.ofFn fun i => o i.succ))) = ↑(#P) + (0 + total boxR (fun x x_1 => 1) S fun i => o i.succ)
    · rw [ih _ _ _ h, zero_add]

theorem meanTiles_eq (L : ℕ) : Problem.meanTiles L = hh boxR (univ : Finset (Problem.Site L)) := by
  simp only [Problem.meanTiles, card_place _ _ ∅ (univ : Finset (Problem.Site L)) (by simp), card_empty, Nat.cast_zero, zero_add]
  --> ⊢ (∑ x, total boxR (fun x x_1 => 1) univ ⇑x) / ↑(L * L).factorial = hh boxR univ
  rw [total_equiv _ _ _ finProdFinEquiv.symm, mul_div_cancel_left₀ _ (by positivity)]
  --> ⊢ G boxR (fun S => ∑ x ∈ S, 1) univ = hh boxR univ
  simp [hh]

end
end RSA

end

section -- S.Limit


/-! The value is within `24 / MM` of the coverage of a torus of side `MM`. -/
namespace RSA
open Finset Classical
noncomputable section

irreducible_def MM : ℕ := 13194139533312
instance : NeZero MM := ⟨by simp [MM_def]⟩
abbrev Tor := ZMod MM × ZMod MM

abbrev nr (x y : ℤ) : Prop := x ≤ y + 1 ∧ y ≤ x + 1
def nrT (x y : ZMod MM) : Prop := y = x - 1 ∨ y = x ∨ y = x + 1
def RZ (p q : ℤ × ℤ) : Prop := nr p.1 q.1 ∧ nr p.2 q.2
def RT (p q : Tor) : Prop := nrT p.1 q.1 ∧ nrT p.2 q.2

theorem RT_refl (p : Tor) : RT p p := by simp [RT, nrT]
theorem nrT_symm {x y} (h : nrT x y) : nrT y x := by rcases h with rfl | rfl | rfl <;> simp [nrT]
theorem RT_symm (p q : Tor) (h : RT p q) : RT q p := ⟨nrT_symm h.1, nrT_symm h.2⟩

theorem cast_eq {x y : ℤ} (h : x - y < MM ∧ y - x < MM) : (x : ZMod MM) = y ↔ x = y := by
  refine ⟨fun e => ?_, congrArg _⟩
  --> e : ↑x = ↑y  ⊢ x = y
  have := Int.eq_zero_of_abs_lt_dvd ((ZMod.intCast_eq_intCast_iff_dvd_sub ..).1 e) (abs_lt.2 (by omega))
  --> this : y - x = 0
  omega

theorem cast_nr {x y : ℤ} (h : x - y + 1 < MM ∧ y - x + 1 < MM) : nrT x y ↔ nr x y := by
  have a := @cast_eq y (x - 1) (by omega)
  --> a : ↑y = ↑(x - 1) ↔ y = x - 1
  have b := @cast_eq y (x + 1) (by omega)
  --> b : ↑y = ↑(x + 1) ↔ y = x + 1
  push_cast at a b
  --> a : ↑y = ↑x - 1 ↔ y = x - 1;  b : ↑y = ↑x + 1 ↔ y = x + 1
  rw [nrT, a, b, cast_eq (by omega), nr]; /-> ⊢ y = x - 1 ∨ y = x ∨ y = x + 1 ↔ x ≤ y + 1 ∧ y ≤ x + 1 -/ omega

def sq (n : ℕ) : Finset (ℤ × ℤ) := Ico (0 : ℤ) n ×ˢ Ico (0 : ℤ) n
@[simp] theorem card_sq (n : ℕ) : (sq n).card = n * n := by simp [sq]
theorem mem_sq {n : ℕ} {p : ℤ × ℤ} : p ∈ sq n ↔ (0 ≤ p.1 ∧ p.1 < n) ∧ 0 ≤ p.2 ∧ p.2 < n := by simp [sq]

theorem meanTiles_sq (L : ℕ) : Problem.meanTiles L = hh RZ (sq L) := by
  rw [meanTiles_eq, ← hh_image boxR RZ fun p => (p.1.1, p.2.1)]
  --> ⊢ hh RZ (image (fun p => (↑↑p.1, ↑↑p.2)) univ) = hh RZ (sq L)
  · congr 1; ext p
    --> p : ℤ × ℤ  ⊢ p ∈ image (fun p => (↑↑p.1, ↑↑p.2)) univ ↔ p ∈ sq L
    simp only [mem_sq, mem_image, mem_univ, true_and, Prod.ext_iff]
    --> ⊢ (∃ a, ↑↑a.1 = p.1 ∧ ↑↑a.2 = p.2) ↔ (0 ≤ p.1 ∧ p.1 < ↑L) ∧ 0 ≤ p.2 ∧ p.2 < ↑L
    exact ⟨fun ⟨a, h⟩ => by omega, fun h => ⟨(⟨p.1.toNat, by omega⟩, ⟨p.2.toNat, by omega⟩), by simp; /-> h : (0 ≤ p.1 ∧ p.1 < ↑L) ∧ 0 ≤ p.2 ∧ p.2 < ↑L  ⊢ 0 ≤ p.1 ∧ 0 ≤ p.2 -/ omega⟩⟩
  --> ⊢ ∀ x ∈ univ, ∀ y ∈ univ, ((↑↑x.1, ↑↑x.2) = (↑↑y.1, ↑↑y.2) → x = y) ∧ (RZ (↑↑x.1, ↑↑x.2) (↑↑y.1, ↑↑y.2) ↔ boxR x y)
  · simp only [Prod.ext_iff, Fin.ext_iff, RZ, nr, boxR, Nat.dist]; intros; /-> x✝ : Problem.Site L;  a✝¹ : x✝ ∈ univ;  y✝ : Problem.Site L;  a✝ : y✝ ∈ univ  ⊢ (↑↑x✝.1 = ↑↑y✝.1 ∧ ↑↑x✝.2 = ↑↑y✝.2 → ↑x✝.1 = ↑y✝.1 ∧ ↑x✝.2 = ↑y✝.2) ∧ ((↑↑x✝.1 ≤ ↑↑y✝.1 + 1 ∧ ↑↑y✝.1 ≤ ↑↑x✝.1 + 1) ∧ ↑↑x✝.2 ≤ ↑↑y✝.2 + 1 ∧ ↑↑y✝.2 ≤ ↑↑x✝.2 + 1 ↔ ¬(2 ≤ ↑y✝.1 - ↑x✝.1 + (↑x✝.1 - ↑y✝.1) ∨ 2 ≤ ↑y✝.2 - ↑x✝.2 + (↑x✝.2 - ↑y✝.2))) -/ omega

theorem blocks (m L k : ℕ) (hk : k * (m + 1) ≤ L) (I : Finset (ℤ × ℤ)) (hI : I ⊆ sq k) :
    ∃ A ⊆ sq L, A.card = I.card * (m * m) ∧ hh RZ A = I.card * hh RZ (sq m) ∧
      ∀ p ∈ A, ∃ i ∈ I, (p.1 - i.1 * (m + 1), p.2 - i.2 * (m + 1)) ∈ sq m := by
  induction I using Finset.induction with
  --> hI : ∅ ⊆ sq k  ⊢ ∃ A ⊆ sq L, #A = #∅ * (m * m) ∧ hh RZ A = ↑(#∅) * hh RZ (sq m) ∧ ∀ p ∈ A, ∃ i ∈ ∅, …
  | empty => exact ⟨∅, by simp [hh]⟩
  | insert i I hi ih =>
    --> i : ℤ × ℤ;  hi : i ∉ I
    --> ih : I ⊆ sq k → ∃ A ⊆ sq L, #A = #I * (m * m) ∧ hh RZ A = ↑(#I) * hh RZ (sq m) ∧ ∀ p ∈ A, ∃ i ∈ I, (p.1 - i.1 * (↑m + 1), p.2 - i.2 * (↑m + 1)) ∈ sq m
    --> hI : insert i I ⊆ sq k
    --> ⊢ ∃ A ⊆ sq L, #A = #(insert i I) * (m * m) ∧ hh RZ A = ↑(#(insert i I)) * hh RZ (sq m) ∧ ∀ p ∈ A, ∃ i_1 ∈ insert i I, (p.1 - i_1.1 * (↑m + 1), p.2 - i_1.2 * (↑m + 1)) ∈ sq m
    obtain ⟨A, h1, h2, h3, h4⟩ := ih ((subset_insert ..).trans hI)
    --> A : Finset (ℤ × ℤ);  h1 : A ⊆ sq L;  h2 : #A = #I * (m * m);  h3 : hh RZ A = ↑(#I) * hh RZ (sq m)
    --> h4 : ∀ p ∈ A, ∃ i ∈ I, (p.1 - i.1 * (↑m + 1), p.2 - i.2 * (↑m + 1)) ∈ sq m
    have ik := mem_sq.1 (hI (mem_insert_self ..))
    --> ik : (0 ≤ i.1 ∧ i.1 < ↑k) ∧ 0 ≤ i.2 ∧ i.2 < ↑k
    have mono (a b : ℤ) (h : a < b) : a * (m + 1) + m + 1 ≤ b * (m + 1) := by nlinarith
    let e (p : ℤ × ℤ) := (p.1 + i.1 * (m + 1), p.2 + i.2 * (m + 1))
    have far : ∀ x ∈ A, ∀ y ∈ (sq m).image e, x ≠ y ∧ ¬ RZ x y ∧ ¬ RZ y x := fun x hx => forall_mem_image.2 fun y hy => by
      --> x : ℤ × ℤ;  hx : x ∈ A;  y : ℤ × ℤ;  hy : y ∈ sq m  ⊢ x ≠ e y ∧ ¬RZ x (e y) ∧ ¬RZ (e y) x
      obtain ⟨j, hj, h⟩ := h4 x hx
      --> j : ℤ × ℤ;  hj : j ∈ I;  h : (x.1 - j.1 * (↑m + 1), x.2 - j.2 * (↑m + 1)) ∈ sq m
      have : j ≠ i := fun e => hi (e ▸ hj)
      have := mono i.1 j.1; have := mono j.1 i.1; have := mono i.2 j.2; have := mono j.2 i.2
      --> this✝² : i.1 < j.1 → i.1 * (↑m + 1) + ↑m + 1 ≤ j.1 * (↑m + 1)
      --> this✝¹ : j.1 < i.1 → j.1 * (↑m + 1) + ↑m + 1 ≤ i.1 * (↑m + 1)
      --> this✝ : i.2 < j.2 → i.2 * (↑m + 1) + ↑m + 1 ≤ j.2 * (↑m + 1)
      --> this : j.2 < i.2 → j.2 * (↑m + 1) + ↑m + 1 ≤ i.2 * (↑m + 1)
      simp only [mem_sq, RZ, nr, e, Ne, Prod.ext_iff] at *; omega
    refine ⟨A ∪ (sq m).image e, union_subset h1 (image_subset_iff.2 fun y hy => ?_), ?_, ?_, fun p hp => ?_⟩
    --> y : ℤ × ℤ;  hy : y ∈ sq m  ⊢ e y ∈ sq L
    · have := mono i.1 k; have := mono i.2 k; have := mono (-1) i.1; have := mono (-1) i.2
      --> this✝² : i.1 < ↑k → i.1 * (↑m + 1) + ↑m + 1 ≤ ↑k * (↑m + 1)
      --> this✝¹ : i.2 < ↑k → i.2 * (↑m + 1) + ↑m + 1 ≤ ↑k * (↑m + 1)
      --> this✝ : -1 < i.1 → -1 * (↑m + 1) + ↑m + 1 ≤ i.1 * (↑m + 1)
      --> this : -1 < i.2 → -1 * (↑m + 1) + ↑m + 1 ≤ i.2 * (↑m + 1)
      zify at hk
      --> hk : ↑k * (↑m + 1) ≤ ↑L
      simp only [mem_sq, e] at hy ⊢; /-> hy : (0 ≤ y.1 ∧ y.1 < ↑m) ∧ 0 ≤ y.2 ∧ y.2 < ↑m  ⊢ (0 ≤ y.1 + i.1 * (↑m + 1) ∧ y.1 + i.1 * (↑m + 1) < ↑L) ∧ 0 ≤ y.2 + i.2 * (↑m + 1) ∧ y.2 + i.2 * (↑m + 1) < ↑L -/ omega
    --> ⊢ #(A ∪ image e (sq m)) = #(insert i I) * (m * m)
    · rw [card_union_of_disjoint (disjoint_left.2 fun x a b => (far x a x b).1 rfl),
        card_image_of_injective _ fun a b => by simp [e, Prod.ext_iff]]
      --> ⊢ #A + #(sq m) = #(insert i I) * (m * m)
      simp [hi, h2, add_mul]
    --> ⊢ hh RZ (A ∪ image e (sq m)) = ↑(#(insert i I)) * hh RZ (sq m)
    · rw [hh_union _ _ _ far, hh_image RZ RZ]
      --> ⊢ hh RZ A + hh RZ (sq m) = ↑(#(insert i I)) * hh RZ (sq m)
      · simp [hi, h3, add_mul]
      --> ⊢ ∀ x ∈ sq m, ∀ y ∈ sq m, (e x = e y → x = y) ∧ (RZ (e x) (e y) ↔ RZ x y)
      · simp only [Prod.ext_iff, RZ, nr, e]; intros; omega
    --> p : ℤ × ℤ;  hp : p ∈ A ∪ image e (sq m)
    · rcases mem_union.1 hp with h | h
      --> h : p ∈ A
      · exact (h4 p h).imp fun j => And.imp_left mem_insert_of_mem
      --> h : p ∈ image e (sq m)
      · obtain ⟨y, hy, rfl⟩ := mem_image.1 h
        --> y : ℤ × ℤ;  hy : y ∈ sq m;  hp : e y ∈ A ∪ image e (sq m);  h : e y ∈ image e (sq m)
        --> ⊢ ∃ i_1 ∈ insert i I, ((e y).1 - i_1.1 * (↑m + 1), (e y).2 - i_1.2 * (↑m + 1)) ∈ sq m
        exact ⟨i, by simpa [e]⟩

def rho : ℝ := hh RT univ / (MM : ℝ) ^ 2

theorem close (L : ℕ) (hL : 2 * MM * MM ≤ L) : |4 * Problem.meanTiles L / (L : ℝ) ^ 2 - 4 * rho| ≤ 24 / (MM : ℝ) := by
  obtain ⟨m, hm⟩ := Nat.exists_eq_add_one_of_ne_zero (NeZero.ne MM)
  --> m : ℕ;  hm : MM = m + 1
  have k1 := Nat.div_mul_le_self L MM
  --> k1 : L / MM * MM ≤ L
  have k2 := (Nat.lt_div_mul_add (a := L) (NeZero.pos MM)).le
  --> k2 : L ≤ L / MM * MM + MM
  generalize L / MM = k at *
  --> k : ℕ;  k1 : k * MM ≤ L;  k2 : L ≤ k * MM + MM
  obtain ⟨A, h1, h2, h3, -⟩ := blocks m L k (hm ▸ k1) _ subset_rfl
  --> A : Finset (ℤ × ℤ);  h1 : A ⊆ sq L;  h2 : #A = #(sq k) * (m * m)
  --> h3 : hh RZ A = ↑(#(sq k)) * hh RZ (sq m)
  have a := hh_lip RZ (by simp only [RZ, nr]; omega) _ _ h1
  --> a : |hh RZ (sq L) - hh RZ A| ≤ ↑(#(sq L)) - ↑(#A)
  have b := hh_lip RT RT_symm ((sq m).image fun p => (p.1, p.2)) univ (subset_univ _)
  --> b : |hh RT univ - hh RT (image (fun p => (↑p.1, ↑p.2)) (sq m))| ≤ ↑(#univ) - ↑(#(image (fun p => (↑p.1, ↑p.2)) (sq m)))
  have c := hh_lip RT RT_symm ∅ univ (subset_univ _)
  --> c : |hh RT univ - hh RT ∅| ≤ ↑(#univ) - ↑(#∅)
  have emb : ∀ x ∈ sq m, ∀ y ∈ sq m, (((x.1, x.2) : Tor) = (↑y.1, ↑y.2) → x = y) ∧ (RT (x.1, x.2) (y.1, y.2) ↔ RZ x y) := by
    simp only [mem_sq, Prod.ext_iff, RT, RZ]; intros
    --> x✝ : ℤ × ℤ;  a✝¹ : (0 ≤ x✝.1 ∧ x✝.1 < ↑m) ∧ 0 ≤ x✝.2 ∧ x✝.2 < ↑m;  y✝ : ℤ × ℤ
    --> a✝ : (0 ≤ y✝.1 ∧ y✝.1 < ↑m) ∧ 0 ≤ y✝.2 ∧ y✝.2 < ↑m
    --> ⊢ (↑x✝.1 = ↑y✝.1 ∧ ↑x✝.2 = ↑y✝.2 → x✝.1 = y✝.1 ∧ x✝.2 = y✝.2) ∧ (nrT ↑x✝.1 ↑y✝.1 ∧ nrT ↑x✝.2 ↑y✝.2 ↔ nr x✝.1 y✝.1 ∧ nr x✝.2 y✝.2)
    rw [cast_eq, cast_eq, cast_nr, cast_nr]
    --> ⊢ (x✝.1 = y✝.1 ∧ x✝.2 = y✝.2 → x✝.1 = y✝.1 ∧ x✝.2 = y✝.2) ∧ (nr x✝.1 y✝.1 ∧ nr x✝.2 y✝.2 ↔ nr x✝.1 y✝.1 ∧ nr x✝.2 y✝.2)
    · simp
    --> ⊢ x✝.2 - y✝.2 + 1 < ↑MM ∧ y✝.2 - x✝.2 + 1 < ↑MM
    all_goals omega
  have M0 : (0 : ℝ) < MM := by exact_mod_cast NeZero.pos MM
  have r : hh RT univ = rho * MM ^ 2 := by rw [rho]; /-> ⊢ hh RT univ = hh RT univ / ↑MM ^ 2 * ↑MM ^ 2 -/ field_simp
  rw [hh_image RZ RT _ _ emb, card_image_of_injOn fun x hx y hy => (emb x hx y hy).1] at b
  --> b : |hh RT univ - hh RZ (sq m)| ≤ ↑(#univ) - ↑(#(sq m))
  simp only [h2, h3, card_sq, card_univ, Fintype.card_prod, ZMod.card, r, show hh RT ∅ = 0 from G_empty .., card_empty,
    Nat.cast_mul, Nat.cast_zero, sub_zero, ← meanTiles_sq L, show (m : ℝ) = MM - 1 by simp [hm]] at a b c
  --> a : |Problem.meanTiles L - ↑k * ↑k * hh RZ (sq m)| ≤ ↑L * ↑L - ↑k * ↑k * ((↑MM - 1) * (↑MM - 1))
  --> b : |rho * ↑MM ^ 2 - hh RZ (sq m)| ≤ ↑MM * ↑MM - (↑MM - 1) * (↑MM - 1)
  --> c : |rho * ↑MM ^ 2| ≤ ↑MM * ↑MM
  rify at k1 k2 hL
  --> k1 : ↑k * ↑MM ≤ ↑L;  k2 : ↑L ≤ ↑k * ↑MM + ↑MM;  hL : 2 * ↑MM * ↑MM ≤ ↑L
  have k0 : (0 : ℝ) ≤ k := by positivity
  clear r emb h1 h2 h3 hm
  generalize (MM : ℝ) = M at *; generalize (L : ℝ) = l at *; generalize (k : ℝ) = k at *
  --> M : ℝ;  M0 : 0 < M;  b : |rho * M ^ 2 - hh RZ (sq m)| ≤ M * M - (M - 1) * (M - 1)
  --> c : |rho * M ^ 2| ≤ M * M;  l : ℝ;  hL : 2 * M * M ≤ l;  k : ℝ;  k0 : 0 ≤ k
  --> a : |Problem.meanTiles L - k * k * hh RZ (sq m)| ≤ l * l - k * k * ((M - 1) * (M - 1))
  --> k1 : k * M ≤ l;  k2 : l ≤ k * M + M  ⊢ |4 * Problem.meanTiles L / l ^ 2 - 4 * rho| ≤ 24 / M
  have l0 : 0 < l := lt_of_lt_of_le (by positivity) hL
  have r1 : |rho| ≤ 1 := by rw [abs_mul, abs_sq] at c; /-> c : |rho| * M ^ 2 ≤ M * M -/ nlinarith [mul_pos M0 M0]
  have d0 : 0 ≤ l ^ 2 - (k * M) ^ 2 := sub_nonneg.2 (by gcongr)
  have d1 : l ^ 2 - (k * M) ^ 2 ≤ 2 * M * l := by nlinarith
  have : |Problem.meanTiles L - rho * l ^ 2| ≤ 4 * M * l + 4 * k ^ 2 * M := by
    rw [abs_le] at a b r1 ⊢
    --> b : -(M * M - (M - 1) * (M - 1)) ≤ rho * M ^ 2 - hh RZ (sq m) ∧ rho * M ^ 2 - hh RZ (sq m) ≤ M * M - (M - 1) * (M - 1)
    --> a : -(l * l - k * k * ((M - 1) * (M - 1))) ≤ … ∧ Problem.meanTiles L - k * k * hh RZ (sq m) ≤ l * l - k * k * ((M - 1) * (M - 1))
    --> r1 : -1 ≤ rho ∧ rho ≤ 1
    --> ⊢ -(4 * M * l + 4 * k ^ 2 * M) ≤ Problem.meanTiles L - rho * l ^ 2 ∧ Problem.meanTiles L - rho * l ^ 2 ≤ 4 * M * l + 4 * k ^ 2 * M
    have k3 := sq_nonneg k
    --> k3 : 0 ≤ k ^ 2
    constructor <;> linarith [a.1, a.2, mul_le_mul_of_nonneg_left b.1 k3, mul_le_mul_of_nonneg_left b.2 k3,
      mul_le_mul_of_nonneg_left r1.1 d0, mul_le_mul_of_nonneg_left r1.2 d0]
  rw [show 4 * Problem.meanTiles L / l ^ 2 - 4 * rho = (Problem.meanTiles L - rho * l ^ 2) / (l / 2) ^ 2 by field_simp; /-> ⊢ 4 * (Problem.meanTiles L - l ^ 2 * rho) = (Problem.meanTiles L - l ^ 2 * rho) * 2 ^ 2 -/ ring,
    abs_div, abs_sq, div_le_div_iff₀ (by positivity) M0]
  --> ⊢ |Problem.meanTiles L - rho * l ^ 2| * M ≤ 24 * (l / 2) ^ 2
  linarith [mul_le_mul_of_nonneg_left this M0.le, mul_le_mul_of_nonneg_left hL l0.le]

theorem value_close : |value - 4 * rho| ≤ 2e-12 := by
  have e : (24 : ℝ) / MM ≤ 2e-12 := by rw [MM_def]; /-> ⊢ 24 / ↑13194139533312 ≤ 2e-12 -/ norm_num
  have ev := (Filter.eventually_ge_atTop _).mono fun L h => abs_le.1 ((close L h).trans e)
  --> ev : ∀ᶠ (x : ℕ) in Filter.atTop, -2e-12 ≤ 4 * Problem.meanTiles x / ↑x ^ 2 - 4 * rho ∧ 4 * Problem.meanTiles x / ↑x ^ 2 - 4 * rho ≤ 2e-12
  have up := ev.mono fun L h => sub_le_iff_le_add.1 h.2
  --> up : ∀ᶠ (x : ℕ) in Filter.atTop, 4 * Problem.meanTiles x / ↑x ^ 2 ≤ 2e-12 + 4 * rho
  have lo := ev.mono fun L h => le_sub_iff_add_le.1 h.1
  --> lo : ∀ᶠ (x : ℕ) in Filter.atTop, -2e-12 + 4 * rho ≤ 4 * Problem.meanTiles x / ↑x ^ 2
  rw [abs_le, sub_le_iff_le_add, le_sub_iff_add_le]
  --> ⊢ -2e-12 + 4 * rho ≤ value ∧ value ≤ 2e-12 + 4 * rho
  exact ⟨Filter.le_limsup_of_frequently_le lo.frequently ⟨_, up⟩,
    Filter.limsup_le_of_le (Filter.isCoboundedUnder_le_of_eventually_le _ lo) up⟩

end
end RSA

end

section -- S.Meta


/-! Tools for unfolding a translated program without letting the kernel compute with its large numerals. -/
namespace RSA
open Lean Meta Elab

theorem junk (z a b : ℕ) (i : Decidable _) : @ite _ (z % 3 = 1 ∧ z % 5 = 1 ∧ z % 7 = 1 ∧ z % 11 = 1 ∧ z % 6 = 3) i a b = b := if_neg (by omega)
theorem ite_cg (α : Type) (c : Prop) (i : Decidable c) (x y : α) (d : Prop) (j : Decidable d) (u v : α)
    (h : c = d) (k : x = u) (l : y = v) : ite c x y = ite d u v := by subst h k l; congr

def deltaStep (t e : Expr) : MetaM (Expr × Expr) := do
  let c := e.getAppFn
  let d ← getConstInfo c.constName!
  return (d.value!.beta e.getAppArgs, mkApp6 (mkConst ``congrArg [1, 1]) d.type t c d.value!
    (.lam `F d.type (mkAppN (.bvar 0) e.getAppArgs) .default) (mkApp2 (mkConst ``Eq.refl [1]) d.type c))

/-- Makes each definition `c` irreducible, and adds its equation `c.u`. -/
elab "seal_defs " cs:ident* : command => Command.liftTermElabM do
  for c in cs do
    let c ← resolveGlobalConstNoOverload c
    forallTelescope (← getConstInfo c).type fun xs t => do
      let e := mkAppN (mkConst c) xs
      let (v, p) ← deltaStep t e
      addDecl <| .thmDecl { name := c ++ `u, levelParams := [], type := ← mkForallFVars xs (← mkEq e v), value := ← mkLambdaFVars xs p }
    setIrreducibleAttribute c

partial def headNorm (e : Expr) : Expr :=
  match e.getAppFn with
  | .mdata _ b => headNorm (mkAppN b e.getAppArgs)
  | .letE n t v b _ => headNorm (mkAppN (if "WKXQROEH".contains n.toString.front then .app (.lam `keep t b .default) v else b.instantiate1 v) e.getAppArgs)
  | .lam n .. => if e.isApp && !n.toString.startsWith "keep" then headNorm e.headBeta else e
  | _ => e

partial def same (ms : Array Name) (t a b : Expr) : StateRefT (Std.HashMap (Expr × Expr) Expr) MetaM Expr := do
  if let some p := (← get)[(a, b)]? then return p
  let p ← do
    let a := headNorm a; let b := headNorm b
    let x := a.getAppArgs; let y := b.getAppArgs
    let trans (m p q) := mkApp6 (mkConst ``Eq.trans [1]) t a m b p q
    if a == b then pure (mkApp2 (mkConst ``Eq.refl [1]) t a)
    else if a.isAppOfArity ``ite 5 && ((Nat.repeat (fun (e : Expr) => e.getRevArgD 0 default) 5 x[1]!).nat? == some 3) &&
        (Nat.repeat (fun (e : Expr) => e.getRevArgD 0 default) 3 x[1]!).isAppOf ``And then
      pure (trans x[4]! (mkApp4 (mkConst ``junk) (((x[1]!.getArg! 0).getArg! 1).getArg! 4) x[3]! x[4]! x[2]!) (← same ms t x[4]! b))
    else if ms.contains b.getAppFn.constName then
      let (v, p) ← deltaStep t b
      pure (trans v (← same ms t a v) (mkApp4 (mkConst ``Eq.symm [1]) t b v p))
    else if a.isAppOfArity ``ite 5 && b.isAppOfArity ``ite 5 then
      pure (mkAppN (mkConst ``ite_cg) (x ++ y.extract 1 ++ #[← same ms (.sort 0) x[1]! y[1]!, ← same ms t x[3]! y[3]!, ← same ms t x[4]! y[4]!]))
    else if (← isClass? t).isSome then pure (mkApp2 (mkConst ``Eq.refl [1]) t a)
    else if a.isLambda || b.isLambda then
      let .forallE n d r _ ← whnfD t | failure
      let p ← withLocalDeclD n d fun v => do
        pure (mkApp5 (mkConst ``funext [1, 1]) d (.lam n d r .default) a b (.lam n d ((← same ms r (a.beta #[v]) (b.beta #[v])).abstract #[v]) .default))
      -- A lemma of its own lets the kernel free its memory.
      let xs := (collectFVars {} p).fvarIds.map .fvar
      pure (mkAppN (mkConst (← mkAuxLemma [] (← mkForallFVars xs (mkApp3 (mkConst ``Eq [1]) t a b)) (← mkLambdaFVars xs p))) xs)
    else if a.isApp && (a.getAppFn == b.getAppFn || a.getAppFn.isLambda) then
      let s@(.forallE _ d r _) ← whnfD (← inferType a.appFn!) | failure
      pure (mkApp8 (mkConst ``congr [1, 1]) d r a.appFn! b.appFn! a.appArg! b.appArg! (← same ms s a.appFn! b.appFn!) (← same ms d a.appArg! b.appArg!))
    else throwError "{a}\ndiffers from\n{b}"
  modify (·.insert (a, b) p)
  return p

/-- Proves that two sides agree once these definitions are expanded and the junk branches are dropped. -/
elab "same_up_to " cs:ident,* : tactic => Tactic.liftMetaFinishingTactic fun g => do
  let some (t, a, b) := (← instantiateMVars (← g.getType)).cleanupAnnotations.eq? | failure
  g.assign (← (same (← cs.getElems.mapM fun c => resolveGlobalConstNoOverload c) t a b).run' {})

end RSA

end

section -- S.Model



/-! Generated by gen/model.py. -/
namespace RSA
open Chance
noncomputable section

scoped notation "MAX" => (18446744073709551615 : ℕ)
scoped notation "P10" => 1024
scoped notation "P11" => 2048
scoped notation "P12" => 4096
scoped notation "P13" => 8192
scoped notation "P14" => 16384
scoped notation "P15" => 32768
scoped notation "P16" => 65536
scoped notation "P17" => 131072
scoped notation "P18" => 262144
scoped notation "P19" => 524288
scoped notation "P20" => 1048576
scoped notation "P21" => 2097152
scoped notation "P22" => 4194304
scoped notation "P23" => 8388608
scoped notation "P24" => 16777216
scoped notation "P25" => 33554432
scoped notation "P26" => 67108864
scoped notation "P27" => 134217728
scoped notation "P28" => 268435456
scoped notation "P29" => 536870912
scoped notation "P30" => 1073741824
scoped notation "P31" => 2147483648
scoped notation "P32" => 4294967296
scoped notation "P33" => 8589934592
scoped notation "P34" => 17179869184
scoped notation "P35" => 34359738368
scoped notation "P36" => 68719476736
scoped notation "P37" => 137438953472
scoped notation "P38" => 274877906944
scoped notation "P39" => 549755813888
scoped notation "P40" => 1099511627776
scoped notation "P41" => 2199023255552
scoped notation "P42" => 4398046511104
scoped notation "P43" => 8796093022208
scoped notation "P44" => 17592186044416
scoped notation "P45" => 35184372088832
scoped notation "P46" => 70368744177664
scoped notation "P47" => 140737488355328
scoped notation "P48" => 281474976710656
scoped notation "P49" => 562949953421312
scoped notation "P50" => 1125899906842624
scoped notation "P51" => 2251799813685248
scoped notation "P52" => 4503599627370496
scoped notation "P53" => 9007199254740992
scoped notation "P54" => 18014398509481984
scoped notation "P55" => 36028797018963968
scoped notation "P56" => 72057594037927936
scoped notation "P57" => 144115188075855872
scoped notation "P58" => 288230376151711744
scoped notation "P59" => 576460752303423488
scoped notation "P60" => 1152921504606846976
scoped notation "P61" => 2305843009213693952
scoped notation "P62" => 4611686018427387904
scoped notation "P63" => 9223372036854775808
set_option maxHeartbeats 400000
def SIDE : ℕ := 2
def bit (w : ℕ) (i : ℕ) : ℕ :=
  ((w / (Numerics.pw i)) % (2 : ℕ))
def enc (n : ℕ) (g : ℕ → ℕ) : ℕ :=
  (∑ i ∈ Finset.range n, ((min (g i) (1 : ℕ)) * (Numerics.pw i)))
def xv (B : ℕ → ℕ → ℕ) (a : ℕ) (b : ℕ) (u : ℕ) (v : ℕ) : ℕ :=
  (if ((Numerics.xo a b u v) = (0 : ℕ)) then (31 : ℕ) else (Numerics.xk a (b - (Numerics.cut b v)) (B (Numerics.ox a u) (Numerics.ox b v)) (B (Numerics.sx a u) (Numerics.ox b v)) (B (Numerics.ox a u) (((2 : ℕ) * (Numerics.ox b v)) - (Numerics.sx b v))) (B (Numerics.sx a u) (((2 : ℕ) * (Numerics.ox b v)) - (Numerics.sx b v)))))
def rows (s : ℕ) : ℕ :=
  (((s % (16 : ℕ)) + (1 : ℕ)) / (2 : ℕ))
def rank (w : ℕ) : ℕ :=
  ((w % (4294967296 : ℕ)) / (4194304 : ℕ))
def idn (w : ℕ) : ℕ :=
  (((Numerics.ci (w % (131072 : ℕ))) % (4294967296 : ℕ)) + ((2 : ℕ) * (rank w)))
def word (w : ℕ) : ℕ :=
  (((w % (131072 : ℕ)) + ((rank w) * (4194304 : ℕ))) + (((Numerics.ci (w % (131072 : ℕ))) / (4398046511104 : ℕ)) * (4398046511104 : ℕ)))
def finish (s : ℕ) (h : ℕ) : ℕ :=
  (if ((s % (2 : ℕ)) = (1 : ℕ)) then h else (Numerics.even (idn h)))
def skew (k : ℕ) : ℕ :=
  (if ((k / (131072 : ℕ)) = ((k % (131072 : ℕ)) / (2 : ℕ))) then (1 : ℕ) else (0 : ℕ))
def cell (t : ℕ) (z : ℕ) : ℕ :=
  (Numerics.pair (((t / (4398046511104 : ℕ)) * (128 : ℕ)) + (z % (131072 : ℕ))))
def addr (t : ℕ) (z : ℕ) : ℕ :=
  let e : ℕ := (cell t z)
  (((e / (4294967296 : ℕ)) + ((e % (2048 : ℕ)) * (rank t))) + (((e % (4294967296 : ℕ)) / (2097152 : ℕ)) * (rank z)))
def nrm (s : ℕ) (t : ℕ) (m : ℕ) : ℕ :=
  (if (m = (256 : ℕ)) then t else (Numerics.trim s t m))
def turn (s : ℕ) (i : ℕ) (j : ℕ) : ℕ :=
  (Numerics.join (((((s - (134 : ℕ)) * (2688 : ℕ)) + (Numerics.quad i)) * (2688 : ℕ)) + (Numerics.quad j)))
def start (k : ℕ) : ℕ :=
  (if (k < (4 : ℕ)) then (0 : ℕ) else ((k / (2 : ℕ)) * (2 : ℕ)))
def tag (n : ℕ) (z : ℕ) : ℕ :=
  (rank (Numerics.mv (((n % (4294967296 : ℕ)) * (208 : ℕ)) + ((Numerics.isl z) % (256 : ℕ)))))
def walk (n : ℕ) (k : ℕ) (g : ℕ → ℕ) : ℕ :=
  let o : ℕ := (Numerics.off ((n * (8 : ℕ)) + (start k)))
  (∑ j ∈ Finset.range ((Numerics.off (((n * (8 : ℕ)) + k) + (1 : ℕ))) - o), (g (Numerics.lst ((o % (4294967296 : ℕ)) + (j % (4294967296 : ℕ))))))
def lin (L : ℕ → ℕ) (e : ℕ) (o : ℕ) (w : ℕ) : ℕ :=
  let z : ℕ := (Numerics.mv ((o % (4294967296 : ℕ)) + (w % (256 : ℕ))))
  let y : ℕ := (L (addr (if ((e = (0 : ℕ)) ∨ (((w / (256 : ℕ)) % (2 : ℕ)) = (0 : ℕ))) then w else (Numerics.xt (((w / (4398046511104 : ℕ)) * (256 : ℕ)) + ((Numerics.crow (z % (131072 : ℕ))) % (256 : ℕ))))) (if ((e < (2 : ℕ)) ∨ (((w / (512 : ℕ)) % (2 : ℕ)) = (0 : ℕ))) then z else (Numerics.xt (((idn z) * (256 : ℕ)) + ((w / (4294967296 : ℕ)) % (256 : ℕ)))))))
  (if (y ≤ (MAX : ℕ)) then ((((w / (1024 : ℕ)) % (1024 : ℕ)) * (y / (65536 : ℕ))) + ((144115188075855872 : ℕ) - ((y / (65536 : ℕ)) * (512 : ℕ)))) else ((MAX + 1) : ℕ))
def lins (L : ℕ → ℕ) (e : ℕ) (n : ℕ) (i : ℕ) (m : ℕ) : ℕ :=
  let o : ℕ := (i * (104 : ℕ))
  let x : ℕ := ((walk n ((2 : ℕ) + m) (fun w => (lin L e o w))) + (1152921504606846976 : ℕ))
  let k : ℕ := ((Numerics.hk (((2 : ℕ) * n) + m)) * (140737488355328 : ℕ))
  (if ((k ≤ x) ∧ (x ≤ (MAX : ℕ))) then (x - k) else ((MAX + 1) : ℕ))
def fr (L : ℕ → ℕ) (o : ℕ) (v : ℕ) (w : ℕ) : ℕ :=
  let z : ℕ := (Numerics.mv ((o % (4294967296 : ℕ)) + (w % (256 : ℕ))))
  let go : ℕ :=
    let y : ℕ := (L (addr w z))
    (if (y ≤ (MAX : ℕ)) then ((((w / (137438953472 : ℕ)) % (32 : ℕ)) * ((((max (v % (4294967296 : ℕ)) (y / (4294967296 : ℕ))) - (y / (4294967296 : ℕ))) * (137438953472 : ℕ)) + (1 : ℕ))) + ((((w / (1024 : ℕ)) % (4096 : ℕ)) * (64 : ℕ)) * ((max ((y / (4294967296 : ℕ)) + (1048576 : ℕ)) (v % (4294967296 : ℕ))) - (v % (4294967296 : ℕ))))) else ((MAX + 1) : ℕ))
  (if ((((w / (256 : ℕ)) % (2 : ℕ)) = (0 : ℕ)) ∨ ((((Numerics.pst ((((w / (4294967296 : ℕ)) % (32 : ℕ)) * (256 : ℕ)) + ((z / (131072 : ℕ)) % (32 : ℕ)))) / (2 : ℕ)) % (2 : ℕ)) = (1 : ℕ))) then (go) else (0 : ℕ))
def frs (L : ℕ → ℕ) (n : ℕ) (i : ℕ) (m : ℕ) (v : ℕ) : ℕ :=
  let o : ℕ := (i * (104 : ℕ))
  (walk n ((4 : ℕ) + m) (fun w => (fr L o ((v / (65536 : ℕ)) % (4294967296 : ℕ)) w)))
def hn (h : ℕ) : ℕ :=
  ((h / (16384 : ℕ)) % (1024 : ℕ))
def hr (h : ℕ) : ℕ :=
  (((h / (256 : ℕ)) % (65536 : ℕ)) + ((h / (16777216 : ℕ)) % (65536 : ℕ)))
def worst (h : ℕ) (x : ℕ) : ℕ :=
  ((64 : ℕ) * ((x / (137438953472 : ℕ)) + ((x % (64 : ℕ)) * (((((x / (64 : ℕ)) % (2147483648 : ℕ)) - ((h / (1099511627776 : ℕ)) * (1048576 : ℕ))) / (hr h)) + (1 : ℕ)))))
def mag (l : ℕ) (h : ℕ) (x : ℕ) (g : ℕ) : ℕ :=
  ((Numerics.lg (min (((g + ((x / (64 : ℕ)) % (2147483648 : ℕ))) - ((h / (1099511627776 : ℕ)) * (1048576 : ℕ))) / ((hn h) * (Numerics.th l))) (1048576 : ℕ))) % (128 : ℕ))
def room (c : ℕ) (h : ℕ) (x : ℕ) (g : ℕ) (e : ℕ) : ℕ :=
  (min (((x / (64 : ℕ)) % (2147483648 : ℕ)) + g) (((((hn h) * (((Numerics.qq e) % (512 : ℕ)) + (1 : ℕ))) * c) / (512 : ℕ)) + ((h / (1099511627776 : ℕ)) * (1048576 : ℕ))))
def lack (c : ℕ) (h : ℕ) (x : ℕ) (g : ℕ) (e : ℕ) : ℕ :=
  let r : ℕ := (room c h x g e)
  (if ((((x / (64 : ℕ)) % (2147483648 : ℕ)) + g) ≤ r) then (0 : ℕ) else ((((((((x / (64 : ℕ)) % (2147483648 : ℕ)) + g) - r) * (512 : ℕ)) / ((hn h) * (((Numerics.qq e) % (512 : ℕ)) + (1 : ℕ)))) + (1 : ℕ)) * (hn h)))
def boost (c : ℕ) (h : ℕ) (k : ℕ) : ℕ :=
  (if (k = (0 : ℕ)) then c else (c + (k / (hn h))))
def head (t : ℕ) (z : ℕ) : ℕ :=
  ((Numerics.hd (((2 : ℕ) * t) + (1 : ℕ))) + (Numerics.hd ((2 : ℕ) * z)))
def heads (s : ℕ) (t : ℕ) (z : ℕ) : ℕ :=
  ((head ((idn t) / (2 : ℕ)) ((idn z) / (2 : ℕ))) + (if ((s % (2 : ℕ)) = (0 : ℕ)) then (Numerics.xq (((Numerics.crow (t % (131072 : ℕ))) * (256 : ℕ)) + (Numerics.crow (z % (131072 : ℕ))))) else (0 : ℕ)))
def line (s : ℕ) (t : ℕ) (z : ℕ) (y : ℕ) : ℕ :=
  ((Numerics.mask (idn (if (((2 : ℕ) * y) < (s % (16 : ℕ))) then t else z))) / (Numerics.pw ((8 : ℕ) * (min y (((s % (16 : ℕ)) - (1 : ℕ)) - y)))))
def step (L : ℕ → ℕ) (t0 : ℕ) (z0 : ℕ) (s : ℕ) (t : ℕ) (z : ℕ) (p : ℕ) (c : ℕ) : ℕ :=
  let h : ℕ := ((head t z) + (if ((s % (2 : ℕ)) = (0 : ℕ)) then (Numerics.xq c) else (0 : ℕ)))
  let f (e : ℕ) : ℕ :=
    ((lins L e (t % (4294967296 : ℕ)) (((2 : ℕ) * (z % (4294967296 : ℕ))) + (p % (2 : ℕ))) (1 : ℕ)) + (lins L e (z % (4294967296 : ℕ)) (((2 : ℕ) * (t % (4294967296 : ℕ))) + (p % (2 : ℕ))) (0 : ℕ)))
  let x : ℕ := (((if ((s % (2 : ℕ)) = (1 : ℕ)) then (f (0 : ℕ)) else (if ((4 : ℕ) < (s % (16 : ℕ))) then (f (1 : ℕ)) else (f (2 : ℕ)))) + ((hr h) * (140737488355328 : ℕ))) + (if (s ≠ (17 : ℕ)) then (9007199254740992 : ℕ) else (SIDE * (9007199254740992 : ℕ))))
  let v : ℕ := ((x - ((257 : ℕ) * (9007199254740992 : ℕ))) / (hr h))
  let l : ℕ := (Numerics.key s)
  (if ((x > (MAX : ℕ)) ∨ (x < ((257 : ℕ) * (9007199254740992 : ℕ))) ∨ (v ≥ (281474976710656 : ℕ))) then ((MAX + 1) : ℕ) else (if (l = (0 : ℕ)) then (v * (65536 : ℕ)) else (Numerics.fini s t0 z0 (l + ((h % (256 : ℕ)) / (4 : ℕ))) h v ((frs L (t % (4294967296 : ℕ)) (((2 : ℕ) * (z % (4294967296 : ℕ))) + (p % (2 : ℕ))) (1 : ℕ) v) + (frs L (z % (4294967296 : ℕ)) (((2 : ℕ) * (t % (4294967296 : ℕ))) + (p % (2 : ℕ))) (0 : ℕ) v)))))
def state (L : ℕ → ℕ) (t : ℕ) (z : ℕ) (s : ℕ) (i : ℕ) (j : ℕ) (c : ℕ) : ℕ :=
  let m : ℕ := (((cell t z) / (2048 : ℕ)) % (1024 : ℕ))
  let go (k : ℕ) : ℕ :=
    (if (k < (addr t z)) then (L k) else (step L t z s i j (z % (2 : ℕ)) c))
  (if (m ≠ (256 : ℕ)) then (L (addr (nrm s t m) (nrm s z m))) else (go (if (((133 : ℕ) < s) ∧ (s < (137 : ℕ)) ∧ ((s < (136 : ℕ)) ∨ ((Numerics.later i j (z % (2 : ℕ)) c) = (1 : ℕ)))) then (Numerics.twin s i j z) else (addr t z))))
def visit (L : ℕ → ℕ) (t : ℕ) (z : ℕ) : ℕ :=
  let s : ℕ := (Numerics.clv ((t % (131072 : ℕ)) / (2 : ℕ)))
  let i : ℕ := ((idn t) / (2 : ℕ))
  let j : ℕ := ((idn z) / (2 : ℕ))
  let c : ℕ := (((Numerics.crow (t % (131072 : ℕ))) * (256 : ℕ)) + (Numerics.crow (z % (131072 : ℕ))))
  (state L t z s i j c)
def entry (L : ℕ → ℕ) (g : ℕ) (i : ℕ) : ℕ :=
  let j : ℕ := (Numerics.blk ((g * (16777216 : ℕ)) + (i / (64 : ℕ))))
  let k : ℕ := (Numerics.bkey j)
  let n : ℕ := (Numerics.csz ((k % (131072 : ℕ)) / (2 : ℕ)))
  let o : ℕ := (i - ((Numerics.base j) * (64 : ℕ)))
  let x : ℕ := (o / n)
  let y : ℕ := (o % n)
  let r : ℕ := (x - ((skew k) * y))
  (if (i = (0 : ℕ)) then (9223372036854775808 : ℕ) else (if (i ≥ (1073741824 : ℕ)) then ((MAX + 1) : ℕ) else (if ((x < ((skew k) * y)) ∨ (r ≥ (Numerics.csz (k / (131072 : ℕ))))) then (0 : ℕ) else (if (r < ((skew k) * y)) then (L (addr (word ((k % (131072 : ℕ)) + (y * (4194304 : ℕ)))) (((k / (131072 : ℕ)) * (2 : ℕ)) + (r * (4194304 : ℕ))))) else (visit L (word (((k / (131072 : ℕ)) * (2 : ℕ)) + (r * (4194304 : ℕ)))) ((k % (131072 : ℕ)) + (y * (4194304 : ℕ))))))))
def digit (w : ℕ) (x : ℕ) : ℕ :=
  let z : ℕ := (if ((x % (3 : ℕ)) = (1 : ℕ)) then (w / (2097152 : ℕ)) else w)
  ((if ((x % (3 : ℕ)) = (2 : ℕ)) then (w / (4398046511104 : ℕ)) else z) % (2097152 : ℕ))
def before (d : Draw) (k : ℕ) (x : ℕ) (y : ℕ) (k1 : ℕ) (x1 : ℕ) (y1 : ℕ) : ℕ :=
  (if (k1 < k) then (0 : ℕ) else (if (k < k1) then (1 : ℕ) else (Numerics.fine d x y x1 y1)))
def level (d : Draw) (K : ℕ → ℕ → ℕ) (R : ℕ → ℕ → ℕ) (x : ℕ) (y : ℕ) : ℕ :=
  let k : ℕ := (K x y)
  let t (keep : ℕ) (j : ℕ) : ℕ :=
    (if ((before d (K keep j) keep j k x y) = (1 : ℕ)) then (R keep j) else (0 : ℕ))
  let x0 : ℕ := (((x + (13194139533312 : ℕ)) - (1 : ℕ)) % (13194139533312 : ℕ))
  let x1 : ℕ := ((x + (1 : ℕ)) % (13194139533312 : ℕ))
  let y0 : ℕ := (((y + (13194139533312 : ℕ)) - (1 : ℕ)) % (13194139533312 : ℕ))
  let y1 : ℕ := ((y + (1 : ℕ)) % (13194139533312 : ℕ))
  (if (((t x0 y) = (0 : ℕ)) ∧ ((t x1 y) = (0 : ℕ)) ∧ ((t x y0) = (0 : ℕ)) ∧ ((t x y1) = (0 : ℕ)) ∧ ((t x0 y0) = (0 : ℕ)) ∧ ((t x1 y1) = (0 : ℕ)) ∧ ((t x0 y1) = (0 : ℕ)) ∧ ((t x1 y0) = (0 : ℕ))) then (1 : ℕ) else (0 : ℕ))
def node (d : Draw) (K : ℕ → ℕ) (R : ℕ → ℕ → ℕ) (n : ℕ) (k : ℕ) (j : ℕ) : ℕ :=
  let p : ℕ := (k % (1024 : ℕ))
  let go : ℕ :=
    let k7 : ℕ := (K (p + (25 : ℕ)))
    let k6 : ℕ := (K (p + (24 : ℕ)))
    let k5 : ℕ := (K (p + (23 : ℕ)))
    let k4 : ℕ := (K (p + (1 : ℕ)))
    let k3 : ℕ := (K (p - (1 : ℕ)))
    let k2 : ℕ := (K (p - (23 : ℕ)))
    let k1 : ℕ := (K (p - (24 : ℕ)))
    let k0 : ℕ := (K (p - (25 : ℕ)))
    let m : ℕ := (min (min (min k0 k1) (min k2 k3)) (min (min k4 k5) (min k6 k7)))
    let t (i : ℕ) : ℕ :=
      (if (((k + (1024 : ℕ)) ≤ i) ∨ (i = m)) then (0 : ℕ) else (R i k))
    (if (((k + (1024 : ℕ)) ≤ m) ∨ (((R m k) = (0 : ℕ)) ∧ ((t k1) = (0 : ℕ)) ∧ ((t k3) = (0 : ℕ)) ∧ ((t k4) = (0 : ℕ)) ∧ ((t k6) = (0 : ℕ)) ∧ ((t k0) = (0 : ℕ)) ∧ ((t k2) = (0 : ℕ)) ∧ ((t k5) = (0 : ℕ)) ∧ ((t k7) = (0 : ℕ)))) then (1 : ℕ) else (0 : ℕ))
  (if (((k + (1024 : ℕ)) ≤ j) ∧ ((1 : ℕ) < ((p + (1 : ℕ)) % (24 : ℕ))) ∧ ((24 : ℕ) < p) ∧ ((p + (24 : ℕ)) < n)) then (go) else (Numerics.slow d k j))
def deep (d : Draw) (K : ℕ → ℕ) (n : ℕ) (k : ℕ) : ℕ :=
  let r5 (keep : ℕ) (j : ℕ) : ℕ :=
    (node d K (fun x y => (Numerics.slow d x y)) n keep j)
  let r4 (keep : ℕ) (j : ℕ) : ℕ :=
    (node d K r5 n keep j)
  let r3 (keep : ℕ) (j : ℕ) : ℕ :=
    (node d K r4 n keep j)
  let r2 (keep : ℕ) (j : ℕ) : ℕ :=
    (node d K r3 n keep j)
  let r1 (keep : ℕ) (j : ℕ) : ℕ :=
    (node d K r2 n keep j)
  (node d K r1 n k (1099511627776 : ℕ))
def spot (p : ℕ) : ℕ :=
  ((p + ((p / (16 : ℕ)) * (8 : ℕ))) + (76 : ℕ))
def time (d : Draw) (K : ℕ → ℕ) (n : ℕ) (m : ℕ) (p : ℕ) : ℕ :=
  let k : ℕ := (K (spot p))
  (if (((k / (1024 : ℕ)) < m) ∧ ((deep d K n k) ≠ (0 : ℕ))) then (((((k * (1073741824 : ℕ)) + (if (m < (2097152 : ℕ)) then (0 : ℕ) else ((randint d (((2 : ℕ) * (((((p / (16 : ℕ)) + (1002 : ℕ)) * (13194139533312 : ℕ)) + (p % (16 : ℕ))) + (1003 : ℕ))) + (1 : ℕ)) (2147483648 : ℕ)) * (512 : ℕ)))) - ((k % (1024 : ℕ)) * (1073741824 : ℕ))) + p) % (2305843009213693952 : ℕ)) else (2305843009213693952 : ℕ))
def both (t : ℕ) (z : ℕ) : ℕ :=
  (((t % (4294967296 : ℕ)) + ((z % (4294967296 : ℕ)) * (4294967296 : ℕ))) * (min (cell t z) (1 : ℕ)))
def move (w : ℕ) (l : ℕ) : ℕ :=
  (both (Numerics.mv (((idn w) * (104 : ℕ)) + (l % (256 : ℕ)))) (Numerics.mv (((idn (w / (4294967296 : ℕ))) * (104 : ℕ)) + ((l / (256 : ℕ)) % (256 : ℕ)))))
def auto (E : ℕ → ℕ) (S : ℕ → ℕ) (q : ℕ) (n : ℕ) (i : ℕ) : ℕ :=
  let go (w : ℕ) : ℕ :=
    let l : ℕ := (Numerics.hit ((((q % (1048576 : ℕ)) * (32768 : ℕ)) + (((E ((i / n) - (1 : ℕ))) % (512 : ℕ)) * (64 : ℕ))) + (i % n)))
    (if (l = (0 : ℕ)) then w else (move w l))
  let live (w : ℕ) : ℕ :=
    (if (w = (0 : ℕ)) then (0 : ℕ) else (go w))
  (if (n ≤ i) then (live (S (i - n))) else (Numerics.init q))
def least (X : ℕ → ℕ) (p : ℕ) : ℕ :=
  let f (i : ℕ) : ℕ :=
    (min (X (i + (1 : ℕ))) (min (X i) (X (i - (1 : ℕ)))))
  (min (f (p + (16 : ℕ))) (min (f p) (f (p - (16 : ℕ)))))
def free (H : ℕ → ℕ) (k : ℕ) (p : ℕ) : ℕ :=
  (if ((H (p % (512 : ℕ))) < k) then (0 : ℕ) else (1 : ℕ))
def evs (L : ℕ → ℕ) (A : ℕ → ℕ) (n : ℕ) (i : ℕ) (m : ℕ) (v : ℕ) : ℕ :=
  let o : ℕ := (i * (104 : ℕ))
  let go (w : ℕ) : ℕ :=
    let y : ℕ := (L (addr w (Numerics.mv ((o % (4294967296 : ℕ)) + (w % (256 : ℕ))))))
    (if (y ≤ (MAX : ℕ)) then (((9007199254740992 : ℕ) + (((w / (137438953472 : ℕ)) % (32 : ℕ)) * (y / (65536 : ℕ)))) - (((w / (137438953472 : ℕ)) % (32 : ℕ)) * (v / (65536 : ℕ)))) else ((MAX + 1) : ℕ))
  let x : ℕ := ((walk n ((6 : ℕ) + m) (fun w => (if ((A ((w / (1024 : ℕ)) % (256 : ℕ))) = (0 : ℕ)) then (9007199254740992 : ℕ) else (go w)))) + (72057594037927936 : ℕ))
  let k : ℕ := (((Numerics.off (((n * (8 : ℕ)) + (7 : ℕ)) + m)) - (Numerics.off ((n * (8 : ℕ)) + (6 : ℕ)))) * (9007199254740992 : ℕ))
  (if ((k ≤ x) ∧ (x ≤ (MAX : ℕ))) then (x - k) else ((MAX + 1) : ℕ))
def price (c : ℕ) (h : ℕ) (n : ℕ) (r : ℕ) : ℕ :=
  ((((((1099511627776 : ℕ) - (r + ((128 : ℕ) * c))) * (hn h)) + n) - (1 : ℕ)) / n)
def resid (L : ℕ → ℕ) (A : ℕ → ℕ) (s : ℕ) (t : ℕ) (z : ℕ) (y : ℕ) (v : ℕ) : ℕ :=
  let i : ℕ := ((idn t) / (2 : ℕ))
  let j : ℕ := ((idn z) / (2 : ℕ))
  let p : ℕ := (((t % (2 : ℕ)) + (z % (2 : ℕ))) % (2 : ℕ))
  let h : ℕ := (heads s t z)
  let l : ℕ := ((Numerics.key s) + ((h % (256 : ℕ)) / (4 : ℕ)))
  let x : ℕ := ((evs L (fun o => (A (((512 : ℕ) + ((t % (2 : ℕ)) * (256 : ℕ))) + o))) i (((2 : ℕ) * j) + p) (1 : ℕ) v) + (evs L (fun o => (A (((z % (2 : ℕ)) * (256 : ℕ)) + o))) j (((2 : ℕ) * i) + p) (0 : ℕ) v))
  let u : ℕ := (((((Numerics.un ((l * (128 : ℕ)) + ((v / (512 : ℕ)) % (128 : ℕ)))) % (4294967296 : ℕ)) + (1 : ℕ)) * (65536 : ℕ)) * (hr h))
  let n : ℕ := ((hn h) * (((Numerics.qq ((v / (512 : ℕ)) % (128 : ℕ))) % (512 : ℕ)) + (1 : ℕ)))
  let a : ℕ := ((((64 : ℕ) * x) + ((400 : ℕ) * u)) + (n * (1099511627776 : ℕ)))
  let b : ℕ := (((v % (512 : ℕ)) * u) + (9223372036854775808 : ℕ))
  let r : ℕ := ((a - b) / n)
  (if ((x ≤ (MAX : ℕ)) ∧ (b ≤ a)) then (if ((1099511627776 : ℕ) ≤ (r + ((128 : ℕ) * (Numerics.cap l)))) then r else (Numerics.spread s t z l h y r)) else ((MAX + 1) : ℕ))
def probe (L : ℕ → ℕ) (A : ℕ → ℕ) (y : ℕ) (w : ℕ) (v : ℕ) : ℕ :=
  let s : ℕ := (y / (1024 : ℕ))
  let m : ℕ := (((cell (word w) (w / (4294967296 : ℕ))) / (2048 : ℕ)) % (1024 : ℕ))
  let t : ℕ := (nrm s (word w) m)
  let z : ℕ := (nrm s (w / (4294967296 : ℕ)) m)
  let b : ℕ := (bit (line s t z (((y % (256 : ℕ)) / (12 : ℕ)) - (2 : ℕ))) (((y % (256 : ℕ)) % (12 : ℕ)) - (2 : ℕ)))
  (if ((((cell t z) / (2048 : ℕ)) % (1024 : ℕ)) ≠ (256 : ℕ)) then ((MAX + 1) : ℕ) else (if (b = (0 : ℕ)) then (1099511627776 : ℕ) else (resid L A s t z y v)))
def event (L : ℕ → ℕ) (H : ℕ → ℕ) (S : ℕ → ℕ) (q : ℕ) (u : ℕ) (o : ℕ) (p : ℕ) (k : ℕ) : ℕ :=
  let z : ℕ := (((q * (512 : ℕ)) + p) * (64 : ℕ))
  let n : ℕ := (Numerics.nth (z + (63 : ℕ)))
  let go (a : ℕ) (w : ℕ) (v : ℕ) : ℕ :=
    let y : ℕ := ((Numerics.hit (z + a)) / (65536 : ℕ))
    let x : ℕ := (Numerics.anc ((q * (64 : ℕ)) + a))
    let r : ℕ := (((y / (1024 : ℕ)) * (2048 : ℕ)) + ((x / (512 : ℕ)) * (1024 : ℕ)))
    (probe L (fun j => (free H k ((x % (512 : ℕ)) + (Numerics.rel (r + j))))) y w v)
  let live (a : ℕ) (w : ℕ) : ℕ :=
    let v : ℕ := (L (addr (word w) (w / (4294967296 : ℕ))))
    (if (v > (MAX : ℕ)) then ((MAX + 1) : ℕ) else (if (((((u % (512 : ℕ)) + ((197 : ℕ) * a)) + ((83 : ℕ) * (p % (512 : ℕ)))) % (512 : ℕ)) ≤ ((Numerics.qq ((v / (512 : ℕ)) % (128 : ℕ))) % (512 : ℕ))) then (go a w v) else (1099511627776 : ℕ)))
  let f (a : ℕ) : ℕ :=
    let w : ℕ := (S (o + a))
    (if (w = (0 : ℕ)) then (1099511627776 : ℕ) else (live a w))
  ((∑ j ∈ Finset.range n, (f ((Numerics.nth (z + j)) % (64 : ℕ)))) + (((64 : ℕ) - n) * (1099511627776 : ℕ)))
def wrong (d : Draw) (K : ℕ → ℕ) (X : ℕ → ℕ) (E : ℕ → ℕ) (h : ℕ) (k : ℕ) : ℕ :=
  let p : ℕ := ((E k) % (512 : ℕ))
  let j : ℕ := ((E (k - (1 : ℕ))) % (512 : ℕ))
  (if ((p < ((16 : ℕ) * h)) ∧ ((X p) < (2305843009213693952 : ℕ)) ∧ ((k = (0 : ℕ)) ∨ (((X j) < (X p)) ∧ ((Numerics.early d (K (spot j)) (K (spot p))) = (1 : ℕ))))) then (0 : ℕ) else (1 : ℕ))
def result (d : Draw) (L : ℕ → ℕ) (X : ℕ → ℕ) (E : ℕ → ℕ) (q : ℕ) (h : ℕ) (n : ℕ) : ℕ :=
  let m : ℕ := (Numerics.job ((q * (8 : ℕ)) + (5 : ℕ)))
  let S := Numerics.thread.S q E m
  let go : ℕ :=
    let H (p : ℕ) : ℕ :=
      (if ((p % (512 : ℕ)) < (17 : ℕ)) then (0 : ℕ) else (least X (p % (512 : ℕ))))
    let u : ℕ := (randint d (0 : ℕ) (512 : ℕ))
    let r : ℕ := (∑ k ∈ Finset.range n, (event L H S q u (k * m) ((E k) % (512 : ℕ)) (X ((E k) % (512 : ℕ)))))
    (if (r ≤ (MAX : ℕ)) then (((Numerics.job ((q * (8 : ℕ)) + (3 : ℕ))) + r) - (n * (70368744177664 : ℕ))) else (0 : ℕ))
  (if ((∑ a ∈ Finset.range m, (min (S ((n * m) + a)) (1 : ℕ))) = (0 : ℕ)) then (go) else (0 : ℕ))
def history (d : Draw) (L : ℕ → ℕ) (K : ℕ → ℕ) (X : ℕ → ℕ) (q : ℕ) (h : ℕ) : ℕ :=
  let n : ℕ := (∑ p ∈ Finset.range ((16 : ℕ) * h), ((1 : ℕ) - ((X p) / (2305843009213693952 : ℕ))))
  let Q (j : ℕ) : ℕ :=
    let p : ℕ := ((((j / (8 : ℕ)) % (16 : ℕ)) * (32 : ℕ)) + ((j % (8 : ℕ)) * (2 : ℕ)))
    (min (min (X (p + (17 : ℕ))) (X (p + (16 : ℕ)))) (min (X (p + (1 : ℕ))) (X p)))
  let R (j : ℕ) : ℕ :=
    let k : ℕ := (Q j)
    let r : ℕ := (if (k < (2305843009213693952 : ℕ)) then (∑ i ∈ Finset.range (h / (2 : ℕ)), ((((if ((Q (((i % (16 : ℕ)) * (8 : ℕ)) + ((7 : ℕ) - (0 : ℕ)))) < k) then (1 : ℕ) else (0 : ℕ)) + (if ((Q (((i % (16 : ℕ)) * (8 : ℕ)) + ((7 : ℕ) - (1 : ℕ)))) < k) then (1 : ℕ) else (0 : ℕ))) + ((if ((Q (((i % (16 : ℕ)) * (8 : ℕ)) + ((7 : ℕ) - (2 : ℕ)))) < k) then (1 : ℕ) else (0 : ℕ)) + (if ((Q (((i % (16 : ℕ)) * (8 : ℕ)) + ((7 : ℕ) - (3 : ℕ)))) < k) then (1 : ℕ) else (0 : ℕ)))) + (((if ((Q (((i % (16 : ℕ)) * (8 : ℕ)) + ((7 : ℕ) - (4 : ℕ)))) < k) then (1 : ℕ) else (0 : ℕ)) + (if ((Q (((i % (16 : ℕ)) * (8 : ℕ)) + ((7 : ℕ) - (5 : ℕ)))) < k) then (1 : ℕ) else (0 : ℕ))) + ((if ((Q (((i % (16 : ℕ)) * (8 : ℕ)) + ((7 : ℕ) - (6 : ℕ)))) < k) then (1 : ℕ) else (0 : ℕ)) + (if ((Q (((i % (16 : ℕ)) * (8 : ℕ)) + ((7 : ℕ) - (7 : ℕ)))) < k) then (1 : ℕ) else (0 : ℕ)))))) else (99 : ℕ))
    ((((k % (512 : ℕ)) * (Numerics.pw ((r % (6 : ℕ)) * (9 : ℕ)))) * (256 : ℕ)) + (r / (6 : ℕ)))
  let O (i : ℕ) : ℕ :=
    (∑ j ∈ Finset.range ((4 : ℕ) * h), (((R j) / (256 : ℕ)) * (if (((R j) % (256 : ℕ)) = i) then (1 : ℕ) else (0 : ℕ))))
  let E (k : ℕ) : ℕ :=
    ((O (k / (6 : ℕ))) / (Numerics.pw ((k % (6 : ℕ)) * (9 : ℕ))))
  (if ((∑ k ∈ Finset.range n, (wrong d K X E h k)) = (0 : ℕ)) then (result d L X E q h n) else (0 : ℕ))
def run (d : Draw) (L : ℕ → ℕ) (q : ℕ) (m : ℕ) : ℕ :=
  let h : ℕ := (Numerics.job ((q * (8 : ℕ)) + (6 : ℕ)))
  let n : ℕ := ((24 : ℕ) * (h + (6 : ℕ)))
  let W (i : ℕ) : ℕ :=
    (randint d (((2 : ℕ) * (((((i / (8 : ℕ)) + (999 : ℕ)) * (4398046511104 : ℕ)) + (i % (8 : ℕ))) + (333 : ℕ))) + (2 : ℕ)) (9223372036854775808 : ℕ))
  let K (i : ℕ) : ℕ :=
    (((digit (W (i / (3 : ℕ))) i) * (1024 : ℕ)) + i)
  let X (p : ℕ) : ℕ :=
    (time d K n m p)
  (history d L K X q h)
def sample (d : Draw) (L : ℕ → ℕ) (q : ℕ) : ℕ :=
  let go (keep : ℕ) : ℕ :=
    (run d L q keep)
  let r : ℕ := (go (Numerics.job ((q * (8 : ℕ)) + (7 : ℕ))))
  (if (r ≠ (0 : ℕ)) then r else (go (2097152 : ℕ)))
macro "expand_all" cs:ident,* : tactic => `(tactic| same_up_to bit, enc, xv, rows, rank, idn, word, finish, skew, cell, addr, nrm, turn, start, tag, walk, lin, lins, fr, frs, hn, hr, worst, mag, room, lack, boost, head, heads, line, step, state, visit, entry, digit, before, level, node, deep, spot, time, both, move, auto, least, free, evs, price, resid, probe, event, wrong, result, history, run, sample, SIDE, $cs,*)
seal_defs bit enc xv rows rank idn word finish skew cell addr nrm turn start tag walk lin lins fr frs hn hr worst mag room lack boost head heads line step state visit entry digit before level node deep spot time both move auto least free evs price resid probe event wrong result history run sample SIDE
theorem _root_.Numerics.pw.u (i : ℕ) : Numerics.pw i = (
    ((2 : ℕ) ^ i)) := by
  rewrite [Numerics.pw.eq_def]; expand_all
theorem _root_.Numerics.pop.u (n : ℕ) (w : ℕ) : Numerics.pop n w = (
    (if (n = (0 : ℕ)) then (0 : ℕ) else ((w % (2 : ℕ)) + (Numerics.pop (n - (1 : ℕ)) (w / (2 : ℕ)))))) := by
  rewrite [Numerics.pop.eq_def]; /-> ⊢ (if n = 0 then 0 else …) = if n = 0 then 0 else w % 2 + Numerics.pop (n - 1) (w / 2) -/ expand_all
theorem _root_.Numerics.sel.u (n : ℕ) (w : ℕ) (j : ℕ) : Numerics.sel n w j = (
    (if (n = (0 : ℕ)) then (0 : ℕ) else (if (j < (w % (2 : ℕ))) then (0 : ℕ) else ((Numerics.sel (n - (1 : ℕ)) (w / (2 : ℕ)) (j - (w % (2 : ℕ)))) + (1 : ℕ))))) := by
  rewrite [Numerics.sel.eq_def]; /-> ⊢ (if n = 0 then 0 else …) = if n = 0 then 0 else if j < w % 2 then 0 else Numerics.sel (n - 1) (w / 2) (j - w % 2) + 1 -/ expand_all
theorem _root_.Numerics.and8.u (z : ℕ) : Numerics.and8 z = (
    (enc (8 : ℕ) (fun i => ((bit (z / (256 : ℕ)) i) * (bit (z % (256 : ℕ)) i))))) := by
  rewrite [Numerics.and8.eq_def]; /-> ⊢ ∑ i_8 ∈ Finset.range 8, min (z / 256 / Numerics.pw i_8 % 2 * (z % 256 / Numerics.pw i_8 % 2)) 1 * Numerics.pw i_8 = … -/ expand_all
theorem _root_.Numerics.or8.u (z : ℕ) : Numerics.or8 z = (
    (enc (8 : ℕ) (fun i => ((bit (z / (256 : ℕ)) i) + (bit (z % (256 : ℕ)) i))))) := by
  rewrite [Numerics.or8.eq_def]; /-> ⊢ ∑ i_10 ∈ Finset.range 8, min (z / 256 / Numerics.pw i_10 % 2 + z % 256 / Numerics.pw i_10 % 2) 1 * Numerics.pw i_10 = … -/ expand_all
theorem _root_.Numerics.dil.u (z : ℕ) : Numerics.dil z = (
    (enc (8 : ℕ) (fun i => (((bit z (i - (1 : ℕ))) + (bit z i)) + (bit z (i + (1 : ℕ))))))) := by
  rewrite [Numerics.dil.eq_def]; /-> ⊢ ∑ i_12 ∈ Finset.range 8, min (z / Numerics.pw (i_12 - 1) % 2 + z / Numerics.pw i_12 % 2 + z / Numerics.pw (i_12 + 1) % 2) 1 * Numerics.pw i_12 = … -/ expand_all
theorem _root_.Numerics.xq.u (z : ℕ) : Numerics.xq z = (
    (∑ i ∈ Finset.range (9 : ℕ), (min ((bit (Numerics.or8 z) (i - (1 : ℕ))) + (bit (Numerics.or8 z) i)) (1 : ℕ)))) := by
  rewrite [Numerics.xq.eq_def]; /-> ⊢ ∑ i_14 ∈ Finset.range 9, min (Numerics.or8 z / Numerics.pw (i_14 - 1) % 2 + Numerics.or8 z / Numerics.pw i_14 % 2) 1 = … -/ expand_all
theorem _root_.Numerics.band.u (x : ℕ) (y : ℕ) : Numerics.band x y = (
    (((((Numerics.and8 ((((x / (1 : ℕ)) % (256 : ℕ)) * (256 : ℕ)) + ((y / (1 : ℕ)) % (256 : ℕ)))) % (256 : ℕ)) * (1 : ℕ)) + ((((Numerics.and8 ((((x / (256 : ℕ)) % (256 : ℕ)) * (256 : ℕ)) + ((y / (256 : ℕ)) % (256 : ℕ)))) % (256 : ℕ)) * (256 : ℕ)) + (((Numerics.and8 ((((x / (65536 : ℕ)) % (256 : ℕ)) * (256 : ℕ)) + ((y / (65536 : ℕ)) % (256 : ℕ)))) % (256 : ℕ)) * (65536 : ℕ)))) + (((((Numerics.and8 ((((x / (16777216 : ℕ)) % (256 : ℕ)) * (256 : ℕ)) + ((y / (16777216 : ℕ)) % (256 : ℕ)))) % (256 : ℕ)) * (16777216 : ℕ)) + (((Numerics.and8 ((((x / (4294967296 : ℕ)) % (256 : ℕ)) * (256 : ℕ)) + ((y / (4294967296 : ℕ)) % (256 : ℕ)))) % (256 : ℕ)) * (4294967296 : ℕ))) + ((((Numerics.and8 ((((x / (1099511627776 : ℕ)) % (256 : ℕ)) * (256 : ℕ)) + ((y / (1099511627776 : ℕ)) % (256 : ℕ)))) % (256 : ℕ)) * (1099511627776 : ℕ)) + (((Numerics.and8 ((((x / (281474976710656 : ℕ)) % (256 : ℕ)) * (256 : ℕ)) + ((y / (281474976710656 : ℕ)) % (256 : ℕ)))) % (256 : ℕ)) * (281474976710656 : ℕ)))))) := by
  rewrite [Numerics.band.eq_def]; expand_all
theorem _root_.Numerics.bor.u (x : ℕ) (y : ℕ) : Numerics.bor x y = (
    (((((Numerics.or8 ((((x / (1 : ℕ)) % (256 : ℕ)) * (256 : ℕ)) + ((y / (1 : ℕ)) % (256 : ℕ)))) % (256 : ℕ)) * (1 : ℕ)) + ((((Numerics.or8 ((((x / (256 : ℕ)) % (256 : ℕ)) * (256 : ℕ)) + ((y / (256 : ℕ)) % (256 : ℕ)))) % (256 : ℕ)) * (256 : ℕ)) + (((Numerics.or8 ((((x / (65536 : ℕ)) % (256 : ℕ)) * (256 : ℕ)) + ((y / (65536 : ℕ)) % (256 : ℕ)))) % (256 : ℕ)) * (65536 : ℕ)))) + (((((Numerics.or8 ((((x / (16777216 : ℕ)) % (256 : ℕ)) * (256 : ℕ)) + ((y / (16777216 : ℕ)) % (256 : ℕ)))) % (256 : ℕ)) * (16777216 : ℕ)) + (((Numerics.or8 ((((x / (4294967296 : ℕ)) % (256 : ℕ)) * (256 : ℕ)) + ((y / (4294967296 : ℕ)) % (256 : ℕ)))) % (256 : ℕ)) * (4294967296 : ℕ))) + ((((Numerics.or8 ((((x / (1099511627776 : ℕ)) % (256 : ℕ)) * (256 : ℕ)) + ((y / (1099511627776 : ℕ)) % (256 : ℕ)))) % (256 : ℕ)) * (1099511627776 : ℕ)) + (((Numerics.or8 ((((x / (281474976710656 : ℕ)) % (256 : ℕ)) * (256 : ℕ)) + ((y / (281474976710656 : ℕ)) % (256 : ℕ)))) % (256 : ℕ)) * (281474976710656 : ℕ)))))) := by
  rewrite [Numerics.bor.eq_def]; expand_all
theorem _root_.Numerics.wide.u (x : ℕ) : Numerics.wide x = (
    (((((Numerics.dil ((x / (1 : ℕ)) % (256 : ℕ))) % (256 : ℕ)) * (1 : ℕ)) + ((((Numerics.dil ((x / (256 : ℕ)) % (256 : ℕ))) % (256 : ℕ)) * (256 : ℕ)) + (((Numerics.dil ((x / (65536 : ℕ)) % (256 : ℕ))) % (256 : ℕ)) * (65536 : ℕ)))) + (((((Numerics.dil ((x / (16777216 : ℕ)) % (256 : ℕ))) % (256 : ℕ)) * (16777216 : ℕ)) + (((Numerics.dil ((x / (4294967296 : ℕ)) % (256 : ℕ))) % (256 : ℕ)) * (4294967296 : ℕ))) + ((((Numerics.dil ((x / (1099511627776 : ℕ)) % (256 : ℕ))) % (256 : ℕ)) * (1099511627776 : ℕ)) + (((Numerics.dil ((x / (281474976710656 : ℕ)) % (256 : ℕ))) % (256 : ℕ)) * (281474976710656 : ℕ)))))) := by
  rewrite [Numerics.wide.eq_def]; expand_all
theorem _root_.Numerics.flood.u (n : ℕ) (w : ℕ) (k : ℕ) : Numerics.flood n w k = (
    let j : ℕ := (Numerics.band w (Numerics.wide (Numerics.bor k (Numerics.bor (k / (256 : ℕ)) (k * (256 : ℕ))))))
    (if (n = (0 : ℕ)) then k else (if (j ≤ k) then k else (Numerics.flood (n - (1 : ℕ)) w j)))) := by
  rewrite [Numerics.flood.eq_def]; /-> ⊢ (have j_89 := …; if n = 0 then k else if j_89 ≤ k then k else Numerics.flood (n - 1) w j_89) = let j := Numerics.band w (Numerics.wide (Numerics.bor k (Numerics.bor (k / 256) (k * 256)))); … -/ expand_all
theorem _root_.Numerics.fl.u (w : ℕ) (k : ℕ) : Numerics.fl w k = (
    (Numerics.flood (72057594037927936 : ℕ) w (Numerics.band w k))) := by
  rewrite [Numerics.fl.eq_def]; /-> ⊢ … = Numerics.flood 72057594037927936 w (Numerics.band w k) -/ expand_all
theorem _root_.Numerics.cut.u (a : ℕ) (u : ℕ) : Numerics.cut a u = (
    (if ((u = (0 : ℕ)) ∨ (u = (a + (3 : ℕ)))) then (1 : ℕ) else (0 : ℕ))) := by
  rewrite [Numerics.cut.eq_def]; /-> ⊢ (if u = 0 ∨ u = a + 3 then 1 else 0) = if u = 0 ∨ u = a + 3 then 1 else 0 -/ expand_all
theorem _root_.Numerics.rng.u (a : ℕ) (u : ℕ) : Numerics.rng a u = (
    (if ((u = (1 : ℕ)) ∨ (u = (a + (2 : ℕ)))) then (1 : ℕ) else (0 : ℕ))) := by
  rewrite [Numerics.rng.eq_def]; /-> ⊢ (if u = 1 ∨ u = a + 2 then 1 else 0) = if u = 1 ∨ u = a + 2 then 1 else 0 -/ expand_all
theorem _root_.Numerics.sx.u (a : ℕ) (u : ℕ) : Numerics.sx a u = (
    (if (u = (0 : ℕ)) then (2 : ℕ) else (if (u = (a + (3 : ℕ))) then (a + (1 : ℕ)) else u))) := by
  rewrite [Numerics.sx.eq_def]; /-> ⊢ (if u = 0 then 2 else if u = a + 3 then a + 1 else u) = if u = 0 then 2 else if u = a + 3 then a + 1 else u -/ expand_all
theorem _root_.Numerics.ox.u (a : ℕ) (u : ℕ) : Numerics.ox a u = (
    (if (u < (2 : ℕ)) then ((3 : ℕ) - u) else (if ((a + (1 : ℕ)) < u) then ((((2 : ℕ) * a) + (3 : ℕ)) - u) else u))) := by
  rewrite [Numerics.ox.eq_def]; /-> ⊢ (if u < 2 then 3 - u else …) = if u < 2 then 3 - u else if a + 1 < u then 2 * a + 3 - u else u -/ expand_all
theorem _root_.Numerics.fam.u (a : ℕ) (b : ℕ) : Numerics.fam a b = (
    (if (((max a b) ≤ (Numerics.bm (min a b))) ∧ ((max a b) < (15 : ℕ))) then (1 : ℕ) else (0 : ℕ))) := by
  rewrite [Numerics.fam.eq_def]; /-> ⊢ (if … then 1 else 0) = if max a b ≤ Numerics.bm (min a b) ∧ max a b < 15 then 1 else 0 -/ expand_all
theorem _root_.Numerics.kind.u (a : ℕ) (b : ℕ) (u : ℕ) (v : ℕ) : Numerics.kind a b u v = (
    (if ((a ≤ (Numerics.cut a u)) ∨ (b ≤ (Numerics.cut b v)) ∨ ((a + (3 : ℕ)) < u) ∨ ((b + (3 : ℕ)) < v)) then (4 : ℕ) else (if ((0 : ℕ) < ((Numerics.cut a u) + (Numerics.cut b v))) then (1 : ℕ) else (if (((Numerics.rng a u) + (Numerics.rng b v)) = (0 : ℕ)) then (0 : ℕ) else ((3 : ℕ) - (Numerics.fam (a + (Numerics.rng a u)) (b + (Numerics.rng b v)))))))) := by
  rewrite [Numerics.kind.eq_def]; /-> ⊢ (if … then 4 else …) = if a ≤ Numerics.cut a u ∨ b ≤ Numerics.cut b v ∨ a + 3 < u ∨ b + 3 < v then 4 else if 0 < Numerics.cut a u + Numerics.cut b v then 1 else if Numerics.rng a u + Numerics.rng b v = 0 then 0 else 3 - Numerics.fam (a + Numerics.rng a u) (b + Numerics.rng b v) -/ expand_all
theorem _root_.Numerics.mx.u (a : ℕ) (b : ℕ) (u : ℕ) (v : ℕ) : Numerics.mx a b u v = (
    (min ((Numerics.cut a u) + (Numerics.cut b v)) ((Numerics.rng a u) + (Numerics.rng b v)))) := by
  rewrite [Numerics.mx.eq_def]; /-> ⊢ … = min (Numerics.cut a u + Numerics.cut b v) (Numerics.rng a u + Numerics.rng b v) -/ expand_all
theorem _root_.Numerics.xo.u (a : ℕ) (b : ℕ) (u : ℕ) (v : ℕ) : Numerics.xo a b u v = (
    (if (((Numerics.cut a u) = (1 : ℕ)) ∧ (((Numerics.cut b v) + (Numerics.rng b v)) = (1 : ℕ)) ∧ ((3 : ℕ) < a) ∧ ((1 : ℕ) < (b - (Numerics.cut b v))) ∧ ((Numerics.fam a (b + (Numerics.rng b v))) = (1 : ℕ))) then (1 : ℕ) else (0 : ℕ))) := by
  rewrite [Numerics.xo.eq_def]; /-> ⊢ (if … then 1 else 0) = if Numerics.cut a u = 1 ∧ Numerics.cut b v + Numerics.rng b v = 1 ∧ 3 < a ∧ 1 < b - Numerics.cut b v ∧ Numerics.fam a (b + Numerics.rng b v) = 1 then 1 else 0 -/ expand_all
theorem _root_.Numerics.xk.u (a : ℕ) (m : ℕ) (o : ℕ) (p : ℕ) (q : ℕ) (r : ℕ) : Numerics.xk a m o p q r = (
    (if (o = (0 : ℕ)) then (31 : ℕ) else (((Numerics.rd ((((((8192 : ℕ) * (a - (1 : ℕ))) + ((512 : ℕ) * m)) + (1 : ℕ)) + ((8 : ℕ) * p)) + (if ((3 : ℕ) < m) then (((4 : ℕ) * q) + ((16 : ℕ) * r)) else (0 : ℕ)))) + (31 : ℕ)) % (63 : ℕ)))) := by
  rewrite [Numerics.xk.eq_def]; /-> ⊢ (if o = 0 then 31 else …) = if o = 0 then 31 else (Numerics.rd (8192 * (a - 1) + 512 * m + 1 + 8 * p + if 3 < m then 4 * q + 16 * r else 0) + 31) % 63 -/ expand_all
theorem _root_.Numerics.extra.u (w : ℕ) (a : ℕ) (b : ℕ) (u : ℕ) (v : ℕ) (p : ℕ) : Numerics.extra w a b u v p = (
    let n : ℕ := ((xv (fun x y => (bit w ((x + ((8 : ℕ) * y)) - (18 : ℕ)))) a b u v) + (xv (fun y x => (bit w ((x + ((8 : ℕ) * y)) - (18 : ℕ)))) b a v u))
    (if (p = (min (Numerics.mx a b u v) (1 : ℕ))) then (((62 : ℕ) - n) + ((n - (62 : ℕ)) * (1048576 : ℕ))) else ((n - (62 : ℕ)) + (((62 : ℕ) - n) * (1048576 : ℕ))))) := by
  rewrite [Numerics.extra.eq_def]; expand_all
theorem _root_.Numerics.kap0.u (n : ℕ) (u : ℕ) (j : ℕ) : Numerics.kap0 n u j = (
    (if ((j = (1 : ℕ)) ∨ ((j = (0 : ℕ)) ∧ ((1 : ℕ) < u) ∧ (((2 : ℕ) * u) ≤ n)) ∨ ((j = (2 : ℕ)) ∧ (((2 : ℕ) * u) < n) ∧ ((3 : ℕ) < (n + u)))) then ((((24 : ℕ) * n) + ((3 : ℕ) * u)) + j) else (0 : ℕ))) := by
  rewrite [Numerics.kap0.eq_def]; /-> ⊢ (if … then 24 * n + 3 * u + j else 0) = if j = 1 ∨ j = 0 ∧ 1 < u ∧ 2 * u ≤ n ∨ j = 2 ∧ 2 * u < n ∧ 3 < n + u then 24 * n + 3 * u + j else 0 -/ expand_all
theorem _root_.Numerics.kap.u (a : ℕ) (u : ℕ) (i : ℕ) : Numerics.kap a u i = (
    (Numerics.kap0 (a - (Numerics.cut a u)) ((min u ((a + (3 : ℕ)) - u)) - (1 : ℕ)) (if (((2 : ℕ) * u) < (a + (3 : ℕ))) then i else ((2 : ℕ) - i)))) := by
  rewrite [Numerics.kap.eq_def]; /-> ⊢ … = Numerics.kap0 (a - Numerics.cut a u) (min u (a + 3 - u) - 1) (if 2 * u < a + 3 then i else 2 - i) -/ expand_all
theorem _root_.Numerics.ww.u (p : ℕ) (q : ℕ) : Numerics.ww p q = (
    (if ((min p q) = (0 : ℕ)) then (0 : ℕ) else (Numerics.wd (((512 : ℕ) * (min p q)) + (max p q))))) := by
  rewrite [Numerics.ww.eq_def]; /-> ⊢ (if min p q = 0 then 0 else …) = if min p q = 0 then 0 else Numerics.wd (512 * min p q + max p q) -/ expand_all
theorem _root_.Numerics.zone.u (a : ℕ) (u : ℕ) (i : ℕ) (x : ℕ) : Numerics.zone a u i x = (
    (if (if ((i % (4 : ℕ)) = (0 : ℕ)) then ((x ≤ ((Numerics.ox a u) + (2 : ℕ))) ∧ ((Numerics.ox a u) ≤ (x + (2 : ℕ))) ∧ (((Numerics.rng a u) = (1 : ℕ)) ∨ ((i = (0 : ℕ)) ∧ (x ≤ (Numerics.ox a u))) ∨ ((i = (4 : ℕ)) ∧ ((Numerics.ox a u) ≤ x)))) else (if ((Numerics.rng a u) = (1 : ℕ)) then (x = (Numerics.ox a u)) else ((x + (2 : ℕ)) = ((Numerics.ox a u) + i)))) then (1 : ℕ) else (0 : ℕ))) := by
  rewrite [Numerics.zone.eq_def]; /-> ⊢ (if … then 1 else 0) = if if i % 4 = 0 then x ≤ Numerics.ox a u + 2 ∧ Numerics.ox a u ≤ x + 2 ∧ (Numerics.rng a u = 1 ∨ i = 0 ∧ x ≤ Numerics.ox a u ∨ i = 4 ∧ Numerics.ox a u ≤ x) else if Numerics.rng a u = 1 then x = Numerics.ox a u else x + 2 = Numerics.ox a u + i then 1 else 0 -/ expand_all
theorem _root_.Numerics.ps.u (p : ℕ) (n : ℕ) : Numerics.ps p n = (
    (if (((bit p (2 : ℕ)) ≠ (0 : ℕ)) ∨ (((bit p (1 : ℕ)) ≠ (0 : ℕ)) ∧ ((bit n (4 : ℕ)) = (0 : ℕ))) ∨ (((bit p (3 : ℕ)) ≠ (0 : ℕ)) ∧ ((bit n (0 : ℕ)) = (0 : ℕ)))) then (1 : ℕ) else (0 : ℕ))) := by
  rewrite [Numerics.ps.eq_def]; /-> ⊢ (if p / Numerics.pw 2 % 2 ≠ 0 ∨ p / Numerics.pw 1 % 2 ≠ 0 ∧ n / Numerics.pw 4 % 2 = 0 ∨ p / Numerics.pw 3 % 2 ≠ 0 ∧ n / Numerics.pw 0 % 2 = 0 then 1 else 0) = … -/ expand_all
theorem _root_.Numerics.pst.u (z : ℕ) : Numerics.pst z = (
    (((Numerics.ps (z / (256 : ℕ)) (Numerics.or8 z)) + ((2 : ℕ) * (Numerics.ps (Numerics.or8 z) (Numerics.or8 z)))) + ((4 : ℕ) * (Numerics.ps (Numerics.or8 z) (z / (256 : ℕ)))))) := by
  rewrite [Numerics.pst.eq_def]; /-> ⊢ … = Numerics.ps (z / 256) (Numerics.or8 z) + 2 * Numerics.ps (Numerics.or8 z) (Numerics.or8 z) + 4 * Numerics.ps (Numerics.or8 z) (z / 256) -/ expand_all
theorem _root_.Numerics.sg.u (k : ℕ) (p : ℕ) : Numerics.sg k p = (
    (if (k = (1 : ℕ)) then (if ((p % (3 : ℕ)) = (0 : ℕ)) then (1 : ℕ) else (2 : ℕ)) else (if ((p = (2 : ℕ)) ∧ (k < (3 : ℕ))) then (1 : ℕ) else (0 : ℕ)))) := by
  rewrite [Numerics.sg.eq_def]; /-> ⊢ (if k = 1 then if p % 3 = 0 then 1 else 2 else if p = 2 ∧ k < 3 then 1 else 0) = … -/ expand_all
theorem _root_.Numerics.px.u (a : ℕ) (u : ℕ) (p : ℕ) : Numerics.px a u p = (
    (if (p < (2 : ℕ)) then (Numerics.sx a u) else (Numerics.ox a u))) := by
  rewrite [Numerics.px.eq_def]; /-> ⊢ (if p < 2 then Numerics.sx a u else Numerics.ox a u) = if p < 2 then Numerics.sx a u else Numerics.ox a u -/ expand_all
theorem _root_.Numerics.hw.u (k : ℕ) : Numerics.hw k = (
    (if (k = (0 : ℕ)) then (1 : ℕ) else (if (k = (2 : ℕ)) then (65536 : ℕ) else (if (k = (3 : ℕ)) then (4294967296 : ℕ) else (0 : ℕ))))) := by
  rewrite [Numerics.hw.eq_def]; /-> ⊢ (if k = 0 then 1 else …) = if k = 0 then 1 else if k = 2 then 65536 else if k = 3 then 4294967296 else 0 -/ expand_all
theorem _root_.Numerics.ca.u (y : ℕ) : Numerics.ca y = (
    ((y / (1024 : ℕ)) / (16 : ℕ))) := by
  rewrite [Numerics.ca.eq_def]; /-> ⊢ y / 1024 / 16 = y / 1024 / 16 -/ expand_all
theorem _root_.Numerics.cb.u (y : ℕ) : Numerics.cb y = (
    ((y / (1024 : ℕ)) % (16 : ℕ))) := by
  rewrite [Numerics.cb.eq_def]; /-> ⊢ y / 1024 % 16 = y / 1024 % 16 -/ expand_all
theorem _root_.Numerics.cu.u (y : ℕ) : Numerics.cu y = (
    ((y % (256 : ℕ)) % (12 : ℕ))) := by
  rewrite [Numerics.cu.eq_def]; /-> ⊢ y % 256 % 12 = y % 256 % 12 -/ expand_all
theorem _root_.Numerics.cv.u (y : ℕ) : Numerics.cv y = (
    ((y % (256 : ℕ)) / (12 : ℕ))) := by
  rewrite [Numerics.cv.eq_def]; /-> ⊢ y % 256 / 12 = y % 256 / 12 -/ expand_all
theorem _root_.Numerics.knd.u (y : ℕ) : Numerics.knd y = (
    (if ((Numerics.fam (Numerics.ca y) (Numerics.cb y)) = (1 : ℕ)) then (Numerics.kind (Numerics.ca y) (Numerics.cb y) (Numerics.cu y) (Numerics.cv y)) else (4 : ℕ))) := by
  rewrite [Numerics.knd.eq_def]; /-> ⊢ (if … then … else 4) = if Numerics.fam (Numerics.ca y) (Numerics.cb y) = 1 then Numerics.kind (Numerics.ca y) (Numerics.cb y) (Numerics.cu y) (Numerics.cv y) else 4 -/ expand_all
theorem _root_.Numerics.md.u (y : ℕ) : Numerics.md y = (
    (if (((Numerics.cb y) % (2 : ℕ)) = (1 : ℕ)) then (0 : ℕ) else (if ((Numerics.cv y) = (0 : ℕ)) then (1 : ℕ) else ((2 : ℕ) * (Numerics.cut (Numerics.cb y) (Numerics.cv y)))))) := by
  rewrite [Numerics.md.eq_def]; /-> ⊢ (if Numerics.cb y % 2 = 1 then 0 else …) = if Numerics.cb y % 2 = 1 then 0 else if Numerics.cv y = 0 then 1 else 2 * Numerics.cut (Numerics.cb y) (Numerics.cv y) -/ expand_all
theorem _root_.Numerics.tl.u (y : ℕ) : Numerics.tl y = (
    (((16 : ℕ) * ((Numerics.ca y) - (Numerics.cut (Numerics.ca y) (Numerics.cu y)))) + (((Numerics.cb y) - (Numerics.cut (Numerics.cb y) (Numerics.cv y))) - (((Numerics.md y) % (2 : ℕ)) * (2 : ℕ))))) := by
  rewrite [Numerics.tl.eq_def]; /-> ⊢ … = 16 * (Numerics.ca y - Numerics.cut (Numerics.ca y) (Numerics.cu y)) + (Numerics.cb y - Numerics.cut (Numerics.cb y) (Numerics.cv y) - Numerics.md y % 2 * 2) -/ expand_all
theorem _root_.Numerics.stay.u (y : ℕ) (i : ℕ) (j : ℕ) : Numerics.stay y i j = (
    (if ((((1 : ℕ) - (Numerics.cu y)) ≤ i) ∧ (i < (((1 : ℕ) - (Numerics.cu y)) + ((Numerics.tl y) / (16 : ℕ)))) ∧ (((1 : ℕ) - (Numerics.cv y)) ≤ j) ∧ (j < (((1 : ℕ) - (Numerics.cv y)) + (rows (Numerics.tl y)))) ∧ ((((y / (256 : ℕ)) % (2 : ℕ)) = (1 : ℕ)) ∨ ((i + (3 : ℕ)) < (Numerics.sx (Numerics.ca y) (Numerics.cu y))) ∨ ((Numerics.sx (Numerics.ca y) (Numerics.cu y)) ≤ i) ∨ ((j + (3 : ℕ)) < (Numerics.sx (Numerics.cb y) (Numerics.cv y))) ∨ ((Numerics.sx (Numerics.cb y) (Numerics.cv y)) ≤ j))) then (1 : ℕ) else (0 : ℕ))) := by
  rewrite [Numerics.stay.eq_def]; expand_all
theorem _root_.Numerics.isf.u (y : ℕ) : Numerics.isf y = (
    (if (((Numerics.knd y) = (3 : ℕ)) ∧ (((y / (256 : ℕ)) % (2 : ℕ)) = (0 : ℕ))) then (1 : ℕ) else (0 : ℕ))) := by
  rewrite [Numerics.isf.eq_def]; /-> ⊢ (if … then 1 else 0) = if Numerics.knd y = 3 ∧ y / 256 % 2 = 0 then 1 else 0 -/ expand_all
theorem _root_.Numerics.zbox.u (y : ℕ) (i : ℕ) (j : ℕ) : Numerics.zbox y i j = (
    (if ((Numerics.isf y) = (1 : ℕ)) then (enc ((8 : ℕ) * (rows (y / (1024 : ℕ)))) (fun k => ((Numerics.zone (Numerics.ca y) (Numerics.cu y) i ((k % (8 : ℕ)) + (2 : ℕ))) * (Numerics.zone (Numerics.cb y) (Numerics.cv y) j ((k / (8 : ℕ)) + (2 : ℕ)))))) else (0 : ℕ))) := by
  rewrite [Numerics.zbox.eq_def]; /-> ⊢ (have enc148_192 := have s_189 := y / 1024; have n_190 := 8 * ((s_189 % 16 + 1) / 2); ∑ i_191 ∈ Finset.range n_190, min (Numerics.zone (Numerics.ca y) (Numerics.cu y) i (i_191 % 8 + 2) * Numerics.zone (Numerics.cb y) (Numerics.cv y) j (i_191 / 8 + 2)) 1 * Numerics.pw i_191; if Numerics.isf y = 1 then enc148_192 else 0) = … -/ expand_all
theorem _root_.Numerics.ds.u (z : ℕ) : Numerics.ds z = (
    let y : ℕ := (z / (16 : ℕ))
    let i : ℕ := (z % (16 : ℕ))
    (if ((Numerics.knd y) = (4 : ℕ)) then (0 : ℕ) else (if (i < (5 : ℕ)) then (Numerics.zbox y i i) else (if (i < (10 : ℕ)) then (Numerics.zbox y (i - (5 : ℕ)) ((9 : ℕ) - i)) else (if (i = (10 : ℕ)) then (enc (56 : ℕ) (fun k => (Numerics.stay y (k % (8 : ℕ)) (k / (8 : ℕ))))) else (if (i = (11 : ℕ)) then (Numerics.tl y) else (if (i = (12 : ℕ)) then (Numerics.pw (((1 : ℕ) - (Numerics.cu y)) + ((8 : ℕ) * ((1 : ℕ) - (Numerics.cv y))))) else (Numerics.isf y)))))))) := by
  rewrite [Numerics.ds.eq_def]; expand_all
theorem _root_.Numerics.ipos.u (y : ℕ) : Numerics.ipos y = (
    ((Numerics.px (Numerics.ca y) (Numerics.cu y) ((y / (256 : ℕ)) % (4 : ℕ))) + ((8 : ℕ) * (Numerics.px (Numerics.cb y) (Numerics.cv y) ((y / (256 : ℕ)) % (4 : ℕ)))))) := by
  rewrite [Numerics.ipos.eq_def]; /-> ⊢ … = Numerics.px (Numerics.ca y) (Numerics.cu y) (y / 256 % 4) + 8 * Numerics.px (Numerics.cb y) (Numerics.cv y) (y / 256 % 4) -/ expand_all
theorem _root_.Numerics.side.u (y : ℕ) : Numerics.side y = (
    ((((2 : ℕ) * (Numerics.px (Numerics.cb y) (Numerics.cv y) ((y / (256 : ℕ)) % (4 : ℕ)))) - (Numerics.cb y)) - (2 : ℕ))) := by
  rewrite [Numerics.side.eq_def]; /-> ⊢ … = 2 * Numerics.px (Numerics.cb y) (Numerics.cv y) (y / 256 % 4) - Numerics.cb y - 2 -/ expand_all
theorem _root_.Numerics.iw.u (z : ℕ) : Numerics.iw z = (
    (Numerics.ww (Numerics.kap (Numerics.ca (z / (9 : ℕ))) (Numerics.cu (z / (9 : ℕ))) ((z % (9 : ℕ)) % (3 : ℕ))) (Numerics.kap (Numerics.cb (z / (9 : ℕ))) (Numerics.cv (z / (9 : ℕ))) ((z % (9 : ℕ)) / (3 : ℕ))))) := by
  rewrite [Numerics.iw.eq_def]; /-> ⊢ … = Numerics.ww (Numerics.kap (Numerics.ca (z / 9)) (Numerics.cu (z / 9)) (z % 9 % 3)) (Numerics.kap (Numerics.cb (z / 9)) (Numerics.cv (z / 9)) (z % 9 / 3)) -/ expand_all
theorem _root_.Numerics.seek.u (n : ℕ) (l : ℕ) (h : ℕ) (x : ℕ) : Numerics.seek n l h x = (
    (if (n = (0 : ℕ)) then l else (if ((h - l) < (2 : ℕ)) then l else (if ((Numerics.arr ((l + h) / (2 : ℕ))) ≤ x) then (Numerics.seek (n - (1 : ℕ)) ((l + h) / (2 : ℕ)) h x) else (Numerics.seek (n - (1 : ℕ)) l ((l + h) / (2 : ℕ)) x))))) := by
  rewrite [Numerics.seek.eq_def]; expand_all
theorem _root_.Numerics.lv.u (n : ℕ) : Numerics.lv n = (
    (Numerics.arr ((Numerics.par (6 : ℕ)) + n))) := by
  rewrite [Numerics.lv.eq_def]; /-> ⊢ Numerics.arr (Numerics.par 6 + n) = Numerics.arr (Numerics.par 6 + n) -/ expand_all
theorem _root_.Numerics.mirror.u (a : ℕ) (w : ℕ) : Numerics.mirror a w = (
    (enc (56 : ℕ) (fun i => (if ((i % (8 : ℕ)) < a) then (bit w (((a - (1 : ℕ)) - (i % (8 : ℕ))) + ((8 : ℕ) * (i / (8 : ℕ))))) else (0 : ℕ))))) := by
  rewrite [Numerics.mirror.eq_def]; expand_all
theorem _root_.Numerics.mask.u (i : ℕ) : Numerics.mask i = (
    (if ((i % (2 : ℕ)) = (0 : ℕ)) then (Numerics.arr (i / (2 : ℕ))) else (Numerics.mirror ((Numerics.lv (i / (2 : ℕ))) / (16 : ℕ)) (Numerics.arr (i / (2 : ℕ)))))) := by
  rewrite [Numerics.mask.eq_def]; /-> ⊢ (if i % 2 = 0 then Numerics.arr (i / 2) else …) = if i % 2 = 0 then Numerics.arr (i / 2) else Numerics.mirror (Numerics.lv (i / 2) / 16) (Numerics.arr (i / 2)) -/ expand_all
theorem _root_.Numerics.guess.u (s : ℕ) (w : ℕ) : Numerics.guess s w = (
    let c : ℕ := (Numerics.scl ((Numerics.seek (40 : ℕ) (Numerics.sst ((2 : ℕ) * s)) (Numerics.sst (((2 : ℕ) * s) + (1 : ℕ))) w) - (Numerics.par (0 : ℕ))))
    (c + (((Numerics.seek (40 : ℕ) (Numerics.cst (c / (2 : ℕ))) ((Numerics.cst (c / (2 : ℕ))) + (Numerics.csz (c / (2 : ℕ)))) (if ((c % (2 : ℕ)) = (0 : ℕ)) then w else (Numerics.mirror (s / (16 : ℕ)) w))) - (Numerics.cst (c / (2 : ℕ)))) * (4194304 : ℕ)))) := by
  rewrite [Numerics.guess.eq_def]; /-> ⊢ (have c_250 := …; c_250 + (Numerics.seek 40 (Numerics.cst (c_250 / 2)) (Numerics.cst (c_250 / 2) + Numerics.csz (c_250 / 2)) (if c_250 % 2 = 0 then w else Numerics.mirror (s / 16) w) - Numerics.cst (c_250 / 2)) * 4194304) = let c := Numerics.scl (Numerics.seek 40 (Numerics.sst (2 * s)) (Numerics.sst (2 * s + 1)) w - Numerics.par 0); … -/ expand_all
theorem _root_.Numerics.ci.u (c : ℕ) : Numerics.ci c = (
    (((((2 : ℕ) * (Numerics.cst (c / (2 : ℕ)))) + (c % (2 : ℕ))) % (4194304 : ℕ)) + ((Numerics.cpo c) * (4398046511104 : ℕ)))) := by
  rewrite [Numerics.ci.eq_def]; /-> ⊢ … = (2 * Numerics.cst (c / 2) + c % 2) % 4194304 + Numerics.cpo c * 4398046511104 -/ expand_all
theorem _root_.Numerics.last.u (s : ℕ) (w : ℕ) : Numerics.last s w = (
    ((w / (Numerics.pw ((8 : ℕ) * ((rows s) - (1 : ℕ))))) % (256 : ℕ))) := by
  rewrite [Numerics.last.eq_def]; /-> ⊢ w / Numerics.pw (8 * ((s % 16 + 1) / 2 - 1)) % 256 = w / Numerics.pw (8 * (rows s - 1)) % 256 -/ expand_all
theorem _root_.Numerics.tgt0.u (s : ℕ) (i : ℕ) (x : ℕ) (y : ℕ) : Numerics.tgt0 s i x y = (
    (if (((x = i) ∧ ((y + (1 : ℕ)) = (rows s))) ∨ ((i = (8 : ℕ)) ∧ (y ≤ (1 : ℕ))) ∨ ((i = (9 : ℕ)) ∧ (x ≤ (1 : ℕ))) ∨ ((i = (10 : ℕ)) ∧ ((s / (16 : ℕ)) ≤ (x + (2 : ℕ)))) ∨ ((i = (11 : ℕ)) ∧ ((y + (1 : ℕ)) = (rows s))) ∨ ((i = (12 : ℕ)) ∧ ((s % (16 : ℕ)) ≤ (y + (2 : ℕ)))) ∨ ((i = (13 : ℕ)) ∧ (x < (s / (16 : ℕ))) ∧ (y < (rows s)))) then (1 : ℕ) else (0 : ℕ))) := by
  rewrite [Numerics.tgt0.eq_def]; /-> ⊢ (if x = i ∧ y + 1 = (s % 16 + 1) / 2 ∨ i = 8 ∧ y ≤ 1 ∨ i = 9 ∧ x ≤ 1 ∨ i = 10 ∧ s / 16 ≤ x + 2 ∨ i = 11 ∧ y + 1 = (s % 16 + 1) / 2 ∨ i = 12 ∧ s % 16 ≤ y + 2 ∨ i = 13 ∧ x < s / 16 ∧ y < (s % 16 + 1) / 2 then 1 else 0) = … -/ expand_all
theorem _root_.Numerics.tgt.u (z : ℕ) : Numerics.tgt z = (
    (enc (56 : ℕ) (fun k => (Numerics.tgt0 (z / (16 : ℕ)) (z % (16 : ℕ)) (k % (8 : ℕ)) (k / (8 : ℕ)))))) := by
  rewrite [Numerics.tgt.eq_def]; /-> ⊢ ∑ i_259 ∈ Finset.range 56, min (Numerics.tgt0 (z / 16) (z % 16) (i_259 % 8) (i_259 / 8)) 1 * Numerics.pw i_259 = … -/ expand_all
theorem _root_.Numerics.trace.u (s : ℕ) (i : ℕ) (k : ℕ) : Numerics.trace s i k = (
    (Numerics.last s (Numerics.fl (Numerics.mask i) (Numerics.tgt ((s * (16 : ℕ)) + k))))) := by
  rewrite [Numerics.trace.eq_def]; /-> ⊢ … = Numerics.last s (Numerics.fl (Numerics.mask i) (Numerics.tgt (s * 16 + k))) -/ expand_all
theorem _root_.Numerics.ct.u (z : ℕ) : Numerics.ct z = (
    (Numerics.trace (Numerics.clv (z / (32 : ℕ))) (idn (z / (16 : ℕ))) (z % (16 : ℕ)))) := by
  rewrite [Numerics.ct.eq_def]; /-> ⊢ (have w_264 := z / 16; Numerics.trace (Numerics.clv (z / 32)) (Numerics.ci (w_264 % 131072) % 4294967296 + 2 * (w_264 % 4294967296 / 4194304)) (z % 16)) = … -/ expand_all
theorem _root_.Numerics.crow.u (c : ℕ) : Numerics.crow c = (
    (Numerics.ct ((c * (16 : ℕ)) + (11 : ℕ)))) := by
  rewrite [Numerics.crow.eq_def]; /-> ⊢ Numerics.ct (c * 16 + 11) = Numerics.ct (c * 16 + 11) -/ expand_all
theorem _root_.Numerics.half.u (s : ℕ) (c : ℕ) (i : ℕ) : Numerics.half s c i = (
    (if (((2 : ℕ) ≤ i) ∧ (i < ((2 : ℕ) * (Numerics.par (0 : ℕ)))) ∧ ((Numerics.lv (i / (2 : ℕ))) = s) ∧ ((Numerics.band (Numerics.mask i) (Numerics.tgt ((s * (16 : ℕ)) + (13 : ℕ)))) = (Numerics.mask i)) ∧ ((Numerics.fl (Numerics.mask i) (Numerics.tgt ((s * (16 : ℕ)) + (11 : ℕ)))) = (Numerics.mask i)) ∧ (∀ k : ℕ, k < (13 : ℕ) → ((Numerics.trace s i k) = (Numerics.ct ((c * (16 : ℕ)) + k))))) then (1 : ℕ) else (0 : ℕ))) := by
  rewrite [Numerics.half.eq_def]; /-> ⊢ (if 2 ≤ i ∧ i < 2 * Numerics.par 0 ∧ Numerics.lv (i / 2) = s ∧ … ∧ … ∧ ∀ k_269 < 13, Numerics.trace s i k_269 = Numerics.ct (c * 16 + k_269) then 1 else 0) = if 2 ≤ i ∧ i < 2 * Numerics.par 0 ∧ Numerics.lv (i / 2) = s ∧ Numerics.band (Numerics.mask i) (Numerics.tgt (s * 16 + 13)) = Numerics.mask i ∧ Numerics.fl (Numerics.mask i) (Numerics.tgt (s * 16 + 11)) = Numerics.mask i ∧ … then 1 else 0 -/ expand_all
theorem _root_.Numerics.check.u (s : ℕ) (w : ℕ) (h : ℕ) : Numerics.check s w h = (
    (if (((rank h) < (Numerics.csz ((h % (131072 : ℕ)) / (2 : ℕ)))) ∧ ((Numerics.clv ((h % (131072 : ℕ)) / (2 : ℕ))) = s) ∧ ((Numerics.mask (idn h)) = w)) then h else (1 : ℕ))) := by
  rewrite [Numerics.check.eq_def]; /-> ⊢ (if h % 4294967296 / 4194304 < Numerics.csz (h % 131072 / 2) ∧ Numerics.clv (h % 131072 / 2) = s ∧ Numerics.mask (Numerics.ci (h % 131072) % 4294967296 + 2 * (h % 4294967296 / 4194304)) = w then h else 1) = … -/ expand_all
theorem _root_.Numerics.find.u (s : ℕ) (w : ℕ) : Numerics.find s w = (
    (word (if (((2 : ℕ) < (s % (16 : ℕ))) ∧ ((w % (65536 : ℕ)) = (0 : ℕ))) then (0 : ℕ) else (Numerics.check s w (Numerics.guess s w))))) := by
  rewrite [Numerics.find.eq_def]; /-> ⊢ (have w_280 := if 2 < s % 16 ∧ w % 65536 = 0 then 0 else …; w_280 % 131072 + w_280 % 4294967296 / 4194304 * 4194304 + Numerics.ci (w_280 % 131072) / 4398046511104 * 4398046511104) = word (if 2 < s % 16 ∧ w % 65536 = 0 then 0 else Numerics.check s w (Numerics.guess s w)) -/ expand_all
theorem _root_.Numerics.root.u (a : ℕ) : Numerics.root a = (
    (Numerics.find ((16 : ℕ) * a) (0 : ℕ))) := by
  rewrite [Numerics.root.eq_def]; /-> ⊢ Numerics.find (16 * a) 0 = Numerics.find (16 * a) 0 -/ expand_all
theorem _root_.Numerics.grow.u (s : ℕ) (w : ℕ) (r : ℕ) : Numerics.grow s w r = (
    (Numerics.find ((((s / (16 : ℕ)) * (16 : ℕ)) + ((2 : ℕ) * (rows s))) + (1 : ℕ)) (Numerics.fl (Numerics.bor w (r * (Numerics.pw ((8 : ℕ) * (rows s))))) (r * (Numerics.pw ((8 : ℕ) * (rows s))))))) := by
  rewrite [Numerics.grow.eq_def]; /-> ⊢ Numerics.find (s / 16 * 16 + 2 * ((s % 16 + 1) / 2) + 1) (Numerics.fl (Numerics.bor w (r * Numerics.pw (8 * ((s % 16 + 1) / 2)))) (r * Numerics.pw (8 * ((s % 16 + 1) / 2)))) = … -/ expand_all
theorem _root_.Numerics.gap.u (a : ℕ) (p : ℕ) (q : ℕ) : Numerics.gap a p q = (
    let m : ℕ := ((Numerics.pw a) - (1 : ℕ))
    let free (w : ℕ) : ℕ :=
      let z : ℕ := (m - (Numerics.and8 ((m * (256 : ℕ)) + (Numerics.dil w))))
      (Numerics.or8 (((Numerics.and8 ((m * (256 : ℕ)) + (Numerics.dil z))) * (256 : ℕ)) + (Numerics.or8 ((((1 : ℕ) - (w % (2 : ℕ))) * (256 : ℕ)) + (((1 : ℕ) - (bit w (a - (1 : ℕ)))) * (Numerics.pw (a - (1 : ℕ))))))))
    (if ((p > m) ∨ (q > m) ∨ (((free q) + q) < m)) then (1 : ℕ) else (0 : ℕ))) := by
  rewrite [Numerics.gap.eq_def]; /-> ⊢ (have m_288 := Numerics.pw a - 1; have z_289 := m_288 - Numerics.and8 (m_288 * 256 + Numerics.dil q); have i_290 := a - 1; if p > m_288 ∨ q > m_288 ∨ Numerics.or8 (Numerics.and8 (m_288 * 256 + Numerics.dil z_289) * 256 + Numerics.or8 ((1 - q % 2) * 256 + (1 - q / Numerics.pw i_290 % 2) * Numerics.pw (a - 1))) + q < m_288 then 1 else 0) = … -/ expand_all
theorem _root_.Numerics.skip.u (z : ℕ) : Numerics.skip z = (
    (Numerics.gap (z / (256 : ℕ)) (0 : ℕ) (z % (256 : ℕ)))) := by
  rewrite [Numerics.skip.eq_def]; /-> ⊢ Numerics.gap (z / 256) 0 (z % 256) = Numerics.gap (z / 256) 0 (z % 256) -/ expand_all
theorem _root_.Numerics.xt.u (z : ℕ) : Numerics.xt z = (
    (if (z < (512 : ℕ)) then (word (z / (256 : ℕ))) else (if ((Numerics.skip ((((Numerics.lv (z / (512 : ℕ))) / (16 : ℕ)) * (256 : ℕ)) + (z % (256 : ℕ)))) = (1 : ℕ)) then (word (1 : ℕ)) else (Numerics.grow (Numerics.lv ((z / (256 : ℕ)) / (2 : ℕ))) (Numerics.mask (z / (256 : ℕ))) (z % (256 : ℕ)))))) := by
  rewrite [Numerics.xt.eq_def]; expand_all
theorem _root_.Numerics.even.u (i : ℕ) : Numerics.even i = (
    (if (i < (2 : ℕ)) then (word i) else (Numerics.find ((Numerics.lv (i / (2 : ℕ))) + ((Numerics.lv (i / (2 : ℕ))) % (2 : ℕ))) (Numerics.mask i)))) := by
  rewrite [Numerics.even.eq_def]; /-> ⊢ (if i < 2 then i % 131072 + i % 4294967296 / 4194304 * 4194304 + Numerics.ci (i % 131072) / 4398046511104 * 4398046511104 else …) = if i < 2 then word i else Numerics.find (Numerics.lv (i / 2) + Numerics.lv (i / 2) % 2) (Numerics.mask i) -/ expand_all
theorem _root_.Numerics.push.u (t : ℕ) (r : ℕ) : Numerics.push t r = (
    (Numerics.xt (((idn t) * (256 : ℕ)) + (r % (256 : ℕ))))) := by
  rewrite [Numerics.push.eq_def]; expand_all
theorem _root_.Numerics.stack.u (k : ℕ) (a : ℕ) (w : ℕ) : Numerics.stack k a w = (
    (if (k = (0 : ℕ)) then (Numerics.root a) else (Numerics.push (Numerics.stack (k - (1 : ℕ)) a w) (w / (Numerics.pw ((8 : ℕ) * (k - (1 : ℕ)))))))) := by
  rewrite [Numerics.stack.eq_def]; expand_all
theorem _root_.Numerics.build.u (s : ℕ) (w : ℕ) : Numerics.build s w = (
    (finish s (Numerics.stack (rows s) (s / (16 : ℕ)) w))) := by
  rewrite [Numerics.build.eq_def]; expand_all
theorem _root_.Numerics.flags.u (w : ℕ) (o : ℕ) : Numerics.flags w o = (
    (enc (5 : ℕ) (fun i => (Numerics.band w (Numerics.ds (o + i)))))) := by
  rewrite [Numerics.flags.eq_def]; /-> ⊢ ∑ i_328 ∈ Finset.range 5, min (Numerics.band w (Numerics.ds (o + i_328))) 1 * Numerics.pw i_328 = … -/ expand_all
theorem _root_.Numerics.mv.u (z : ℕ) : Numerics.mv z = (
    let w : ℕ := (Numerics.mask (z / (104 : ℕ)))
    let o : ℕ := ((Numerics.uns (((Numerics.lv ((z / (104 : ℕ)) / (2 : ℕ))) * (104 : ℕ)) + (z % (104 : ℕ)))) * (16 : ℕ))
    ((if (z < (208 : ℕ)) then (word (z / (104 : ℕ))) else (Numerics.build (Numerics.ds (o + (11 : ℕ))) ((Numerics.band w (Numerics.ds (o + (10 : ℕ)))) / (Numerics.ds (o + (12 : ℕ)))))) + (if ((Numerics.ds (o + (13 : ℕ))) = (0 : ℕ)) then (0 : ℕ) else ((((Numerics.flags w (o + (5 : ℕ))) % (32 : ℕ)) * (131072 : ℕ)) + (((Numerics.flags w o) % (32 : ℕ)) * (4294967296 : ℕ)))))) := by
  rewrite [Numerics.mv.eq_def]; expand_all
theorem _root_.Numerics.lk.u (z : ℕ) : Numerics.lk z = (
    (enc (8 : ℕ) (fun x => ((Numerics.and8 (((Numerics.ct (((z % (131072 : ℕ)) * (16 : ℕ)) + x)) * (256 : ℕ)) + (Numerics.dil (z / (131072 : ℕ))))) + (bit (z / (131072 : ℕ)) x))))) := by
  rewrite [Numerics.lk.eq_def]; expand_all
theorem _root_.Numerics.clo.u (n : ℕ) (c : ℕ) (d : ℕ) (k : ℕ) : Numerics.clo n c d k = (
    let j : ℕ := (Numerics.or8 (((Numerics.lk ((k * (131072 : ℕ)) + c)) * (256 : ℕ)) + (Numerics.lk ((k * (131072 : ℕ)) + d))))
    (if (n = (0 : ℕ)) then k else (if (j ≤ k) then k else (Numerics.clo (n - (1 : ℕ)) c d j)))) := by
  rewrite [Numerics.clo.eq_def]; expand_all
theorem _root_.Numerics.meet.u (m : ℕ) (c : ℕ) (d : ℕ) (k : ℕ) (l : ℕ) : Numerics.meet m c d k l = (
    (if (m = (0 : ℕ)) then (0 : ℕ) else (Numerics.and8 ((m * (256 : ℕ)) + (Numerics.clo (72057594037927936 : ℕ) c d (Numerics.or8 ((k * (256 : ℕ)) + l))))))) := by
  rewrite [Numerics.meet.eq_def]; expand_all
theorem _root_.Numerics.verdict.u (c : ℕ) (d : ℕ) : Numerics.verdict c d = (
    (Numerics.meet (Numerics.meet (Numerics.meet (Numerics.meet (255 : ℕ) c d (Numerics.ct ((c * (16 : ℕ)) + (8 : ℕ))) (Numerics.ct ((d * (16 : ℕ)) + (12 : ℕ)))) c d (Numerics.ct ((c * (16 : ℕ)) + (12 : ℕ))) (Numerics.ct ((d * (16 : ℕ)) + (8 : ℕ)))) c d (Numerics.ct ((c * (16 : ℕ)) + (9 : ℕ))) (Numerics.ct ((d * (16 : ℕ)) + (9 : ℕ)))) c d (Numerics.ct ((c * (16 : ℕ)) + (10 : ℕ))) (Numerics.ct ((d * (16 : ℕ)) + (10 : ℕ))))) := by
  rewrite [Numerics.verdict.eq_def]; expand_all
theorem _root_.Numerics.bkey.u (j : ℕ) : Numerics.bkey j = (
    (Numerics.arr ((Numerics.par (8 : ℕ)) + j))) := by
  rewrite [Numerics.bkey.eq_def]; /-> ⊢ Numerics.arr (Numerics.par 8 + j) = Numerics.arr (Numerics.par 8 + j) -/ expand_all
theorem _root_.Numerics.blk1.u (i : ℕ) : Numerics.blk1 i = (
    (Numerics.seek (40 : ℕ) (Numerics.par (9 : ℕ)) ((Numerics.par (9 : ℕ)) + (Numerics.par (4 : ℕ))) (i * (32 : ℕ)))) := by
  rewrite [Numerics.blk1.eq_def]; /-> ⊢ … = Numerics.seek 40 (Numerics.par 9) (Numerics.par 9 + Numerics.par 4) (i * 32) -/ expand_all
theorem _root_.Numerics.blk0.u (s : ℕ) (i : ℕ) : Numerics.blk0 s i = (
    let x : ℕ := ((i + (1073741824 : ℕ)) - (Numerics.soff s))
    let j : ℕ := ((Numerics.seek (40 : ℕ) (Numerics.blk1 (x / (32 : ℕ))) ((Numerics.blk1 ((x / (32 : ℕ)) + (1 : ℕ))) + (1 : ℕ)) x) - (Numerics.par (9 : ℕ)))
    (if ((Numerics.clv ((Numerics.bkey j) / (131072 : ℕ))) = s) then j else (0 : ℕ))) := by
  rewrite [Numerics.blk0.eq_def]; /-> ⊢ (have x_461 := i + 1073741824 - Numerics.soff s; have j_462 := Numerics.seek 40 (Numerics.blk1 (x_461 / 32)) (Numerics.blk1 (x_461 / 32 + 1) + 1) x_461 - Numerics.par 9; if Numerics.clv (Numerics.bkey j_462 / 131072) = s then j_462 else 0) = … -/ expand_all
theorem _root_.Numerics.blk.u (z : ℕ) : Numerics.blk z = (
    (if ((Numerics.shp (z / (256 : ℕ))) = (0 : ℕ)) then (0 : ℕ) else (Numerics.blk0 (Numerics.shp (z / (256 : ℕ))) (z % (16777216 : ℕ))))) := by
  rewrite [Numerics.blk.eq_def]; /-> ⊢ (if Numerics.shp (z / 256) = 0 then 0 else …) = if Numerics.shp (z / 256) = 0 then 0 else Numerics.blk0 (Numerics.shp (z / 256)) (z % 16777216) -/ expand_all
theorem _root_.Numerics.chunks.u (k : ℕ) : Numerics.chunks k = (
    (((((Numerics.csz (k / (131072 : ℕ))) * (Numerics.csz ((k % (131072 : ℕ)) / (2 : ℕ)))) * ((1 : ℕ) + (skew k))) + (63 : ℕ)) / (64 : ℕ))) := by
  rewrite [Numerics.chunks.eq_def]; /-> ⊢ (… * (1 + if k / 131072 = k % 131072 / 2 then 1 else 0) + 63) / 64 = (Numerics.csz (k / 131072) * Numerics.csz (k % 131072 / 2) * (1 + skew k) + 63) / 64 -/ expand_all
theorem _root_.Numerics.pair0.u (c : ℕ) (d : ℕ) (j : ℕ) (m : ℕ) : Numerics.pair0 c d j m = (
    let n : ℕ := (Numerics.csz (((Numerics.bkey j) % (131072 : ℕ)) / (2 : ℕ)))
    let o : ℕ := ((1 : ℕ) + ((skew (Numerics.bkey j)) * n))
    (((if ((d / (2 : ℕ)) ≤ (c / (2 : ℕ))) then (n + (o * (2097152 : ℕ))) else (o + (n * (2097152 : ℕ)))) + ((if (m = (Numerics.or8 (((Numerics.crow c) * (256 : ℕ)) + (Numerics.crow d)))) then (256 : ℕ) else m) * (2048 : ℕ))) + ((Numerics.base j) * (274877906944 : ℕ)))) := by
  rewrite [Numerics.pair0.eq_def]; expand_all
theorem _root_.Numerics.block.u (c : ℕ) (d : ℕ) (m : ℕ) : Numerics.block c d m = (
    let k : ℕ := ((((max (c / (2 : ℕ)) (d / (2 : ℕ))) * (131072 : ℕ)) + ((min (c / (2 : ℕ)) (d / (2 : ℕ))) * (2 : ℕ))) + ((c + d) % (2 : ℕ)))
    let j : ℕ := ((Numerics.seek (40 : ℕ) (Numerics.bfirst (k / (131072 : ℕ))) (Numerics.bfirst ((k / (131072 : ℕ)) + (1 : ℕ))) k) - (Numerics.par (8 : ℕ)))
    (if ((j < (Numerics.par (4 : ℕ))) ∧ ((Numerics.bkey j) = k) ∧ ((Numerics.base j) ≠ (0 : ℕ))) then (Numerics.pair0 c d j m) else (9223372036855298048 : ℕ))) := by
  rewrite [Numerics.block.eq_def]; expand_all
theorem _root_.Numerics.pair1.u (c : ℕ) (d : ℕ) : Numerics.pair1 c d = (
    let go (m : ℕ) : ℕ :=
      (if (m = (0 : ℕ)) then (0 : ℕ) else (Numerics.block c d m))
    (if ((((Numerics.clv (c / (2 : ℕ))) % (2 : ℕ)) = (1 : ℕ)) ∧ ((Numerics.crow c) ≠ (Numerics.crow d))) then (9223372036855298048 : ℕ) else (go (Numerics.verdict c d)))) := by
  rewrite [Numerics.pair1.eq_def]; expand_all
theorem _root_.Numerics.pair.u (i : ℕ) : Numerics.pair i = (
    (if ((i % (128 : ℕ)) = (1 : ℕ)) then (9223372036855298048 : ℕ) else (if ((i < (131072 : ℕ)) ∨ ((i % (128 : ℕ)) = (0 : ℕ))) then (0 : ℕ) else (if (i < (262144 : ℕ)) then (9223372036855298048 : ℕ) else (Numerics.pair1 (Numerics.prow (i / (128 : ℕ))) (i - ((Numerics.cpo (Numerics.prow (i / (128 : ℕ)))) * (128 : ℕ)))))))) := by
  rewrite [Numerics.pair.eq_def]; expand_all
theorem _root_.Numerics.stem.u (i : ℕ) : Numerics.stem i = (
    (Numerics.stack ((rows (Numerics.lv (i / (2 : ℕ)))) - (1 : ℕ)) ((Numerics.lv (i / (2 : ℕ))) / (16 : ℕ)) (Numerics.mask i))) := by
  rewrite [Numerics.stem.eq_def]; /-> ⊢ (have s_556 := Numerics.lv (i / 2); Numerics.stack ((s_556 % 16 + 1) / 2 - 1) (Numerics.lv (i / 2) / 16) (Numerics.mask i)) = … -/ expand_all
theorem _root_.Numerics.trim.u (s : ℕ) (t : ℕ) (m : ℕ) : Numerics.trim s t m = (
    (if ((idn t) < (2 : ℕ)) then (word t) else (finish s (Numerics.push (Numerics.stem (idn t)) (Numerics.and8 ((m * (256 : ℕ)) + (Numerics.crow (t % (131072 : ℕ))))))))) := by
  rewrite [Numerics.trim.eq_def]; expand_all
theorem _root_.Numerics.corner.u (w : ℕ) : Numerics.corner w = (
    (enc (32 : ℕ) (fun k => (if ((k % (8 : ℕ)) < (4 : ℕ)) then (bit w ((k / (8 : ℕ)) + ((k % (8 : ℕ)) * (8 : ℕ)))) else (0 : ℕ))))) := by
  rewrite [Numerics.corner.eq_def]; expand_all
theorem _root_.Numerics.quad.u (i : ℕ) : Numerics.quad i = (
    let w : ℕ := (if ((133 : ℕ) < (Numerics.lv (i / (2 : ℕ)))) then (Numerics.corner (Numerics.mask i)) else (0 : ℕ))
    let j : ℕ := ((Numerics.seek (40 : ℕ) (Numerics.par (11 : ℕ)) ((Numerics.par (11 : ℕ)) + (2688 : ℕ)) w) - (Numerics.par (11 : ℕ)))
    (if ((j < (2688 : ℕ)) ∧ ((Numerics.arr ((Numerics.par (11 : ℕ)) + j)) = w)) then j else (0 : ℕ))) := by
  rewrite [Numerics.quad.eq_def]; /-> ⊢ (have w_617 := …; have j_618 := Numerics.seek 40 (Numerics.par 11) (Numerics.par 11 + 2688) w_617 - Numerics.par 11; if j_618 < 2688 ∧ Numerics.arr (Numerics.par 11 + j_618) = w_617 then j_618 else 0) = let w := if 133 < Numerics.lv (i / 2) then Numerics.corner (Numerics.mask i) else 0; … -/ expand_all
theorem _root_.Numerics.back.u (j : ℕ) : Numerics.back j = (
    (Numerics.mirror ((j / (2688 : ℕ)) + (6 : ℕ)) (Numerics.arr ((Numerics.par (11 : ℕ)) + (j % (2688 : ℕ)))))) := by
  rewrite [Numerics.back.eq_def]; /-> ⊢ … = Numerics.mirror (j / 2688 + 6) (Numerics.arr (Numerics.par 11 + j % 2688)) -/ expand_all
theorem _root_.Numerics.join.u (z : ℕ) : Numerics.join z = (
    (if ((((z / (2688 : ℕ)) % (2688 : ℕ)) = (0 : ℕ)) ∨ ((z % (2688 : ℕ)) = (0 : ℕ))) then (word (1 : ℕ)) else (Numerics.build (((16 : ℕ) * (((z / (2688 : ℕ)) / (2688 : ℕ)) + (6 : ℕ))) + (8 : ℕ)) (Numerics.bor (Numerics.arr ((Numerics.par (11 : ℕ)) + ((z / (2688 : ℕ)) % (2688 : ℕ)))) (Numerics.back ((((z / (2688 : ℕ)) / (2688 : ℕ)) * (2688 : ℕ)) + (z % (2688 : ℕ)))))))) := by
  rewrite [Numerics.join.eq_def]; /-> ⊢ (if z / 2688 % 2688 = 0 ∨ z % 2688 = 0 then 1 % 131072 + 1 % 4294967296 / 4194304 * 4194304 + Numerics.ci (1 % 131072) / 4398046511104 * 4398046511104 else …) = if z / 2688 % 2688 = 0 ∨ z % 2688 = 0 then word 1 else Numerics.build (16 * (z / 2688 / 2688 + 6) + 8) (Numerics.bor (Numerics.arr (Numerics.par 11 + z / 2688 % 2688)) (Numerics.back (z / 2688 / 2688 * 2688 + z % 2688))) -/ expand_all
theorem _root_.Numerics.twin.u (s : ℕ) (i : ℕ) (j : ℕ) (z : ℕ) : Numerics.twin s i j z = (
    (addr (turn s ((2 : ℕ) * i) (((2 : ℕ) * j) + (z % (2 : ℕ)))) (turn s (((2 : ℕ) * i) + (1 : ℕ)) (((2 : ℕ) * j) + (((1 : ℕ) + z) % (2 : ℕ)))))) := by
  rewrite [Numerics.twin.eq_def]; expand_all
theorem _root_.Numerics.cols.u (i : ℕ) : Numerics.cols i = (
    let w : ℕ := (Numerics.mask ((2 : ℕ) * i))
    (if ((Numerics.lv i) = (136 : ℕ)) then (∑ k ∈ Finset.range (8 : ℕ), ((bit w ((((k / (2 : ℕ)) * (8 : ℕ)) + (3 : ℕ)) + (k % (2 : ℕ)))) * (((Numerics.pw (((k % (2 : ℕ)) * (8 : ℕ)) + (k / (2 : ℕ)))) + (Numerics.pw (((23 : ℕ) + ((k % (2 : ℕ)) * (8 : ℕ))) - (k / (2 : ℕ))))) + (Numerics.pw (((47 : ℕ) - ((k % (2 : ℕ)) * (8 : ℕ))) - (k / (2 : ℕ))))))) else (0 : ℕ))) := by
  rewrite [Numerics.cols.eq_def]; expand_all
theorem _root_.Numerics.later.u (i : ℕ) (j : ℕ) (p : ℕ) (c : ℕ) : Numerics.later i j p c = (
    (if ((Numerics.heavy (((Numerics.cols i) % (65536 : ℕ)) + ((if (p = (0 : ℕ)) then ((Numerics.cols j) / (65536 : ℕ)) else ((Numerics.cols j) / (4294967296 : ℕ))) % (65536 : ℕ)))) < (Numerics.heavy c)) then (1 : ℕ) else (0 : ℕ))) := by
  rewrite [Numerics.later.eq_def]; expand_all
theorem _root_.Numerics.rate.u (w : ℕ) (y : ℕ) : Numerics.rate w y = (
    ((Numerics.rd (∑ k ∈ Finset.range (9 : ℕ), ((bit w ((((Numerics.ipos y) + (k % (3 : ℕ))) + ((8 : ℕ) * (k / (3 : ℕ)))) - (27 : ℕ))) * (Numerics.iw ((y * (9 : ℕ)) + k))))) % (128 : ℕ))) := by
  rewrite [Numerics.rate.eq_def]; expand_all
theorem _root_.Numerics.amp.u (n : ℕ) (y : ℕ) : Numerics.amp n y = (
    (if ((bit (Numerics.mask ((2 : ℕ) * n)) ((Numerics.ipos y) - (18 : ℕ))) = (0 : ℕ)) then (0 : ℕ) else (if ((((y / (256 : ℕ)) % (4 : ℕ)) < (2 : ℕ)) ∨ ((Numerics.knd y) = (0 : ℕ))) then (64 : ℕ) else (Numerics.rate (Numerics.mask ((2 : ℕ) * n)) y)))) := by
  rewrite [Numerics.amp.eq_def]; expand_all
theorem _root_.Numerics.code.u (z : ℕ) : Numerics.code z = (
    (((z / (512 : ℕ)) * (1024 : ℕ)) + ((Numerics.it z) % (1024 : ℕ)))) := by
  rewrite [Numerics.code.eq_def]; /-> ⊢ z / 512 * 1024 + Numerics.it z % 1024 = z / 512 * 1024 + Numerics.it z % 1024 -/ expand_all
theorem _root_.Numerics.want.u (k : ℕ) (y : ℕ) : Numerics.want k y = (
    (if (((Numerics.side y) ≤ (k % (2 : ℕ))) ∧ (if (k < (4 : ℕ)) then (((Numerics.sg (Numerics.knd y) ((y / (256 : ℕ)) % (4 : ℕ))) ≠ (0 : ℕ)) ∧ ((((y / (256 : ℕ)) % (4 : ℕ)) < (2 : ℕ)) ∨ ((Numerics.mx (Numerics.ca y) (Numerics.cb y) (Numerics.cu y) (Numerics.cv y)) = (0 : ℕ)))) else (((Numerics.knd y) = (3 : ℕ)) ∧ (((y / (256 : ℕ)) % (4 : ℕ)) = (2 : ℕ))))) then (1 : ℕ) else (0 : ℕ))) := by
  rewrite [Numerics.want.eq_def]; /-> ⊢ (if … then 1 else 0) = if Numerics.side y ≤ k % 2 ∧ if k < 4 then Numerics.sg (Numerics.knd y) (y / 256 % 4) ≠ 0 ∧ (y / 256 % 4 < 2 ∨ Numerics.mx (Numerics.ca y) (Numerics.cb y) (Numerics.cu y) (Numerics.cv y) = 0) else Numerics.knd y = 3 ∧ y / 256 % 4 = 2 then 1 else 0 -/ expand_all
theorem _root_.Numerics.count.u (l : ℕ) (y : ℕ) : Numerics.count l y = (
    (∑ j ∈ Finset.range ((Numerics.cn l) % (64 : ℕ)), (if ((Numerics.code ((l * (64 : ℕ)) + j)) = y) then (1 : ℕ) else (0 : ℕ)))) := by
  rewrite [Numerics.count.eq_def]; /-> ⊢ (∑ j_790 ∈ Finset.range (Numerics.cn l % 64), if Numerics.code (l * 64 + j_790) = y then 1 else 0) = … -/ expand_all
theorem _root_.Numerics.izl.u (z : ℕ) : Numerics.izl z = (
    let y : ℕ := (Numerics.code z)
    ((Numerics.slt (((y / (256 : ℕ)) * (256 : ℕ)) + ((Numerics.cu y) + ((12 : ℕ) * (((Numerics.cb y) + (3 : ℕ)) - (Numerics.cv y)))))) + ((256 : ℕ) * (Numerics.md y)))) := by
  rewrite [Numerics.izl.eq_def]; /-> ⊢ (have y_795 := Numerics.code z; Numerics.slt (y_795 / 256 * 256 + (Numerics.cu y_795 + 12 * (Numerics.cb y_795 + 3 - Numerics.cv y_795))) + 256 * Numerics.md y_795) = … -/ expand_all
theorem _root_.Numerics.izm.u (z : ℕ) : Numerics.izm z = (
    (enc (5 : ℕ) (fun i => (∑ j ∈ Finset.range ((Numerics.cb (Numerics.code z)) / (2 : ℕ)), (Numerics.zone (Numerics.cb (Numerics.code z)) (Numerics.cv (Numerics.code z)) i ((j + (rows (z / (512 : ℕ)))) + (2 : ℕ))))))) := by
  rewrite [Numerics.izm.eq_def]; /-> ⊢ ∑ i_797 ∈ Finset.range 5, min (∑ j_798 ∈ …, Numerics.zone (Numerics.cb (Numerics.code z)) (Numerics.cv (Numerics.code z)) i_797 (j_798 + (z / 512 % 16 + 1) / 2 + 2)) 1 * Numerics.pw i_797 = enc 5 fun i => ∑ j ∈ Finset.range (Numerics.cb (Numerics.code z) / 2), … -/ expand_all
theorem _root_.Numerics.keyw.u (n : ℕ) (z : ℕ) : Numerics.keyw n z = (
    let w : ℕ := (Numerics.mv ((n * (208 : ℕ)) + (Numerics.slt (Numerics.code z))))
    (((Numerics.izl z) + ((rank w) * (4194304 : ℕ))) + (if (((z / (64 : ℕ)) % (8 : ℕ)) < (4 : ℕ)) then ((((Numerics.crow (w % (131072 : ℕ))) % (256 : ℕ)) * (4294967296 : ℕ)) + ((if (((Numerics.izl z) / (256 : ℕ)) = (1 : ℕ)) then (idn w) else (w / (4398046511104 : ℕ))) * (4398046511104 : ℕ))) else ((((w / (4398046511104 : ℕ)) * (4398046511104 : ℕ)) + (((1 : ℕ) - ((Numerics.pst ((((w / (4294967296 : ℕ)) % (32 : ℕ)) * (256 : ℕ)) + (Numerics.izm z))) % (2 : ℕ))) * ((256 : ℕ) + (((w / (4294967296 : ℕ)) % (32 : ℕ)) * (4294967296 : ℕ))))) + (if (((z / (64 : ℕ)) % (8 : ℕ)) < (6 : ℕ)) then (0 : ℕ) else (((Numerics.code z) % (256 : ℕ)) * (1024 : ℕ))))))) := by
  rewrite [Numerics.keyw.eq_def]; expand_all
theorem _root_.Numerics.edg.u (y : ℕ) : Numerics.edg y = (
    (if ((Numerics.mx (Numerics.ca y) (Numerics.cb y) (Numerics.cu y) (Numerics.cv y)) ≠ (0 : ℕ)) then (2 : ℕ) else (if (((Numerics.cut (Numerics.ca y) (Numerics.cu y)) + (Numerics.cut (Numerics.cb y) (Numerics.cv y))) = (2 : ℕ)) then (1 : ℕ) else (0 : ℕ)))) := by
  rewrite [Numerics.edg.eq_def]; /-> ⊢ (if … then 2 else …) = if Numerics.mx (Numerics.ca y) (Numerics.cb y) (Numerics.cu y) (Numerics.cv y) ≠ 0 then 2 else if Numerics.cut (Numerics.ca y) (Numerics.cu y) + Numerics.cut (Numerics.cb y) (Numerics.cv y) = 2 then 1 else 0 -/ expand_all
theorem _root_.Numerics.coef.u (n : ℕ) (z : ℕ) : Numerics.coef n z = (
    let y : ℕ := (Numerics.code z)
    (if (((z / (64 : ℕ)) % (8 : ℕ)) < (4 : ℕ)) then ((if ((Numerics.edg y) = (2 : ℕ)) then (0 : ℕ) else ((Numerics.amp n y) * (if ((Numerics.sg (Numerics.knd y) ((y / (256 : ℕ)) % (4 : ℕ))) = (1 : ℕ)) then (1 : ℕ) else (1048576 : ℕ)))) + (if (((Numerics.edg y) ≠ (0 : ℕ)) ∧ (((y / (256 : ℕ)) % (4 : ℕ)) < (2 : ℕ))) then (Numerics.extra (Numerics.mask ((2 : ℕ) * n)) (Numerics.ca y) (Numerics.cb y) (Numerics.cu y) (Numerics.cv y) ((y / (256 : ℕ)) % (4 : ℕ))) else (0 : ℕ))) else (if ((Numerics.pst (((((Numerics.mv ((n * (208 : ℕ)) + (Numerics.slt y))) / (4294967296 : ℕ)) % (32 : ℕ)) * (256 : ℕ)) + (Numerics.izm z))) < (4 : ℕ)) then (0 : ℕ) else ((Numerics.amp n y) + (1048576 : ℕ))))) := by
  rewrite [Numerics.coef.eq_def]; expand_all
theorem _root_.Numerics.dest.u (n : ℕ) (z : ℕ) : Numerics.dest n z = (
    (idn (Numerics.mv ((n * (208 : ℕ)) + (Numerics.slt (Numerics.code z)))))) := by
  rewrite [Numerics.dest.eq_def]; expand_all
theorem _root_.Numerics.isl.u (z : ℕ) : Numerics.isl z = (
    (Numerics.slt (Numerics.code z))) := by
  rewrite [Numerics.isl.eq_def]; /-> ⊢ Numerics.slt (Numerics.code z) = Numerics.slt (Numerics.code z) -/ expand_all
theorem _root_.Numerics.grp.u (n : ℕ) (l : ℕ) (j : ℕ) : Numerics.grp n l j = (
    let t : ℕ := (tag n ((l * (64 : ℕ)) + j))
    let x : ℕ := (Numerics.izl ((l * (64 : ℕ)) + j))
    let d : ℕ := (Numerics.dest n ((l * (64 : ℕ)) + j))
    let w : ℕ := (Numerics.keyw n ((l * (64 : ℕ)) + j))
    let go (i : ℕ) : ℕ :=
      (if (((Numerics.izl ((l * (64 : ℕ)) + i)) = x) ∧ ((Numerics.dest n ((l * (64 : ℕ)) + i)) = d) ∧ ((Numerics.keyw n ((l * (64 : ℕ)) + i)) = w)) then (if (i < j) then ((min (Numerics.coef n ((l * (64 : ℕ)) + i)) (1 : ℕ)) * (1099511627776 : ℕ)) else (Numerics.coef n ((l * (64 : ℕ)) + i))) else (0 : ℕ))
    (∑ i ∈ Finset.range ((Numerics.cn l) % (64 : ℕ)), (if ((tag n ((l * (64 : ℕ)) + i)) = t) then (go i) else (0 : ℕ)))) := by
  rewrite [Numerics.grp.eq_def]; expand_all
theorem _root_.Numerics.pack.u (n : ℕ) (z : ℕ) (p : ℕ) (q : ℕ) : Numerics.pack n z p q = (
    (if ((Numerics.dest n z) = (1 : ℕ)) then ((MAX + 1) : ℕ) else (if (((z / (64 : ℕ)) % (8 : ℕ)) < (4 : ℕ)) then (if ((p = q) ∨ ((Numerics.dest n z) = (0 : ℕ))) then (0 : ℕ) else (if ((q < (p + (512 : ℕ))) ∧ (p < (q + (512 : ℕ)))) then ((Numerics.keyw n z) + ((((512 : ℕ) + p) - q) * (1024 : ℕ))) else ((MAX + 1) : ℕ))) else (if ((p < (4096 : ℕ)) ∧ (q < (32 : ℕ))) then (((Numerics.keyw n z) + ((if (((z / (64 : ℕ)) % (8 : ℕ)) < (6 : ℕ)) then p else (0 : ℕ)) * (1024 : ℕ))) + (q * (137438953472 : ℕ))) else ((MAX + 1) : ℕ))))) := by
  rewrite [Numerics.pack.eq_def]; expand_all
theorem _root_.Numerics.lead.u (n : ℕ) (z : ℕ) (g : ℕ) : Numerics.lead n z g = (
    (if (g < (1099511627776 : ℕ)) then (Numerics.pack n z (g % (1048576 : ℕ)) (g / (1048576 : ℕ))) else (0 : ℕ))) := by
  rewrite [Numerics.lead.eq_def]; /-> ⊢ (if g < 1099511627776 then … else 0) = if g < 1099511627776 then Numerics.pack n z (g % 1048576) (g / 1048576) else 0 -/ expand_all
theorem _root_.Numerics.item.u (n : ℕ) (l : ℕ) (j : ℕ) : Numerics.item n l j = (
    (if ((Numerics.coef n ((l * (64 : ℕ)) + j)) = (0 : ℕ)) then (0 : ℕ) else (Numerics.lead n ((l * (64 : ℕ)) + j) (Numerics.grp n l j)))) := by
  rewrite [Numerics.item.eq_def]; /-> ⊢ (if Numerics.coef n (l * 64 + j) = 0 then 0 else …) = if Numerics.coef n (l * 64 + j) = 0 then 0 else Numerics.lead n (l * 64 + j) (Numerics.grp n l j) -/ expand_all
theorem _root_.Numerics.lof.u (l : ℕ) : Numerics.lof l = (
    (((Numerics.lv (l / (8 : ℕ))) * (8 : ℕ)) + (l % (8 : ℕ)))) := by
  rewrite [Numerics.lof.eq_def]; /-> ⊢ Numerics.lv (l / 8) * 8 + l % 8 = Numerics.lv (l / 8) * 8 + l % 8 -/ expand_all
theorem _root_.Numerics.msk.u (l : ℕ) : Numerics.msk l = (
    (enc ((Numerics.cn (Numerics.lof l)) % (64 : ℕ)) (fun j => (Numerics.item (l / (8 : ℕ)) (Numerics.lof l) j)))) := by
  rewrite [Numerics.msk.eq_def]; /-> ⊢ (have n_924 := Numerics.cn (Numerics.lof l) % 64; ∑ i_925 ∈ Finset.range n_924, min (Numerics.item (l / 8) (Numerics.lof l) i_925) 1 * Numerics.pw i_925) = … -/ expand_all
theorem _root_.Numerics.leng.u (l : ℕ) : Numerics.leng l = (
    (Numerics.pop ((Numerics.cn (Numerics.lof l)) % (64 : ℕ)) (Numerics.msk l))) := by
  rewrite [Numerics.leng.eq_def]; /-> ⊢ … = Numerics.pop (Numerics.cn (Numerics.lof l) % 64) (Numerics.msk l) -/ expand_all
theorem _root_.Numerics.seek2.u (n : ℕ) (l : ℕ) (h : ℕ) (x : ℕ) : Numerics.seek2 n l h x = (
    (if (n = (0 : ℕ)) then l else (if ((h - l) < (2 : ℕ)) then l else (if ((Numerics.off ((l + h) / (2 : ℕ))) ≤ x) then (Numerics.seek2 (n - (1 : ℕ)) ((l + h) / (2 : ℕ)) h x) else (Numerics.seek2 (n - (1 : ℕ)) l ((l + h) / (2 : ℕ)) x))))) := by
  rewrite [Numerics.seek2.eq_def]; expand_all
theorem _root_.Numerics.near.u (i : ℕ) : Numerics.near i = (
    (Numerics.seek2 (40 : ℕ) (0 : ℕ) ((8 : ℕ) * (Numerics.par (0 : ℕ))) (i * (64 : ℕ)))) := by
  rewrite [Numerics.near.eq_def]; /-> ⊢ Numerics.seek2 40 0 (8 * Numerics.par 0) (i * 64) = Numerics.seek2 40 0 (8 * Numerics.par 0) (i * 64) -/ expand_all
theorem _root_.Numerics.own.u (i : ℕ) : Numerics.own i = (
    (Numerics.seek2 (40 : ℕ) (Numerics.near (i / (64 : ℕ))) ((Numerics.near ((i / (64 : ℕ)) + (1 : ℕ))) + (1 : ℕ)) i)) := by
  rewrite [Numerics.own.eq_def]; /-> ⊢ … = Numerics.seek2 40 (Numerics.near (i / 64)) (Numerics.near (i / 64 + 1) + 1) i -/ expand_all
theorem _root_.Numerics.lst.u (i : ℕ) : Numerics.lst i = (
    let l : ℕ := (Numerics.own i)
    (Numerics.item (l / (8 : ℕ)) (Numerics.lof l) (Numerics.sel ((Numerics.cn (Numerics.lof l)) % (64 : ℕ)) (Numerics.msk l) (i - (Numerics.off l))))) := by
  rewrite [Numerics.lst.eq_def]; /-> ⊢ (have l_949 := Numerics.own i; Numerics.item (l_949 / 8) (Numerics.lof l_949) (Numerics.sel (Numerics.cn (Numerics.lof l_949) % 64) (Numerics.msk l_949) (i - Numerics.off l_949))) = … -/ expand_all
theorem _root_.Numerics.hk.u (i : ℕ) : Numerics.hk i = (
    (walk (i / (2 : ℕ)) ((2 : ℕ) + (i % (2 : ℕ))) (fun w => (((w / (1024 : ℕ)) % (1024 : ℕ)) + (512 : ℕ))))) := by
  rewrite [Numerics.hk.eq_def]; expand_all
theorem _root_.Numerics.area.u (s : ℕ) (w : ℕ) : Numerics.area s w = (
    (∑ j ∈ Finset.range (rows s), (Numerics.xq ((((w / (Numerics.pw ((8 : ℕ) * (j - (1 : ℕ))))) % (256 : ℕ)) * (256 : ℕ)) + ((w / (Numerics.pw ((8 : ℕ) * j))) % (256 : ℕ)))))) := by
  rewrite [Numerics.area.eq_def]; /-> ⊢ ∑ j_992 ∈ Finset.range ((s % 16 + 1) / 2), Numerics.xq (w / Numerics.pw (8 * (j_992 - 1)) % 256 * 256 + w / Numerics.pw (8 * j_992) % 256) = … -/ expand_all
theorem _root_.Numerics.hd.u (i : ℕ) : Numerics.hd i = (
    let y : ℕ := (((Numerics.lv (i / (2 : ℕ))) * (1024 : ℕ)) + (512 : ℕ))
    ((Numerics.area (Numerics.lv (i / (2 : ℕ))) (Numerics.mask ((i / (2 : ℕ)) * (2 : ℕ)))) + ((256 : ℕ) * (∑ j ∈ Finset.range (216 : ℕ), (if ((((Numerics.knd (y + j)) % (3 : ℕ)) ≠ (1 : ℕ)) ∧ ((Numerics.side (y + j)) ≤ (i % (2 : ℕ)))) then ((Numerics.hw (Numerics.knd (y + j))) * (Numerics.amp (i / (2 : ℕ)) (y + j))) else (0 : ℕ)))))) := by
  rewrite [Numerics.hd.eq_def]; expand_all
theorem _root_.Numerics.key.u (s : ℕ) : Numerics.key s = (
    (if ((Numerics.fam ((s / (16 : ℕ)) + (1 : ℕ)) ((s % (16 : ℕ)) + (1 : ℕ))) = (1 : ℕ)) then (0 : ℕ) else ((((min (s / (16 : ℕ)) (s % (16 : ℕ))) * (16 : ℕ)) + (max (s / (16 : ℕ)) (s % (16 : ℕ)))) * (64 : ℕ)))) := by
  rewrite [Numerics.key.eq_def]; /-> ⊢ (if … then 0 else …) = if Numerics.fam (s / 16 + 1) (s % 16 + 1) = 1 then 0 else (min (s / 16) (s % 16) * 16 + max (s / 16) (s % 16)) * 64 -/ expand_all
theorem _root_.Numerics.btw.u (z : ℕ) : Numerics.btw z = (
    (∑ k ∈ Finset.range ((z / (64 : ℕ)) % (64 : ℕ)), (if ((z % (64 : ℕ)) < k) then (Numerics.cap (((z / (4096 : ℕ)) * (64 : ℕ)) + k)) else (0 : ℕ)))) := by
  rewrite [Numerics.btw.eq_def]; /-> ⊢ (∑ k_1039 ∈ Finset.range (z / 64 % 64), if z % 64 < k_1039 then Numerics.cap (z / 4096 * 64 + k_1039) else 0) = … -/ expand_all
theorem _root_.Numerics.rung.u (s : ℕ) (t : ℕ) (z : ℕ) : Numerics.rung s t z = (
    let go (x : ℕ) (y : ℕ) : ℕ :=
      (if ((((cell x y) / (2048 : ℕ)) % (1024 : ℕ)) = (256 : ℕ)) then (((heads s x y) % (256 : ℕ)) / (4 : ℕ)) else ((MAX + 1) : ℕ))
    let m : ℕ := (((cell t z) / (2048 : ℕ)) % (1024 : ℕ))
    (if (m = (0 : ℕ)) then (0 : ℕ) else (go (nrm s t m) (nrm s z m)))) := by
  rewrite [Numerics.rung.eq_def]; expand_all
theorem _root_.Numerics.slack.u (s : ℕ) (t : ℕ) (z : ℕ) (l : ℕ) (u : ℕ) (v : ℕ) : Numerics.slack s t z l u v = (
    let r : ℕ := (Numerics.rung s (Numerics.mv (((idn t) * (104 : ℕ)) + (Numerics.slt ((s * (1024 : ℕ)) + (u + ((12 : ℕ) * v)))))) (Numerics.mv (((idn z) * (104 : ℕ)) + (Numerics.slt ((s * (1024 : ℕ)) + (u + ((12 : ℕ) * (((s % (16 : ℕ)) + (3 : ℕ)) - v))))))))
    (if (r ≤ (MAX : ℕ)) then (Numerics.btw ((l * (64 : ℕ)) + r)) else ((MAX + 1) : ℕ))) := by
  rewrite [Numerics.slack.eq_def]; expand_all
theorem _root_.Numerics.slacks.u (s : ℕ) (t : ℕ) (z : ℕ) (l : ℕ) (y : ℕ) : Numerics.slacks s t z l y = (
    let w : ℕ := (line s t z y)
    (∑ x ∈ Finset.range (s / (16 : ℕ)), (if ((bit w x) = (0 : ℕ)) then (0 : ℕ) else (Numerics.slack s t z l (x + (2 : ℕ)) (y + (2 : ℕ)))))) := by
  rewrite [Numerics.slacks.eq_def]; expand_all
theorem _root_.Numerics.spare.u (y : ℕ) (s : ℕ) (t : ℕ) (z : ℕ) (l : ℕ) (n : ℕ) : Numerics.spare y s t z l n = (
    let d : ℕ := (if (y = (0 : ℕ)) then (0 : ℕ) else (Numerics.slacks s t z l (y - (1 : ℕ))))
    (if (y = (0 : ℕ)) then (0 : ℕ) else (if (d > (MAX : ℕ)) then ((MAX + 1) : ℕ) else (if (n ≤ d) then n else (d + (Numerics.spare (y - (1 : ℕ)) s t z l (n - d))))))) := by
  rewrite [Numerics.spare.eq_def]; /-> ⊢ (have d_1157 := …; if y = 0 then 0 else if d_1157 > 18446744073709551615 then 18446744073709551615 + 1 else if n ≤ d_1157 then n else d_1157 + Numerics.spare (y - 1) s t z l (n - d_1157)) = let d := if y = 0 then 0 else Numerics.slacks s t z l (y - 1); … -/ expand_all
theorem _root_.Numerics.fini.u (s : ℕ) (t : ℕ) (z : ℕ) (l : ℕ) (h : ℕ) (v : ℕ) (x : ℕ) : Numerics.fini s t z l h v x = (
    let g : ℕ := (worst h x)
    let e : ℕ := (mag l h x g)
    let u : ℕ := (((Numerics.un ((l * (128 : ℕ)) + e)) % (4294967296 : ℕ)) + (1 : ℕ))
    let c : ℕ := (Numerics.cap l)
    let m : ℕ := (lack c h x g e)
    let n : ℕ := (if (m = (0 : ℕ)) then (0 : ℕ) else (Numerics.spare (s % (16 : ℕ)) s t z l m))
    let p : ℕ := ((room (boost c h n) h x g e) + ((400 : ℕ) * (u * (hr h))))
    let q : ℕ := (g + ((h / (1099511627776 : ℕ)) * (1048576 : ℕ)))
    let k : ℕ := ((p - q) / (u * (hr h)))
    let w : ℕ := (v + ((k * u) * (65536 : ℕ)))
    (if ((x ≤ (MAX : ℕ)) ∧ (q ≤ p) ∧ (k < (512 : ℕ)) ∧ ((((400 : ℕ) * u) * (65536 : ℕ)) ≤ w) ∧ (n ≤ (MAX : ℕ))) then ((((w - (((400 : ℕ) * u) * (65536 : ℕ))) * (65536 : ℕ)) + (e * (512 : ℕ))) + k) else ((MAX + 1) : ℕ))) := by
  rewrite [Numerics.fini.eq_def]; expand_all
theorem _root_.Numerics.coarse.u (d : Draw) (x : ℕ) (y : ℕ) : Numerics.coarse d x y = (
    (digit (randint d (((2 : ℕ) * ((y * (4398046511104 : ℕ)) + (x / (3 : ℕ)))) + (2 : ℕ)) (9223372036854775808 : ℕ)) x)) := by
  rewrite [Numerics.coarse.eq_def]; /-> ⊢ (have w_1207 := randint d … 9223372036854775808; have z_1208 := if x % 3 = 1 then w_1207 / 2097152 else w_1207; (if x % 3 = 2 then w_1207 / 4398046511104 else z_1208) % 2097152) = digit (randint d (2 * (y * 4398046511104 + x / 3) + 2) 9223372036854775808) x -/ expand_all
theorem _root_.Numerics.fine.u (d : Draw) (x : ℕ) (y : ℕ) (x1 : ℕ) (y1 : ℕ) : Numerics.fine d x y x1 y1 = (
    (if (((x ≠ x1) ∨ (y ≠ y1)) ∧ ((uniform d (((2 : ℕ) * ((y * (13194139533312 : ℕ)) + x)) + (1 : ℕ))) < (uniform d (((2 : ℕ) * ((y1 * (13194139533312 : ℕ)) + x1)) + (1 : ℕ))))) then (1 : ℕ) else (0 : ℕ))) := by
  rewrite [Numerics.fine.eq_def]; /-> ⊢ (if … then 1 else 0) = if (x ≠ x1 ∨ y ≠ y1) ∧ uniform d (2 * (y * 13194139533312 + x) + 1) < uniform d (2 * (y1 * 13194139533312 + x1) + 1) then 1 else 0 -/ expand_all
theorem _root_.Numerics.placed0.u (d : Draw) (n : ℕ) (x : ℕ) (y : ℕ) : Numerics.placed0 d n x y = (
    (level d (fun i j => (Numerics.coarse d i j)) (fun i j => (if (n = (0 : ℕ)) then (0 : ℕ) else (Numerics.placed0 d (n - (1 : ℕ)) i j))) x y)) := by
  rewrite [Numerics.placed0.eq_def]; expand_all
theorem _root_.Numerics.placed1.u (d : Draw) (n : ℕ) (x : ℕ) (y : ℕ) : Numerics.placed1 d n x y = (
    (level d (fun i j => (Numerics.coarse d i j)) (fun i j => (if (n = (0 : ℕ)) then (Numerics.placed0 d ((13194139533312 : ℕ) * (13194139533312 : ℕ)) i j) else (Numerics.placed1 d (n - (1 : ℕ)) i j))) x y)) := by
  rewrite [Numerics.placed1.eq_def]; expand_all
theorem _root_.Numerics.early.u (d : Draw) (k : ℕ) (j : ℕ) : Numerics.early d k j = (
    (before d (k / (1024 : ℕ)) (((k % (1024 : ℕ)) % (24 : ℕ)) + (999 : ℕ)) (((k % (1024 : ℕ)) / (24 : ℕ)) + (999 : ℕ)) (j / (1024 : ℕ)) (((j % (1024 : ℕ)) % (24 : ℕ)) + (999 : ℕ)) (((j % (1024 : ℕ)) / (24 : ℕ)) + (999 : ℕ)))) := by
  rewrite [Numerics.early.eq_def]; /-> ⊢ (have k_1243 := k / 1024; have x_1244 := k % 1024 % 24 + 999; have y_1245 := k % 1024 / 24 + 999; have k1_1246 := j / 1024; have x1_1247 := j % 1024 % 24 + 999; have y1_1248 := j % 1024 / 24 + 999; if k1_1246 < k_1243 then 0 else if k_1243 < k1_1246 then 1 else Numerics.fine d x_1244 y_1245 x1_1247 y1_1248) = … -/ expand_all
theorem _root_.Numerics.slow.u (d : Draw) (k : ℕ) (j : ℕ) : Numerics.slow d k j = (
    ((Numerics.early d k j) * (Numerics.placed1 d (500 : ℕ) (((k % (1024 : ℕ)) % (24 : ℕ)) + (999 : ℕ)) (((k % (1024 : ℕ)) / (24 : ℕ)) + (999 : ℕ))))) := by
  rewrite [Numerics.slow.eq_def]; /-> ⊢ … = Numerics.early d k j * Numerics.placed1 d 500 (k % 1024 % 24 + 999) (k % 1024 / 24 + 999) -/ expand_all
theorem _root_.Numerics.loc.u (z : ℕ) (p : ℕ) : Numerics.loc z p = (
    let x : ℕ := ((p % (16 : ℕ)) - ((Numerics.anc z) % (16 : ℕ)))
    let y : ℕ := ((p / (16 : ℕ)) - (((Numerics.anc z) % (512 : ℕ)) / (16 : ℕ)))
    let u : ℕ := (if ((Numerics.anc z) < (512 : ℕ)) then x else y)
    let v : ℕ := (if ((Numerics.anc z) < (512 : ℕ)) then y else x)
    let s : ℕ := (Numerics.job (((z / (64 : ℕ)) * (8 : ℕ)) + (1 : ℕ)))
    (if (((0 : ℕ) < u) ∧ (u < ((s / (16 : ℕ)) + (3 : ℕ))) ∧ ((0 : ℕ) < v) ∧ (v < ((s % (16 : ℕ)) + (3 : ℕ)))) then (((s * (1024 : ℕ)) + u) + ((12 : ℕ) * v)) else (0 : ℕ))) := by
  rewrite [Numerics.loc.eq_def]; /-> ⊢ (have x_1254 := p % 16 - Numerics.anc z % 16; have y_1255 := p / 16 - Numerics.anc z % 512 / 16; have u_1256 := if Numerics.anc z < 512 then x_1254 else y_1255; have v_1257 := if Numerics.anc z < 512 then y_1255 else x_1254; have s_1258 := Numerics.job (z / 64 * 8 + 1); if 0 < u_1256 ∧ u_1256 < s_1258 / 16 + 3 ∧ 0 < v_1257 ∧ v_1257 < s_1258 % 16 + 3 then s_1258 * 1024 + u_1256 + 12 * v_1257 else 0) = … -/ expand_all
theorem _root_.Numerics.hit.u (z : ℕ) : Numerics.hit z = (
    let y : ℕ := (Numerics.loc (((z / (32768 : ℕ)) * (64 : ℕ)) + (z % (64 : ℕ))) ((z / (64 : ℕ)) % (512 : ℕ)))
    (if (y = (0 : ℕ)) then (0 : ℕ) else (((Numerics.slt y) + ((256 : ℕ) * (Numerics.slt (((y / (256 : ℕ)) * (256 : ℕ)) + ((Numerics.cu y) + ((12 : ℕ) * (((Numerics.cb y) + (3 : ℕ)) - (Numerics.cv y)))))))) + (y * (65536 : ℕ))))) := by
  rewrite [Numerics.hit.eq_def]; /-> ⊢ (have y_1260 := …; if y_1260 = 0 then 0 else Numerics.slt y_1260 + 256 * Numerics.slt (y_1260 / 256 * 256 + (Numerics.cu y_1260 + 12 * (Numerics.cb y_1260 + 3 - Numerics.cv y_1260))) + y_1260 * 65536) = let y := Numerics.loc (z / 32768 * 64 + z % 64) (z / 64 % 512); … -/ expand_all
theorem _root_.Numerics.around.u (z : ℕ) : Numerics.around z = (
    (enc (Numerics.job (((z / (512 : ℕ)) * (8 : ℕ)) + (5 : ℕ))) (fun a => ((1 : ℕ) - (Numerics.knd (Numerics.loc (((z / (512 : ℕ)) * (64 : ℕ)) + a) (z % (512 : ℕ)))))))) := by
  rewrite [Numerics.around.eq_def]; /-> ⊢ (have n_1262 := Numerics.job (z / 512 * 8 + 5); ∑ i_1263 ∈ Finset.range n_1262, min (1 - Numerics.knd (Numerics.loc (z / 512 * 64 + i_1263) (z % 512))) 1 * Numerics.pw i_1263) = … -/ expand_all
theorem _root_.Numerics.nth.u (z : ℕ) : Numerics.nth z = (
    (if ((z % (64 : ℕ)) = (63 : ℕ)) then (Numerics.pop (Numerics.job (((z / (32768 : ℕ)) * (8 : ℕ)) + (5 : ℕ))) (Numerics.around (z / (64 : ℕ)))) else (Numerics.sel (Numerics.job (((z / (32768 : ℕ)) * (8 : ℕ)) + (5 : ℕ))) (Numerics.around (z / (64 : ℕ))) (z % (64 : ℕ))))) := by
  rewrite [Numerics.nth.eq_def]; /-> ⊢ (if z % 64 = 63 then … else …) = if z % 64 = 63 then Numerics.pop (Numerics.job (z / 32768 * 8 + 5)) (Numerics.around (z / 64)) else Numerics.sel (Numerics.job (z / 32768 * 8 + 5)) (Numerics.around (z / 64)) (z % 64) -/ expand_all
theorem _root_.Numerics.rel.u (z : ℕ) : Numerics.rel z = (
    let u : ℕ := (if (((z / (256 : ℕ)) % (2 : ℕ)) = (0 : ℕ)) then (Numerics.cu z) else ((((z / (2048 : ℕ)) / (16 : ℕ)) + (3 : ℕ)) - (Numerics.cu z)))
    let v : ℕ := (if (((z / (512 : ℕ)) % (2 : ℕ)) = (1 : ℕ)) then (Numerics.cv z) else ((((z / (2048 : ℕ)) % (16 : ℕ)) + (3 : ℕ)) - (Numerics.cv z)))
    (if (((z / (1024 : ℕ)) % (2 : ℕ)) = (0 : ℕ)) then (u + ((16 : ℕ) * v)) else (v + ((16 : ℕ) * u)))) := by
  rewrite [Numerics.rel.eq_def]; /-> ⊢ (have u_1266 := …; have v_1267 := …; if z / 1024 % 2 = 0 then u_1266 + 16 * v_1267 else v_1267 + 16 * u_1266) = let u := if z / 256 % 2 = 0 then Numerics.cu z else z / 2048 / 16 + 3 - Numerics.cu z; let v := if z / 512 % 2 = 1 then Numerics.cv z else z / 2048 % 16 + 3 - Numerics.cv z; … -/ expand_all
theorem _root_.Numerics.full.u (s : ℕ) : Numerics.full s = (
    (if (((16 : ℕ) ≤ s) ∧ ((Numerics.fam (s / (16 : ℕ)) (s % (16 : ℕ))) = (1 : ℕ))) then (Numerics.build s (Numerics.tgt ((s * (16 : ℕ)) + (13 : ℕ)))) else (0 : ℕ))) := by
  rewrite [Numerics.full.eq_def]; /-> ⊢ (if … then … else 0) = if 16 ≤ s ∧ Numerics.fam (s / 16) (s % 16) = 1 then Numerics.build s (Numerics.tgt (s * 16 + 13)) else 0 -/ expand_all
theorem _root_.Numerics.init.u (q : ℕ) : Numerics.init q = (
    (both (Numerics.full (Numerics.job ((q * (8 : ℕ)) + (1 : ℕ)))) (Numerics.full (Numerics.job ((q * (8 : ℕ)) + (1 : ℕ)))))) := by
  rewrite [Numerics.init.eq_def]; /-> ⊢ (have t_1270 := Numerics.full (Numerics.job (q * 8 + 1)); have z_1271 := Numerics.full (Numerics.job (q * 8 + 1)); (t_1270 % 4294967296 + z_1271 % 4294967296 * 4294967296) * min (Numerics.pair (t_1270 / 4398046511104 * 128 + z_1271 % 131072)) 1) = … -/ expand_all
theorem _root_.Numerics.spread.u (s : ℕ) (t : ℕ) (z : ℕ) (l : ℕ) (h : ℕ) (y : ℕ) (r : ℕ) : Numerics.spread s t z l h y r = (
    let n : ℕ := (∑ j ∈ Finset.range (s % (16 : ℕ)), (Numerics.slacks s t z l j))
    let k : ℕ := (Numerics.slack s t z l (Numerics.cu y) (Numerics.cv y))
    let p : ℕ := (price (Numerics.cap l) h n r)
    (if ((n ≤ (MAX : ℕ)) ∧ (k ≤ (MAX : ℕ)) ∧ ((p * k) ≤ (r + ((p * n) / (hn h))))) then ((r + ((p * n) / (hn h))) - (p * k)) else ((MAX + 1) : ℕ))) := by
  rewrite [Numerics.spread.eq_def]; expand_all
theorem _root_.Numerics.shape.u (a : ℕ) (b : ℕ) : Numerics.shape a b = (
    (((min a b) * (16 : ℕ)) + (max a b))) := by
  rewrite [Numerics.shape.eq_def]; /-> ⊢ min a b * 16 + max a b = min a b * 16 + max a b -/ expand_all
theorem _root_.Numerics.weight.u (a : ℕ) (b : ℕ) : Numerics.weight a b = (
    (∑ q ∈ Finset.range (Numerics.par (3 : ℕ)), (if (((((Numerics.job ((q * (8 : ℕ)) + (1 : ℕ))) / (16 : ℕ)) - (1 : ℕ)) = a) ∧ ((((Numerics.job ((q * (8 : ℕ)) + (1 : ℕ))) % (16 : ℕ)) - (1 : ℕ)) = b)) then (Numerics.job ((q * (8 : ℕ)) + (4 : ℕ))) else (0 : ℕ)))) := by
  rewrite [Numerics.weight.eq_def]; /-> ⊢ (∑ q_2997 ∈ Finset.range (Numerics.par 3), if Numerics.job (q_2997 * 8 + 1) / 16 - 1 = a ∧ Numerics.job (q_2997 * 8 + 1) % 16 - 1 = b then Numerics.job (q_2997 * 8 + 4) else 0) = … -/ expand_all
open Numerics
theorem T_eq (g i) : thread.T g i = entry (fun j => if j < i then if j < i ∨ j < i / 2 ∨ j < i / 4 then thread.T g j else 0 else MAX + 1) g i := by
  rewrite [thread.T.eq_def]; expand_all
theorem S_eq (q E m i) : thread.S q E m i = auto E (fun j => if j < i ∨ j < i / 2 ∨ j < i / 4 then thread.S q E m j else 0) q m i := by
  rewrite [thread.S.eq_def]; expand_all
def whole (L : ℕ → ℕ) (s : ℕ) : ℝ :=
  let y := L (addr (full s) (full s))
  if y ≤ MAX then Real.exp (((y / P16 : ℕ) - P47) / (8 * par 2 : ℕ)) else 0
def factor (d : Draw) (L : ℕ → ℕ) (q : ℕ) : ℝ := Real.exp (job (q * 8 + 2) * (unit q - job (q * 8 + 3)) / unit q) * ∏ i ∈ Finset.range (job (q * 8 + 2)), (sample (part d i) L q : ℝ) / unit q
theorem thread_eq (d t) : thread d t = (∏ a ∈ Finset.range 14, ∏ b ∈ Finset.range 14, if fam (a + 1) (b + 1) = 1 ∧ who (shape (a + 1) (b + 1)) = t then
    whole (thread.T t) (shape (a + 1) (b + 1)) else 1) * ∏ q ∈ Finset.range (par 3), if job (q * 8) = t then factor (part d q) (thread.T t) q else 1 := by
  rewrite [thread.eq_def]; expand_all whole, factor
seal_defs whole factor
set_option allowUnsafeReducibility true in attribute [irreducible] thread arr off base Numerics.pw Numerics.pop Numerics.sel Numerics.and8 Numerics.or8 Numerics.dil Numerics.xq Numerics.band Numerics.bor Numerics.wide Numerics.flood Numerics.fl Numerics.cut Numerics.rng Numerics.sx Numerics.ox Numerics.fam Numerics.kind Numerics.mx Numerics.xo Numerics.xk Numerics.extra Numerics.kap0 Numerics.kap Numerics.ww Numerics.zone Numerics.ps Numerics.pst Numerics.sg Numerics.px Numerics.hw Numerics.ca Numerics.cb Numerics.cu Numerics.cv Numerics.knd Numerics.md Numerics.tl Numerics.stay Numerics.isf Numerics.zbox Numerics.ds Numerics.ipos Numerics.side Numerics.iw Numerics.seek Numerics.lv Numerics.mirror Numerics.mask Numerics.guess Numerics.ci Numerics.last Numerics.tgt0 Numerics.tgt Numerics.trace Numerics.ct Numerics.crow Numerics.half Numerics.check Numerics.find Numerics.root Numerics.grow Numerics.gap Numerics.skip Numerics.xt Numerics.even Numerics.push Numerics.stack Numerics.build Numerics.flags Numerics.mv Numerics.lk Numerics.clo Numerics.meet Numerics.verdict Numerics.bkey Numerics.blk1 Numerics.blk0 Numerics.blk Numerics.chunks Numerics.pair0 Numerics.block Numerics.pair1 Numerics.pair Numerics.stem Numerics.trim Numerics.corner Numerics.quad Numerics.back Numerics.join Numerics.twin Numerics.cols Numerics.later Numerics.rate Numerics.amp Numerics.code Numerics.want Numerics.count Numerics.izl Numerics.izm Numerics.keyw Numerics.edg Numerics.coef Numerics.dest Numerics.isl Numerics.grp Numerics.pack Numerics.lead Numerics.item Numerics.lof Numerics.msk Numerics.leng Numerics.seek2 Numerics.near Numerics.own Numerics.lst Numerics.hk Numerics.area Numerics.hd Numerics.key Numerics.btw Numerics.rung Numerics.slack Numerics.slacks Numerics.spare Numerics.fini Numerics.coarse Numerics.fine Numerics.placed0 Numerics.placed1 Numerics.early Numerics.slow Numerics.loc Numerics.hit Numerics.around Numerics.nth Numerics.rel Numerics.full Numerics.init Numerics.spread Numerics.shape Numerics.weight
end
end RSA

end

section -- S.Core



/-! The core of a window: the cells that are connected to all four sides. It is connected. -/
namespace RSA
open Finset Classical Numerics Chance
noncomputable section
set_option maxHeartbeats 400000

macro "ω(" p:term ")" : term => `((by omega : $p))
macro "gr" "[" l:Lean.Parser.Tactic.grindParam,* "]" : tactic => `(tactic| grind (splits := 80) only [$l,*])

abbrev Cf := ℤ → ℤ → Prop
def ind (p : Prop) : ℕ := if p then 1 else 0
theorem ind_le (p : Prop) : ind p ≤ 1 := by unfold ind; /-> ⊢ (if p then 1 else 0) ≤ 1 -/ split_ifs <;> simp
@[simp] theorem ind_true : ind True = 1 := by simp [ind]
@[simp] theorem ind_false : ind False = 0 := by simp [ind]
@[simp] theorem ind_eq_one {p} : ind p = 1 ↔ p := by simp [ind]
@[simp] theorem ind_eq_zero {p} : ind p = 0 ↔ ¬ p := by simp [ind]
theorem ind_ite (p : Prop) [Decidable p] : (if p then 1 else 0) = ind p := by simp [ind]

def mir (a : ℕ) (f : Cf) (x y : ℤ) := f (a - 1 - x) y
def flp (b : ℕ) (f : Cf) (x y : ℤ) := f x (b - 1 - y)
def tr (f : Cf) (x y : ℤ) := f y x
def sh (i j : ℤ) (f : Cf) (x y : ℤ) := f (x + i) (y + j)
abbrev adj (u v x y : ℤ) := nr u x ∧ nr v y
abbrev inb (a b : ℕ) (x y : ℤ) := 0 ≤ x ∧ x < a ∧ 0 ≤ y ∧ y < b
def win (a b : ℕ) (f : Cf) (x y : ℤ) := inb a b x y ∧ f x y
abbrev Le (f g : Cf) := ∀ x y, f x y → g x y
abbrev Em (f : Cf) := ∀ x y, ¬ f x y

theorem Le.eq {f g} (h : Le f g) (k : Le g f) : f = g := le_antisymm h k
@[simp] theorem mir_mir (a f) : mir a (mir a f) = f := by ext; /-> x✝¹ x✝ : ℤ  ⊢ mir a (mir a f) x✝¹ x✝ ↔ f x✝¹ x✝ -/ simp [mir]
@[simp] theorem flp_flp (a f) : flp a (flp a f) = f := by ext; /-> x✝¹ x✝ : ℤ  ⊢ flp a (flp a f) x✝¹ x✝ ↔ f x✝¹ x✝ -/ simp [flp]
theorem flp_mir (a b f) : flp b (mir a f) = mir a (flp b f) := rfl

inductive Re (g K : Cf) : Cf
  | base {x y} : g x y → K x y → Re g K x y
  | step {u v x y} : Re g K u v → g x y → adj u v x y → Re g K x y

variable {a b : ℕ} {f g k K K' C : Cf} {x y u v : ℤ}

def Cl (g C : Cf) := ∀ {u v x y}, C u v → g x y → adj u v x y → C x y

theorem Re.mem (h : Re g K x y) : g x y := by cases h <;> assumption
theorem Re.map (h : Re g K x y) (s t : ℤ → ℤ → ℤ) (hg : ∀ x y, g x y → k (s x y) (t x y) ∧ (K x y → K' (s x y) (t x y)))
    (n : ∀ u v x y, adj u v x y → adj (s u v) (t u v) (s x y) (t x y) := by intros; beta_reduce; omega) : Re k K' (s x y) (t x y) := by
  induction h with
  --> p : g x✝ y✝;  q : K x✝ y✝  ⊢ Re k K' (s x✝ y✝) (t x✝ y✝)
  | base p q => exact .base (hg _ _ p).1 ((hg _ _ p).2 q)
  --> a✝ : Re g K u✝ v✝;  p : g x✝ y✝;  q : adj u✝ v✝ x✝ y✝;  ih : Re k K' (s u✝ v✝) (t u✝ v✝)
  --> ⊢ Re k K' (s x✝ y✝) (t x✝ y✝)
  | step _ p q ih => exact ih.step (hg _ _ p).1 (n _ _ _ _ q)
theorem Re.cl (h : Re g K x y) (c : Cl g C) (k : ∀ x y, g x y → K x y → C x y) : C x y := by
  induction h with
  --> p : g x✝ y✝;  q : K x✝ y✝  ⊢ C x✝ y✝
  | base p q => exact k _ _ p q
  --> a✝ : Re g K u✝ v✝;  p : g x✝ y✝;  q : adj u✝ v✝ x✝ y✝;  ih : C u✝ v✝  ⊢ C x✝ y✝
  | step _ p q ih => exact c ih p q
theorem Re.rev (h : Re g K x y) (k : Re g K' x y) : ∃ u v, K u v ∧ Re g K' u v := by
  induction h with
  --> p : g x✝ y✝;  q : K x✝ y✝;  k : Re g K' x✝ y✝
  | base p q => exact ⟨_, _, q, k⟩
  --> r : Re g K u✝ v✝;  p : g x✝ y✝;  q : adj u✝ v✝ x✝ y✝;  ih : Re g K' u✝ v✝ → ∃ u v, K u v ∧ Re g K' u v
  --> k : Re g K' x✝ y✝
  | step r p q ih => exact ih (k.step r.mem (by omega))

abbrev strip (a b i : ℕ) (x y : ℤ) := i = 0 ∧ y ≤ 1 ∨ i = 1 ∧ b ≤ y + 2 ∨ i = 2 ∧ x ≤ 1 ∨ 3 ≤ i ∧ a ≤ x + 2
structure core (a b : ℕ) (f : Cf) (x y : ℤ) : Prop where
  re : ∀ i, Re (win a b f) (strip a b i) x y

theorem core.i (h : core a b f x y) : inb a b x y := (h.re 0).mem.1
theorem core.m (h : core a b f x y) : f x y := (h.re 0).mem.2
theorem core.cl (h : core a b f u v) (p : f x y) (n : inb a b x y ∧ adj u v x y := by omega) : core a b f x y :=
  ⟨fun i => (h.re i).step ⟨n.1, p⟩ n.2⟩
theorem core.le (h : core a b f x y) (l : Le (core a b f) g) : core a b g x y := by
  refine ⟨fun i => ?_⟩
  --> i : ℕ  ⊢ Re (win a b g) (strip a b i) x y
  have r := h.re i
  --> r : Re (win a b f) (strip a b i) x y
  induction r with
  --> p : win a b f x✝ y✝;  q : strip a b i x✝ y✝;  h : core a b f x✝ y✝
  --> ⊢ Re (win a b g) (strip a b i) x✝ y✝
  | base p q => exact .base ⟨p.1, l _ _ h⟩ q
  --> r : Re (win a b f) (strip a b i) u✝ v✝;  p : win a b f x✝ y✝;  q : adj u✝ v✝ x✝ y✝
  --> ih : core a b f u✝ v✝ → Re (win a b g) (strip a b i) u✝ v✝;  h : core a b f x✝ y✝
  --> ⊢ Re (win a b g) (strip a b i) x✝ y✝
  | step r p q ih => exact (ih (h.cl r.mem.2 ⟨r.mem.1, by omega⟩)).step ⟨p.1, l _ _ h⟩ q
theorem core_eq (h : Le (core a b f) g) (k : Le (core a b g) f) : core a b f = core a b g := Le.eq (fun _ _ p => p.le h) fun _ _ p => p.le k
@[simp] theorem core_core : core a b (core a b f) = core a b f := core_eq (fun _ _ h => h.m.m) fun _ _ => id

theorem core_mir (a b f) : core a b (mir a f) = mir a (core a b f) := by
  have k {f x y} (h : core a b f x y) : core a b (mir a f) (a - 1 - x) y :=
    ⟨fun i => (h.re (if i = 2 then 3 else min i 2)).map (fun x _ => a - 1 - x) (fun _ y => y) (by gr [win, mir, Nat.min_def])⟩
  exact Le.eq (fun x y h => by simpa [mir] using k h) fun x y h => by simpa using k h
theorem core_tr (a b f) : core b a (tr f) = tr (core a b f) :=
  have k {a b f x y} (h : core a b f x y) : core b a (tr f) y x :=
    ⟨fun i => (h.re ((min i 3 + 2) % 4)).map (fun _ y => y) (fun x _ => x) fun x y ⟨p, q⟩ => ⟨⟨by omega, q⟩, by omega⟩⟩
  Le.eq (fun _ _ => k) fun _ _ => k
theorem core_flp (a b f) : core a b (flp b f) = flp b (core a b f) := by
  rw [show flp b f = tr (mir b (tr f)) from rfl, core_tr, core_mir, core_tr]; /-> ⊢ tr (mir b (tr (core a b f))) = flp b (core a b f) -/ rfl

/-- `L x y` says that the ray to the right of a cell is crossed an odd number of times by a path from top to bottom outside `C`. -/
theorem core.conn (h : core a b f x y) (k : core a b f u v) (c : Cl (win a b f) C) (p : C x y) : C u v := by
  by_contra q
  --> q : ¬C u v  ⊢ False
  let B u v := win a b f u v ∧ ¬ C u v
  let L (x y : ℤ) := ∃ ψ : Cf, ∀ {u v}, B u v → (v ≤ 1 → (ψ u v ↔ x < u ∧ y < v)) ∧ (b ≤ v + 2 → (ψ u v ↔ x < u → y < v)) ∧
    ∀ {s t}, B s t → adj u v s t → ((ψ u v ↔ ψ s t) ↔ (x < u → (y < v ↔ y < t)))
  have far {x y u v} (p : C x y) (q : B u v) : ¬ adj x y u v := fun n => q.2 (c p q.1 n)
  have mv {x y i j} (w : inb a b x y) (z : inb a b i j) (p : C x y) (q : C i j) (n : adj x y i j) : L x y → L i j := by
    refine fun ⟨ψ, h⟩ => ⟨fun u v => ψ u v ↔ (x < u → (y < v ↔ j < v)), fun {u v} r => ?_⟩
    --> h✝ : core a b f x✝¹ y✝;  k : core a b f u✝ v✝;  p✝ : C x✝¹ y✝;  q✝ : ¬C u✝ v✝;  x✝ : L x y;  ψ : Cf
    --> h : ∀ {u v : ℤ}, B u v → (v ≤ 1 → (ψ u v ↔ x < u ∧ y < v)) ∧ (↑b ≤ v + 2 → (ψ u v ↔ x < u → y < v)) ∧ ∀ {s t : ℤ}, B s t → adj u v s t → ((ψ u v ↔ ψ s t) ↔ x < u → (y < v ↔ y < t))
    --> r : B u v
    --> ⊢ (v ≤ 1 → ((fun u v => ψ u v ↔ x < u → (y < v ↔ j < v)) u v ↔ i < u ∧ j < v)) ∧ (↑b ≤ v + 2 → ((fun u v => ψ u v ↔ x < u → (y < v ↔ j < v)) u v ↔ i < u → j < v)) ∧ ∀ {s t : ℤ}, B s t → adj u v s t → (((fun u v => ψ u v ↔ x < u → (y < v ↔ j < v)) u v ↔ (fun u v => ψ u v ↔ x < u → (y < v ↔ j < v)) s t) ↔ i < u → (j < v ↔ j < t))
    have e := And.intro (far p r) (And.intro (far q r) r.1.1)
    --> e : ¬adj x y u v ∧ ¬adj i j u v ∧ inb a b u v
    obtain ⟨h1, h2, h3⟩ := h r
    --> h1 : v ≤ 1 → (ψ u v ↔ x < u ∧ y < v);  h2 : ↑b ≤ v + 2 → (ψ u v ↔ x < u → y < v)
    --> h3 : ∀ {s t : ℤ}, B s t → adj u v s t → ((ψ u v ↔ ψ s t) ↔ x < u → (y < v ↔ y < t))
    refine ⟨by clear * - h1 e w z n; gr [], by clear * - h2 e w z n; gr [], fun {s t} r m => ?_⟩
    --> s t : ℤ;  r : B s t;  m : adj u v s t  ⊢ … ↔ i < u → (j < v ↔ j < t)
    have := And.intro (far p r) (And.intro (far q r) (h3 r m))
    --> this : ¬adj x y s t ∧ ¬adj i j s t ∧ ((ψ u v ↔ ψ s t) ↔ x < u → (y < v ↔ y < t))
    clear * - this e n m; gr []
  have l : L x y := by
    have r := h.re 2; clear h
    --> r : Re (win a b f) (strip a b 2) x y
    induction r with
    | @base x y w l =>
      --> w : win a b f x y;  l : strip a b 2 x y
      refine ⟨fun _ v => y < v, fun {u v} r => ?_⟩
      --> k : core a b f u✝ v✝;  q : ¬C u✝ v✝;  r : B u v
      --> ⊢ (v ≤ 1 → ((fun x v => y < v) u v ↔ x < u ∧ y < v)) ∧ (↑b ≤ v + 2 → ((fun x v => y < v) u v ↔ x < u → y < v)) ∧ ∀ {s t : ℤ}, B s t → adj u v s t → (((fun x v => y < v) u v ↔ (fun x v => y < v) s t) ↔ x < u → (y < v ↔ y < t))
      have := far p r; have := r.1.1; have := w.1
      --> this✝¹ : ¬adj x y u v;  this✝ : inb a b u v;  this : inb a b x y
      refine ⟨by lia, by lia, fun r m => ?_⟩
      --> r : B s✝ t✝;  m : adj u v s✝ t✝
      --> ⊢ ((fun x v => y < v) u v ↔ (fun x v => y < v) s✝ t✝) ↔ x < u → (y < v ↔ y < t✝)
      have := far p r; /-> this : ¬adj x y s✝ t✝ -/ lia
    --> r : Re (win a b f) (strip a b 2) u✝ v✝;  w : win a b f x✝ y✝;  n : adj u✝ v✝ x✝ y✝
    --> ih : C u✝ v✝ → L u✝ v✝;  p : C x✝ y✝  ⊢ L x✝ y✝
    | step r w n ih => have z := c p r.mem (by omega); /-> z : C u✝ v✝ -/ exact mv r.mem.1 w.1 z p n (ih z)
  have r := h.re 3; clear h
  --> r : Re (win a b f) (strip a b 3) x y
  induction r with
  --> r : Re (win a b f) (strip a b 3) u✝ v✝;  w : win a b f x✝ y✝;  n : adj u✝ v✝ x✝ y✝
  --> ih : C u✝ v✝ → L u✝ v✝ → False;  p : C x✝ y✝;  l : L x✝ y✝
  | step r w n ih => have z := c p r.mem (by omega); exact ih z (mv w.1 r.mem.1 p z (by omega) l)
  | @base x y w s =>
    --> w : win a b f x y;  s : strip a b 3 x y
    obtain ⟨ψ, h⟩ := l
    --> ψ : Cf
    --> h : ∀ {u v : ℤ}, B u v → (v ≤ 1 → (ψ u v ↔ x < u ∧ y < v)) ∧ (↑b ≤ v + 2 → (ψ u v ↔ x < u → y < v)) ∧ ∀ {s t : ℤ}, B s t → adj u v s t → ((ψ u v ↔ ψ s t) ↔ x < u → (y < v ↔ y < t))
    suffices ∀ i < 2, (ψ u v ↔ i = 1) from absurd ((this 0 (by simp)).symm.trans (this 1 (by simp))) (by simp)
    intro i hi
    --> i : ℕ;  hi : i < 2
    have r := k.re i; have z := w.1; clear k
    --> r : Re (win a b f) (strip a b i) u v;  z : inb a b x y
    induction r with
    --> w : win a b f x✝ y✝;  t : strip a b i x✝ y✝;  q : ¬C x✝ y✝  ⊢ ψ x✝ y✝ ↔ i = 1
    | base w t => have := And.intro w.1 (far p ⟨w, q⟩); obtain ⟨h1, h2, -⟩ := h ⟨w, q⟩; clear * - this h1 h2 t s hi z; /-> this : inb a b x✝ y✝ ∧ ¬adj x y x✝ y✝;  h1 : y✝ ≤ 1 → (ψ x✝ y✝ ↔ x < x✝ ∧ y < y✝);  h2 : ↑b ≤ y✝ + 2 → (ψ x✝ y✝ ↔ x < x✝ → y < y✝) -/ gr []
    | step r w n ih =>
      --> r : Re (win a b f) (strip a b i) u✝ v✝;  w : win a b f x✝ y✝;  n : adj u✝ v✝ x✝ y✝
      --> ih : ¬C u✝ v✝ → (ψ u✝ v✝ ↔ i = 1);  q : ¬C x✝ y✝  ⊢ ψ x✝ y✝ ↔ i = 1
      have o : B _ _ := ⟨r.mem, fun e => q (c e w n)⟩
      --> o : B u✝ v✝
      have := And.intro (And.intro o.1.1 (far p o)) (And.intro (ih o.2) ((h o).2.2 ⟨w, q⟩ n))
      --> this : (inb a b u✝ v✝ ∧ ¬adj x y u✝ v✝) ∧ (ψ u✝ v✝ ↔ i = 1) ∧ ((ψ u✝ v✝ ↔ ψ x✝ y✝) ↔ x < u✝ → (y < v✝ ↔ y < y✝))
      clear * - this s n; gr []

theorem core.up {c d : ℕ} {i j : ℤ} (h : core c d g x y) (l : Le g (sh i j f)) (k : core c d g u v)
    (e : 0 ≤ i ∧ c + i ≤ a ∧ (i = 0 ∨ x + i ≤ 1) ∧ (c + i = a ∨ a ≤ x + i + 2))
    (e' : 0 ≤ j ∧ d + j ≤ b ∧ (j = 0 ∨ y + j ≤ 1) ∧ (d + j = b ∨ b ≤ y + j + 2)) : core a b f (u + i) (v + j) := by
  refine h.conn (C := sh i j (core a b f)) k (fun p ⟨w, q⟩ n => core.cl p (l _ _ q)) ⟨fun n => ?_⟩
  --> n : ℕ  ⊢ Re (win a b f) (strip a b n) (x + i) (y + j)
  by_cases s : strip a b n (x + i) (y + j)
  --> s : strip a b n (x + i) (y + j)
  · exact .base ⟨by have := h.i; omega, l _ _ h.m⟩ s
  --> s : ¬strip a b n (x + i) (y + j)
  · exact (h.re n).map (fun x _ => x + i) (fun _ y => y + j) fun x y ⟨p, q⟩ => ⟨⟨by omega, l _ _ q⟩, by omega⟩

/-- Whether the plaquette up and to the left of a cell has a cell of `f`. -/
def Pq (f : Cf) (i j : ℕ) := ∃ x y : ℤ, f x y ∧ x ≤ i ∧ i ≤ x + 1 ∧ y ≤ j ∧ j ≤ y + 1
def QR (a : ℕ) (f : Cf) (j : ℕ) := ∑ i ∈ range (a + 1), ind (Pq f i j)
def QQ (a b : ℕ) (f : Cf) := ∑ j ∈ range (b + 1), QR a f j

theorem QR_mir (a f j) : QR a (mir a f) j = QR a f j := by
  rw [QR, ← sum_range_reflect]
  --> ⊢ ∑ j_1 ∈ range (a + 1), ind (Pq (mir a f) (a + 1 - 1 - j_1) j) = QR a f j
  exact sum_congr rfl fun i hi => congrArg ind (propext ((Equiv.subLeft (a - 1 : ℤ)).exists_congr fun x => exists_congr fun y =>
    and_congr_right' (by simp at hi ⊢; /-> i : ℕ;  x y : ℤ;  hi : i ≤ a  ⊢ x ≤ ↑(a - i) ∧ ↑(a - i) ≤ x + 1 ∧ y ≤ ↑j ∧ ↑j ≤ y + 1 ↔ ↑a ≤ ↑i + x + 1 ∧ ↑i ≤ ↑a - 1 - x + 1 ∧ y ≤ ↑j ∧ ↑j ≤ y + 1 -/ omega)))
theorem QQ_tr (a b f) : QQ b a (tr f) = QQ a b f :=
  sum_comm.trans (sum_congr rfl fun _ _ => sum_congr rfl fun _ _ => congrArg ind (propext (exists_comm.trans (exists₂_congr fun _ _ => and_congr_right' (by omega)))))
theorem QQ_le (a b f) : QQ a b f ≤ (b + 1) * (a + 1) :=
  (sum_le_sum fun _ _ => sum_le_sum fun _ _ => ind_le _).trans (by simp)
theorem QQ_lt (i : inb a b u v) (p : f u v) (h : ∀ x y, g x y → f x y ∧ ¬ adj u v x y) : QQ a b g + 4 ≤ QQ a b f := by
  simp only [QQ, QR, ind, ← sum_product']; simp only [← card_filter]
  --> ⊢ #({i ∈ range (b + 1) ×ˢ range (a + 1) | Pq g i.2 i.1}) + 4 ≤ #({i ∈ range (b + 1) ×ˢ range (a + 1) | Pq f i.2 i.1})
  rw [show 4 = #(Ico v.toNat (v.toNat + 2) ×ˢ Ico u.toNat (u.toNat + 2)) by simp, ← card_union_of_disjoint]
  --> ⊢ #({i ∈ range (b + 1) ×ˢ range (a + 1) | Pq g i.2 i.1} ∪ Ico v.toNat (v.toNat + 2) ×ˢ Ico u.toNat (u.toNat + 2)) ≤ …
  · refine card_le_card (union_subset (monotone_filter_right _ fun _ _ ⟨x, y, q, r⟩ => ⟨x, y, (h x y q).1, r⟩) fun z m => ?_)
    --> z : ℕ × ℕ;  m : z ∈ Ico v.toNat (v.toNat + 2) ×ˢ Ico u.toNat (u.toNat + 2)
    --> ⊢ z ∈ {i ∈ range (b + 1) ×ˢ range (a + 1) | Pq f i.2 i.1}
    simp only [mem_filter, mem_product, mem_Ico, mem_range] at *
    --> m : (v.toNat ≤ z.1 ∧ z.1 < v.toNat + 2) ∧ u.toNat ≤ z.2 ∧ z.2 < u.toNat + 2
    --> ⊢ (z.1 < b + 1 ∧ z.2 < a + 1) ∧ Pq f z.2 z.1
    exact ⟨by omega, u, v, p, by omega⟩
  --> ⊢ Disjoint … (Ico v.toNat (v.toNat + 2) ×ˢ Ico u.toNat (u.toNat + 2))
  · simp only [disjoint_left, mem_filter, mem_product, mem_Ico]
    --> ⊢ ∀ ⦃a_1 : ℕ × ℕ⦄, (a_1.1 ∈ range (b + 1) ∧ a_1.2 ∈ range (a + 1)) ∧ Pq g a_1.2 a_1.1 → ¬((v.toNat ≤ a_1.1 ∧ a_1.1 < v.toNat + 2) ∧ u.toNat ≤ a_1.2 ∧ a_1.2 < u.toNat + 2)
    exact fun z ⟨_, x, y, q, r⟩ m => (h x y q).2 (by omega)

end
end RSA
end

section -- S.Ideal


/-! The window functions `VV`, and their symmetries. -/
namespace RSA
open Finset Classical Numerics Chance
noncomputable section
set_option maxHeartbeats 400000

variable {a b u v s t p : ℕ} {f g : Cf} {γ : Type} [AddCommMonoid γ]

abbrev Ax (a u : ℕ) := cut a u < a ∧ (cut a u = 0 ∧ sx a u = u ∧ (rng a u = 0 ∧ ox a u = u ∧ 2 ≤ u ∧ u ≤ a + 1 ∨
  rng a u = 1 ∧ (u = 1 ∧ ox a u = 2 ∨ u = a + 2 ∧ ox a u = a + 1)) ∨
  cut a u = 1 ∧ rng a u = 0 ∧ (u = 0 ∧ sx a u = 2 ∧ ox a u = 3 ∨ u = a + 3 ∧ sx a u = a + 1 ∧ ox a u = a))
structure Mo (a b u v : ℕ) : Prop where
  l : cut a u < a ∧ cut b v < b ∧ u ≤ a + 3 ∧ v ≤ b + 3

theorem mo_iff : Mo a b u v ↔ kind a b u v ≠ 4 := by
  rw [kind.u]; /-> ⊢ Mo a b u v ↔ (if a ≤ cut a u ∨ b ≤ cut b v ∨ a + 3 < u ∨ b + 3 < v then 4 else if 0 < cut a u + cut b v then 1 else if rng a u + rng b v = 0 then 0 else 3 - fam (a + rng a u) (b + rng b v)) ≠ 4 -/ exact ⟨fun ⟨h⟩ => by split_ifs <;> omega, fun h => ⟨by split_ifs at h <;> omega⟩⟩
theorem Mo.tr (h : Mo a b u v) : Mo b a v u := ⟨by have := h.l; /-> this : cut a u < a ∧ cut b v < b ∧ u ≤ a + 3 ∧ v ≤ b + 3  ⊢ cut b v < b ∧ cut a u < a ∧ v ≤ b + 3 ∧ u ≤ a + 3 -/ omega⟩
theorem Mo.x (h : Mo a b u v) : Ax a u := by have := h.l; /-> this : cut a u < a ∧ cut b v < b ∧ u ≤ a + 3 ∧ v ≤ b + 3 -/ gr [= cut.u, = rng.u, = sx.u, = ox.u]
theorem Mo.y (h : Mo a b u v) : Ax b v := h.tr.x
theorem fam_le (a b) : fam a b = 0 ∨ fam a b = 1 ∧ a < 15 ∧ b < 15 := by rw [fam.u]; /-> ⊢ (if max a b ≤ bm (min a b) ∧ max a b < 15 then 1 else 0) = 0 ∨ (if max a b ≤ bm (min a b) ∧ max a b < 15 then 1 else 0) = 1 ∧ a < 15 ∧ b < 15 -/ split_ifs <;> omega
theorem fam_tr (a b) : fam b a = fam a b := by simp only [fam.u, min_comm, max_comm]
theorem Mo.k (h : Mo a b u v) : (rng a u + rng b v = 0 ∧ kind a b u v = 0 ∧ cut a u + cut b v = 0 ∨ kind a b u v = 1 ∧ 0 < cut a u + cut b v) ∨
    0 < rng a u + rng b v ∧ cut a u + cut b v = 0 ∧ 2 ≤ kind a b u v ∧ kind a b u v + fam (a + rng a u) (b + rng b v) = 3 := by
  have := mo_iff.1 h; have := fam_le (a + rng a u) (b + rng b v); rw [kind.u] at *; /-> this✝ : (if a ≤ cut a u ∨ b ≤ cut b v ∨ a + 3 < u ∨ b + 3 < v then 4 else if 0 < cut a u + cut b v then 1 else if rng a u + rng b v = 0 then 0 else 3 - fam (a + rng a u) (b + rng b v)) ≠ 4;  this : fam (a + rng a u) (b + rng b v) = 0 ∨ fam (a + rng a u) (b + rng b v) = 1 ∧ a + rng a u < 15 ∧ b + rng b v < 15  ⊢ (long) -/ split_ifs at * <;> omega

theorem Mo.mx (h : Mo a b u v) : mx a b u v = 0 ∨ kind a b u v = 1 := by have := h.k; rw [mx.u]; /-> this : (rng a u + rng b v = 0 ∧ kind a b u v = 0 ∧ cut a u + cut b v = 0 ∨ kind a b u v = 1 ∧ 0 < cut a u + cut b v) ∨ 0 < rng a u + rng b v ∧ cut a u + cut b v = 0 ∧ 2 ≤ kind a b u v ∧ kind a b u v + fam (a + rng a u) (b + rng b v) = 3  ⊢ min (cut a u + cut b v) (rng a u + rng b v) = 0 ∨ kind a b u v = 1 -/ omega
theorem mx_tr (a b u v) : mx b a v u = mx a b u v := by simp only [mx.u, add_comm]
abbrev Xo (a b u v : ℕ) := cut a u = 1 ∧ cut b v + rng b v = 1 ∧ 3 < a ∧ 1 < b - cut b v ∧ fam a (b + rng b v) = 1
theorem xo_ne : xo a b u v ≠ 0 ↔ Xo a b u v := by rw [xo.u]; /-> ⊢ (if cut a u = 1 ∧ cut b v + rng b v = 1 ∧ 3 < a ∧ 1 < b - cut b v ∧ fam a (b + rng b v) = 1 then 1 else 0) ≠ 0 ↔ Xo a b u v -/ split_ifs <;> omega
theorem xk_eq {o q r o' p' q' r'} (h : Xo a b u v → o = o' ∧ (o' ≠ 0 → p = p' ∧ (3 < b - cut b v → q = q' ∧ r = r'))) :
    (if xo a b u v = 0 then 31 else xk a (b - cut b v) o p q r) = if xo a b u v = 0 then 31 else xk a (b - cut b v) o' p' q' r' := by
  rw [← xo_ne] at h; simp only [xk.u]; split_ifs <;> simp_all

theorem ax_mir (h : u ≤ a + 3) (p : 0 < a) : cut a (a + 3 - u) = cut a u ∧ rng a (a + 3 - u) = rng a u ∧
    (sx a (a + 3 - u) : ℤ) = a + 3 - sx a u ∧ (ox a (a + 3 - u) : ℤ) = a + 3 - ox a u := by
  simp only [cut.u, rng.u, sx.u, ox.u]; and_intros <;> split_ifs <;> omega
theorem kap_mir (h : u ≤ a + 3) (p : 0 < a) (l : s < 3) : kap a (a + 3 - u) (2 - s) = kap a u s := by
  rw [kap.u, kap.u, (ax_mir h p).1, Nat.sub_sub_self h, min_comm]; /-> ⊢ kap0 (a - cut a u) (min u (a + 3 - u) - 1) (if 2 * (a + 3 - u) < a + 3 then 2 - s else 2 - (2 - s)) = kap0 (a - cut a u) (min u (a + 3 - u) - 1) (if 2 * u < a + 3 then s else 2 - s) -/ gr [= kap0.u, Nat.min_def]
theorem Mo.kap (h : Mo a b u v) (l : kap a u s ≠ 0) (m : s < 3) : 3 ≤ ox a u + s ∧ ox a u + s < a + 3 ∧ (2 * ox a u ≤ a + 3 → 2 * (ox a u + s) ≤ a + 5) := by
  have := h.x; rw [kap.u, kap0.u] at l; /-> l : (if (if 2 * u < a + 3 then s else 2 - s) = 1 ∨ (if 2 * u < a + 3 then s else 2 - s) = 0 ∧ 1 < min u (a + 3 - u) - 1 ∧ 2 * (min u (a + 3 - u) - 1) ≤ a - cut a u ∨ (if 2 * u < a + 3 then s else 2 - s) = 2 ∧ 2 * (min u (a + 3 - u) - 1) < a - cut a u ∧ 3 < a - cut a u + (min u (a + 3 - u) - 1) then 24 * (a - cut a u) + 3 * (min u (a + 3 - u) - 1) + if 2 * u < a + 3 then s else 2 - s else 0) ≠ 0;  this : Ax a u -/ gr [Nat.min_def]
theorem Mo.ww (h : Mo a b u v) {w z : ℕ} (hs : s ∈ range 3) (ht : t ∈ range 3)
    (e : s < 3 ∧ t < 3 ∧ inb a b (ox a u + s - 3) (ox b v + t - 3) ∧ (2 * ox b v ≤ b + 3 → 2 * (ox b v + t) ≤ b + 5) → w = z) :
    w * ww (Numerics.kap a u s) (Numerics.kap b v t) = z * ww (Numerics.kap a u s) (Numerics.kap b v t) := by
  rw [ww.u]; rw [mem_range] at *; split_ifs
  --> hs : s < 3;  ht : t < 3;  h✝ : min (Numerics.kap a u s) (Numerics.kap b v t) = 0  ⊢ w * 0 = z * 0
  · rfl
  --> hs : s < 3;  ht : t < 3;  h✝ : ¬min (Numerics.kap a u s) (Numerics.kap b v t) = 0
  --> ⊢ w * wd (512 * min (Numerics.kap a u s) (Numerics.kap b v t) + max (Numerics.kap a u s) (Numerics.kap b v t)) = z * wd (512 * min (Numerics.kap a u s) (Numerics.kap b v t) + max (Numerics.kap a u s) (Numerics.kap b v t))
  have := h.kap (by omega) hs; have := h.tr.kap (by omega) ht
  --> this✝ : 3 ≤ ox a u + s ∧ ox a u + s < a + 3 ∧ (2 * ox a u ≤ a + 3 → 2 * (ox a u + s) ≤ a + 5)
  --> this : 3 ≤ ox b v + t ∧ ox b v + t < b + 3 ∧ (2 * ox b v ≤ b + 3 → 2 * (ox b v + t) ≤ b + 5)
  rw [e (by omega)]
theorem Mo.pos (h : Mo a b u v) : 0 < a := h.l.1.pos
theorem Mo.mir (h : Mo a b u v) : Mo a b (a + 3 - u) v := ⟨by have := h.l; have := ax_mir h.l.2.2.1 h.pos; /-> this✝ : cut a u < a ∧ cut b v < b ∧ u ≤ a + 3 ∧ v ≤ b + 3;  this : cut a (a + 3 - u) = cut a u ∧ rng a (a + 3 - u) = rng a u ∧ ↑(sx a (a + 3 - u)) = ↑a + 3 - ↑(sx a u) ∧ ↑(ox a (a + 3 - u)) = ↑a + 3 - ↑(ox a u)  ⊢ cut a (a + 3 - u) < a ∧ cut b v < b ∧ a + 3 - u ≤ a + 3 ∧ v ≤ b + 3 -/ omega⟩

def MS (a b : ℕ) := (range (a + 4) ×ˢ range (b + 4)).filter fun m => Mo a b m.1 m.2
@[simp] theorem mem_MS {m} : m ∈ MS a b ↔ Mo a b m.1 m.2 := by simp [MS]; /-> ⊢ Mo a b m.1 m.2 → m.1 < a + 4 ∧ m.2 < b + 4 -/ exact fun ⟨h⟩ => by omega
def ms (a b : ℕ) (F : ℕ → ℕ → γ) := ∑ m ∈ MS a b, F m.1 m.2
theorem ms_congr {F G : ℕ → ℕ → γ} (h : ∀ u v, Mo a b u v → F u v = G u v) : ms a b F = ms a b G := sum_congr rfl fun _ m => h _ _ (mem_MS.1 m)
theorem ms_tr {F G : ℕ → ℕ → γ} (h : ∀ u v, Mo a b u v → F v u = G u v) : ms b a F = ms a b G :=
  sum_equiv (.prodComm _ _) (fun _ => by simpa using ⟨Mo.tr, Mo.tr⟩) fun _ m => h _ _ (mem_MS.1 m).tr
theorem ms_mir {F G : ℕ → ℕ → γ} (h : ∀ u v, Mo a b u v → F (a + 3 - u) v = G u v) : ms a b F = ms a b G := by
  let e (m : ℕ × ℕ) := (a + 3 - m.1, m.2)
  have k (m) (h : m ∈ MS a b) : e m ∈ MS a b := mem_MS.2 (mem_MS.1 h).mir
  have l (m) (h : m ∈ MS a b) : e (e m) = m := Prod.ext (Nat.sub_sub_self (mem_MS.1 h).l.2.2.1) rfl
  exact (sum_nbij' e e k k l l fun _ m => (h _ _ (mem_MS.1 m)).symm).symm

abbrev Fn (γ : Type) := ℕ → ℕ → Cf → γ
structure Sy {γ : Type} (V : Fn γ) : Prop where
  mir : ∀ a b f, V a b (mir a f) = V a b f
  tr : ∀ a b f, V b a (tr f) = V a b f
theorem Sy.flp {γ : Type} {V : Fn γ} (h : Sy V) (a b f) : V a b (flp b f) = V a b f := by
  rw [← h.tr, ← h.tr a b f, ← h.mir b a (RSA.tr f)]; /-> ⊢ V b a (RSA.tr (RSA.flp b f)) = V b a (RSA.mir b (RSA.tr f)) -/ rfl
theorem Sy.core {γ : Type} {V : Fn γ} (h : Sy V) : Sy fun a b f => V a b (core a b f) := ⟨by simp [core_mir, h.mir], by simp [core_tr, h.tr]⟩

section
variable (V : Fn ℤ) (w : ℤ) (p a b u v : ℕ) (f : Cf)
def Si := f (sx a u - 2) (sx b v - 2)
def Ow := f (ox a u - 2) (ox b v - 2)
def rm (x y : ℤ) := f x y ∧ (p % 2 = 1 ∨ ¬ adj (sx a u - 2) (sx b v - 2) x y)
def nx := sh (1 - u : ℕ) (1 - v : ℕ) (rm p a b u v f)
def vl := V (a - cut a u) (b - cut b v) (nx p a b u v f)
def dl := vl V 0 a b u v f - vl V 1 a b u v f
def feat := ∑ j ∈ range 3, ∑ i ∈ range 3, ind (f (ox a u + i - 3) (ox b v + j - 3)) * ww (kap a u i) (kap b v j)
def rt := if Ow a b u v f then if kind a b u v = 0 then 64 else rd (feat a b u v f) % 128 else 0
/-- Whether the move can be made and change anything. -/
def Po := Ow a b u v f ∨ ∃ x y, f x y ∧ adj (sx a u - 2) (sx b v - 2) x y ∧
  ∀ i j, f i j → ¬ adj (3 * ox a u - sx a u - 4 - x) (3 * ox b v - sx b v - 4 - y) i j
def am := if p < 2 then 64 * ind (Si a b u v f) else rt a b u v f
def xf := if xo a b u v = 0 then 31 else xk a (b - cut b v) (ind (f (ox a u - 2) (ox b v - 2))) (ind (f (sx a u - 2) (ox b v - 2)))
  (ind (f (ox a u - 2) (2 * ox b v - sx b v - 2))) (ind (f (sx a u - 2) (2 * ox b v - sx b v - 2)))
def xa : ℤ := (if mx a b u v = 0 then -1 else 1) * (xf a b u v f - 31)
def xs := xa a b u v f + xa b a v u (tr f)
def tc : ℤ := (if mx a b u v = 0 then (if sg (kind a b u v) p = 0 then 0 else if sg (kind a b u v) p = 1 then 1 else -1 : ℤ) * am p a b u v f else 0) +
  if p < 2 then (1 - 2 * p) * xs a b u v f else 0
def tm := tc p a b u v f * vl V p a b u v f
def rk := if kind a b u v = p then rt a b u v f else 0
def nm := ind (kind a b u v = 0 ∧ Si a b u v f)
def hm := hw (kind a b u v) * rt a b u v f
def xm := if kind a b u v = 3 ∧ Po a b u v f then
  (w - vl V 0 a b u v f / P16).toNat * P37 + 1 + rt a b u v f * 64 * (vl V 0 a b u v f / P16 + P20 - w).toNat else 0
end

theorem xs_zero (m : Mo a b u v) (k : kind a b u v ≠ 1) : xs a b u v f = 0 := by have := m.k; /-> this : (rng a u + rng b v = 0 ∧ kind a b u v = 0 ∧ cut a u + cut b v = 0 ∨ kind a b u v = 1 ∧ 0 < cut a u + cut b v) ∨ 0 < rng a u + rng b v ∧ cut a u + cut b v = 0 ∧ 2 ≤ kind a b u v ∧ kind a b u v + fam (a + rng a u) (b + rng b v) = 3 -/ simp [xs, xa, xf, xo.u, ω(cut a u = 0 ∧ cut b v = 0)]
theorem tc_zero (m : Mo a b u v) (h : sg (kind a b u v) p = 0 ∨ 2 ≤ p ∧ mx a b u v ≠ 0) : tc p a b u v f = 0 := by obtain h | h := h; swap; simp [tc, h.2, h.1.not_gt, -Order.lt_two_iff]; /-> h : sg (kind a b u v) p = 0 -/ simp [tc, h, xs_zero m (by gr [= sg.u])]

structure Same (a b u v f c d s t g) : Prop where
  x : xs a b u v f = xs c d s t g ∧ mx a b u v = mx c d s t
  e : kind a b u v = kind c d s t ∧ (Si a b u v f ↔ Si c d s t g) ∧ (Ow a b u v f ↔ Ow c d s t g) ∧ feat a b u v f = feat c d s t g ∧
    (Po a b u v f ↔ Po c d s t g) ∧ (Po a b u v (core a b f) ↔ Po c d s t (core c d g))
  vl : ∀ {V}, Sy V → ∀ p, vl V p a b u v f = vl V p c d s t g

theorem same_tr : Same b a v u (tr f) a b u v f := by
  have k {a b u v f} : Po a b u v f → Po b a v u (tr f) := Or.imp_right fun ⟨x, y, p, q, r⟩ => ⟨y, x, p, q.symm, fun i j p n => r j i p n.symm⟩
  refine ⟨⟨add_comm .., mx_tr ..⟩, ⟨?_, .rfl, .rfl, sum_comm.trans ?_, ⟨k, k⟩, core_tr .. ▸ ⟨k, k⟩⟩, fun h p => ?_⟩
  --> ⊢ kind b a v u = kind a b u v
  · rw [kind.u, kind.u, fam_tr]; /-> ⊢ (if b ≤ cut b v ∨ a ≤ cut a u ∨ b + 3 < v ∨ a + 3 < u then 4 else if 0 < cut b v + cut a u then 1 else if rng b v + rng a u = 0 then 0 else 3 - fam (a + rng a u) (b + rng b v)) = if a ≤ cut a u ∨ b ≤ cut b v ∨ a + 3 < u ∨ b + 3 < v then 4 else if 0 < cut a u + cut b v then 1 else if rng a u + rng b v = 0 then 0 else 3 - fam (a + rng a u) (b + rng b v) -/ lia
  --> ⊢ ∑ y ∈ range 3, ∑ x ∈ range 3, ind (tr f (↑(ox b v) + ↑y - 3) (↑(ox a u) + ↑x - 3)) * ww (kap b v y) (kap a u x) = feat a b u v f
  · simp only [feat, ww.u, tr, min_comm, max_comm]
  --> V✝ : Fn ℤ;  h : Sy V✝;  p : ℕ  ⊢ vl V✝ p b a v u (tr f) = vl V✝ p a b u v f
  · rw [vl, vl, ← h.tr]; congr 1; ext; /-> x✝¹ x✝ : ℤ  ⊢ tr (nx p b a v u (tr f)) x✝¹ x✝ ↔ nx p a b u v f x✝¹ x✝ -/ exact and_congr_right' (by omega)
theorem Mo.same (h : Mo a b u v) : Same a b (a + 3 - u) v (RSA.mir a f) a b u v f := by
  have e := ax_mir h.l.2.2.1 h.pos
  --> e : cut a (a + 3 - u) = cut a u ∧ rng a (a + 3 - u) = rng a u ∧ ↑(sx a (a + 3 - u)) = ↑a + 3 - ↑(sx a u) ∧ ↑(ox a (a + 3 - u)) = ↑a + 3 - ↑(ox a u)
  have o (f) : Ow a b (a + 3 - u) v (RSA.mir a f) ↔ Ow a b u v f := by gr [Ow, RSA.mir]
  have k (f) : Po a b (a + 3 - u) v (RSA.mir a f) ↔ Po a b u v f := or_congr (o f) ((Equiv.subLeft (a - 1 : ℤ)).exists_congr fun x => exists_congr fun y =>
    and_congr_right' (and_congr (by rw [Equiv.subLeft_apply]; omega) ((Equiv.subLeft (a - 1 : ℤ)).forall_congr fun i => forall₂_congr fun j _ => by simp only [Equiv.subLeft_apply]; /-> x y i j : ℤ;  x✝ : RSA.mir a f i j  ⊢ ¬adj (3 * ↑(ox a (a + 3 - u)) - ↑(sx a (a + 3 - u)) - 4 - x) (3 * ↑(ox b v) - ↑(sx b v) - 4 - y) i j ↔ ¬adj (3 * ↑(ox a u) - ↑(sx a u) - 4 - (↑a - 1 - x)) (3 * ↑(ox b v) - ↑(sx b v) - 4 - y) (↑a - 1 - i) j -/ omega)))
  refine ⟨by simp only [xs, xa, xf, xo.u, mx.u, RSA.mir, RSA.tr, e, and_true]; ring_nf, ⟨?_, by gr [Si, RSA.mir], o f, sum_congr rfl fun j _ => ?_, k f, core_mir .. ▸ k _⟩, fun s p => ?_⟩
  --> ⊢ kind a b (a + 3 - u) v = kind a b u v
  · simp [kind.u, e, h.l.2.2.1.not_gt, (Nat.sub_le ..).not_gt]
  --> j : ℕ;  x✝ : j ∈ range 3
  --> ⊢ ∑ i ∈ range 3, ind (RSA.mir a f (↑(ox a (a + 3 - u)) + ↑i - 3) (↑(ox b v) + ↑j - 3)) * Numerics.ww (Numerics.kap a (a + 3 - u) i) (Numerics.kap b v j) = ∑ i ∈ range 3, ind (f (↑(ox a u) + ↑i - 3) (↑(ox b v) + ↑j - 3)) * Numerics.ww (Numerics.kap a u i) (Numerics.kap b v j)
  · rw [← sum_range_reflect]; refine sum_congr rfl fun i hi => ?_
    --> i : ℕ;  hi : i ∈ range 3
    --> ⊢ ind (RSA.mir a f (↑(ox a (a + 3 - u)) + ↑(3 - 1 - i) - 3) (↑(ox b v) + ↑j - 3)) * Numerics.ww (Numerics.kap a (a + 3 - u) (3 - 1 - i)) (Numerics.kap b v j) = …
    rw [mem_range] at hi; rw [kap_mir h.l.2.2.1 h.pos hi, RSA.mir]; congr 3; /-> hi : i < 3  ⊢ ↑a - 1 - (↑(ox a (a + 3 - u)) + ↑(3 - 1 - i) - 3) = ↑(ox a u) + ↑i - 3 -/ omega
  --> V✝ : Fn ℤ;  s : Sy V✝;  p : ℕ  ⊢ vl V✝ p a b (a + 3 - u) v (RSA.mir a f) = vl V✝ p a b u v f
  · have := h.x
    --> this : Ax a u
    rw [vl, vl, ← s.mir, e.1]; congr 1; ext; /-> x✝¹ x✝ : ℤ  ⊢ RSA.mir (a - cut a u) (nx p a b (a + 3 - u) v (RSA.mir a f)) x✝¹ x✝ ↔ nx p a b u v f x✝¹ x✝ -/ exact and_congr (by rw [RSA.mir]; congr! 1; omega) (by omega)

def Mv (F : ℕ → ℕ → Fn γ) := ∀ ⦃a b u v f c d s t g⦄, Same a b u v f c d s t g → F a b u v f = F c d s t g
def MF (F : ℕ → ℕ → Fn γ) : Fn γ := fun a b f => ms a b fun u v => F a b u v f
def hs (F : ℕ → ℕ → Fn γ) (p m : ℕ) : Fn γ := fun a b f => ms a b fun u v => if 2 * px b v p ≤ b + 2 + m then F a b u v f else 0

variable {F : ℕ → ℕ → Fn γ} {V W : Fn ℤ}

theorem Mv.sy (h : Mv F) : Sy (MF F) := ⟨fun _ _ _ => ms_mir fun _ _ m => h m.same, fun _ _ _ => ms_tr fun _ _ _ => h same_tr⟩
theorem Mv.mir (h : Mv F) : hs F p s a b (mir a f) = hs F p s a b f := ms_mir fun _ _ m => by rw [h m.same]
theorem Mv.split (h : Mv F) (p) : MF F a b f = hs F p 1 a b f + hs F p 0 a b (flp b f) := by
  rw [show hs F p 0 a b (flp b f) = ms a b fun u v => if 2 * px b v p ≤ b + 2 + 1 then 0 else F a b u v f from
    ((ms_tr fun _ _ _ => rfl).trans (ms_mir fun _ _ _ => rfl)).trans (ms_tr fun u v m => ?_)]
  --> ⊢ MF F a b f = hs F p 1 a b f + ms a b fun u v => if 2 * px b v p ≤ b + 2 + 1 then 0 else F a b u v f
  · simp [MF, hs, ms, ← sum_add_distrib, ite_add_ite]
  --> u v : ℕ;  m : Mo a b u v
  --> ⊢ (if 2 * px b (b + 3 - v) p ≤ b + 2 + 0 then F a b u (b + 3 - v) (flp b f) else 0) = if 2 * px b v p ≤ b + 2 + 1 then 0 else F a b u v f
  rw [show flp b f = tr (RSA.mir b (tr f)) from rfl, h same_tr, h m.tr.same, h same_tr, ← ite_not, px.u, px.u]
  --> ⊢ (if ¬(2 * if p < 2 then sx b (b + 3 - v) else ox b (b + 3 - v)) ≤ b + 2 + 0 then 0 else F a b u v f) = if (2 * if p < 2 then sx b v else ox b v) ≤ b + 2 + 1 then 0 else F a b u v f
  exact if_congr (by have := ax_mir m.l.2.2.2 m.tr.pos; split_ifs <;> omega) rfl rfl

theorem mv_tm (s : Sy V) (p) : Mv (tm V p) := fun _ _ _ _ _ _ _ _ _ _ h => by simp only [tm, tc, h.x, am, rt, h.e, h.vl s]
theorem mv_xm (s : Sy V) (w) : Mv (xm V w) := fun _ _ _ _ _ _ _ _ _ _ h => by simp only [xm, rt, h.e, h.vl s]
theorem mv_nm : Mv nm := fun _ _ _ _ _ _ _ _ _ _ h => by simp only [nm, h.e]
theorem mv_hm : Mv hm := fun _ _ _ _ _ _ _ _ _ _ h => by simp only [hm, rt, h.e]
theorem sy_QQ : Sy QQ := ⟨by simp [QQ, QR_mir], QQ_tr⟩

def LV (a b : ℕ) (f : Cf) := QQ a b (core a b f) / 4
def del (f : Cf) (u v x y : ℤ) := f x y ∧ ¬ adj u v x y
def ky (a b : ℕ) := (min a b * 16 + max a b) * 64
/-- The caps of the levels that a placement skips. -/
def SK (a b : ℕ) (f : Cf) (x y : ℤ) := if f x y then ∑ k ∈ Ioo (LV a b (del f x y)) (LV a b f), cap (ky a b + k) else 0
def NN (a b : ℕ) (f : Cf) := ∑ y ∈ range b, ∑ x ∈ range a, SK a b f x y
theorem sy_NN : Sy NN := by
  refine ⟨fun a b f => sum_congr rfl fun y _ => (sum_range_reflect ..).symm.trans (sum_congr rfl fun x h => ?_), fun a b f => sum_comm.trans ?_⟩
  --> a b : ℕ;  f : Cf;  y : ℕ;  x✝ : y ∈ range b;  x : ℕ;  h : x ∈ range a
  --> ⊢ SK a b (mir a f) ↑(a - 1 - x) ↑y = SK a b f ↑x ↑y
  · rw [mem_range] at h; rw [ω((a - 1 - x : ℕ) = (a - 1 - x : ℤ))]
    --> h : x < a  ⊢ SK a b (mir a f) (↑a - 1 - ↑x) ↑y = SK a b f ↑x ↑y
    simp only [SK, LV, show del (mir a f) (a - 1 - x) y = mir a (del f x y) by ext; exact and_congr_right' (by omega), sy_QQ.core.mir]; /-> ⊢ (if mir a f (↑a - 1 - ↑x) ↑y then ∑ x ∈ Ioo (QQ a b (core a b (del f ↑x ↑y)) / 4) (QQ a b (core a b f) / 4), cap (ky a b + x) else 0) = if f ↑x ↑y then ∑ x ∈ Ioo (QQ a b (core a b (del f ↑x ↑y)) / 4) (QQ a b (core a b f) / 4), cap (ky a b + x) else 0 -/ simp [mir]
  --> a b : ℕ;  f : Cf  ⊢ ∑ y ∈ range b, ∑ x ∈ range a, SK b a (tr f) ↑y ↑x = NN a b f
  · simp only [NN, SK, LV, show ∀ x y, del (tr f) x y = tr (del f y x) by intros; ext; exact and_congr_right' (by omega), sy_QQ.core.tr, ky, min_comm, max_comm]; /-> ⊢ (∑ x ∈ range b, ∑ x_1 ∈ range a, if tr f ↑x ↑x_1 then ∑ x ∈ Ioo (QQ a b (core a b (del f ↑x_1 ↑x)) / 4) (QQ a b (core a b f) / 4), cap ((min a b * 16 + max a b) * 64 + x) else 0) = ∑ y ∈ range b, ∑ x ∈ range a, if f ↑x ↑y then ∑ k ∈ Ioo (QQ a b (core a b (del f ↑x ↑y)) / 4) (QQ a b (core a b f) / 4), cap ((min a b * 16 + max a b) * 64 + k) else 0 -/ rfl

/-- What an entry is computed from: whether it is shifted, its level, its packed rates, its unshifted value, its packed frontier, and its spare caps. -/
structure St where
  on : Prop
  l : ℕ
  h : ℕ
  v : ℤ
  X : ℤ → ℕ
  N : ℕ
def St.x (s : St) := s.X (s.v / P16)
def St.e (s : St) := mag s.l s.h s.x (worst s.h s.x)
def St.w (s : St) := un (s.l * 128 + s.e) % P32 + 1
def St.c (s : St) := boost (cap s.l) s.h (min (lack (cap s.l) s.h s.x (worst s.h s.x) s.e) s.N)
def St.k (s : St) : ℤ := ((room s.c s.h s.x (worst s.h s.x) s.e + 400 * (s.w * hr s.h) : ℕ) - (worst s.h s.x + s.h / P40 * P20 : ℕ)) / (s.w * hr s.h : ℕ)
def St.d (s : St) : ℤ := if s.on then (s.k - 400) * s.w * P16 else 0
def HH (a b : ℕ) (f : Cf) := QQ a b f + 256 * MF hm a b f
def src (a b : ℕ) : ℤ := if a = 1 ∧ b = 1 then (SIDE - 1) * P53 else 0
def tot (V : Fn ℤ) (a b : ℕ) (f : Cf) := ∑ p ∈ range 4, MF (tm V p) a b f + src a b
def Step (V : Fn ℤ) (a b : ℕ) (f : Cf) : St :=
  ⟨fam (a + 1) (b + 1) ≠ 1 ∧ MF nm a b f ≠ 0, ky a b + QQ a b f / 4, HH a b f, tot V a b f / hr (HH a b f), fun w => MF (xm V w) a b f, NN a b f⟩
seal_defs St.c St.x St.e St.w St.k St.d

theorem Sy.step (s : Sy V) : Sy (Step V) := by
  constructor <;> intro a b f <;> simp only [Step, tot, HH]
  --> a b : ℕ;  f : Cf  ⊢ (long)
  · simp only [(mv_tm s _).sy.mir, (mv_xm s _).sy.mir, mv_nm.sy.mir, mv_hm.sy.mir, sy_QQ.mir, sy_NN.mir]
  --> a b : ℕ;  f : Cf  ⊢ (long)
  · simp only [(mv_tm s _).sy.tr, (mv_xm s _).sy.tr, mv_nm.sy.tr, mv_hm.sy.tr, QQ_tr, sy_NN.tr, fam_tr (a + 1), ky, src, min_comm, max_comm, and_comm]

def meas (a b : ℕ) (f : Cf) : ℕ ×ₗ ℕ := toLex (a + b, MF nm a b (core a b f))
def VV (a b : ℕ) (f : Cf) : ℤ :=
  let s := Step (fun c d g => if meas c d g < meas a b f then VV c d g else 0) a b (core a b f)
  s.v + s.d
termination_by meas a b f
decreasing_by assumption
def SS (a b : ℕ) (f : Cf) := Step VV a b (core a b f)

theorem sy_VV : Sy VV := by
  have m : Sy meas := ⟨by simp [meas, mv_nm.sy.core.mir], by simp [meas, mv_nm.sy.core.tr, add_comm]⟩
  suffices ∀ n a b f, meas a b f = n → VV a b (mir a f) = VV a b f ∧ VV b a (tr f) = VV a b f from ⟨fun _ _ _ => (this _ _ _ _ rfl).1, fun _ _ _ => (this _ _ _ _ rfl).2⟩
  --> ⊢ ∀ (n : Lex (ℕ × ℕ)) (a b : ℕ) (f : Cf), meas a b f = n → VV a b (mir a f) = VV a b f ∧ VV b a (tr f) = VV a b f
  intro n
  --> n : Lex (ℕ × ℕ)
  --> ⊢ ∀ (a b : ℕ) (f : Cf), meas a b f = n → VV a b (mir a f) = VV a b f ∧ VV b a (tr f) = VV a b f
  induction n using WellFoundedLT.induction with | _ n ih
  --> ih : ∀ y < n, ∀ (a b : ℕ) (f : Cf), meas a b f = y → VV a b (mir a f) = VV a b f ∧ VV b a (tr f) = VV a b f
  have s : Sy fun c d g => if meas c d g < n then VV c d g else 0 :=
    ⟨fun _ _ _ => ite_congr (by rw [m.mir]) (fun h => (ih _ h _ _ _ rfl).1) fun _ => rfl, fun _ _ _ => ite_congr (by rw [m.tr]) (fun h => (ih _ h _ _ _ rfl).2) fun _ => rfl⟩
  intro a b f e; unfold VV
  --> a b : ℕ;  f : Cf;  e : meas a b f = n  ⊢ (long)
  simp only [m.mir, m.tr, e, s.step.core.mir, s.step.core.tr, and_self]
theorem sy_SS : Sy SS := sy_VV.step.core

theorem inner (h : 2 ≤ u ∧ u ≤ a + 1 ∧ 2 ≤ v ∧ v ≤ b + 1) : kind a b u v = 0 := by rw [kind.u, cut.u, cut.u, rng.u, rng.u]; /-> ⊢ (if (a ≤ if u = 0 ∨ u = a + 3 then 1 else 0) ∨ (b ≤ if v = 0 ∨ v = b + 3 then 1 else 0) ∨ a + 3 < u ∨ b + 3 < v then 4 else if 0 < (if u = 0 ∨ u = a + 3 then 1 else 0) + if v = 0 ∨ v = b + 3 then 1 else 0 then 1 else if ((if u = 1 ∨ u = a + 2 then 1 else 0) + if v = 1 ∨ v = b + 2 then 1 else 0) = 0 then 0 else 3 - fam (a + if u = 1 ∨ u = a + 2 then 1 else 0) (b + if v = 1 ∨ v = b + 2 then 1 else 0)) = 0 -/ gr [Nat.min_def]
theorem num_lt {x y} (h : Le g f) (i : inb a b x y) (p : f x y) (q : ¬ g x y) : MF nm a b g < MF nm a b f := by
  have k := @inner a b (x + 2).toNat (y + 2).toNat (by omega)
  --> k : kind a b (x + 2).toNat (y + 2).toNat = 0
  refine sum_lt_sum (by gr [nm, Si, ind]) ⟨((x + 2).toNat, (y + 2).toNat), by simp [mo_iff, k], ?_⟩
  --> ⊢ (fun u v => nm a b u v g) ((x + 2).toNat, (y + 2).toNat).1 ((x + 2).toNat, (y + 2).toNat).2 < (fun u v => nm a b u v f) ((x + 2).toNat, (y + 2).toNat).1 ((x + 2).toNat, (y + 2).toNat).2
  simp (disch := omega) [nm, k, Si, sx.u, if_neg, max_eq_left, p, q]
theorem vl_two : vl V 2 = vl V 0 ∧ vl V 3 = vl V 1 := ⟨rfl, rfl⟩
theorem Mo.nx (h : Mo a b u v) (k : kind a b u v ≠ 1) : a - cut a u = a ∧ b - cut b v = b ∧ sx a u = u ∧ sx b v = v ∧ ∀ p f, nx p a b u v f = rm p a b u v f := by
  have := h.x; have := h.y; have := h.k
  --> this✝¹ : Ax a u;  this✝ : Ax b v
  --> this : (rng a u + rng b v = 0 ∧ kind a b u v = 0 ∧ cut a u + cut b v = 0 ∨ kind a b u v = 1 ∧ 0 < cut a u + cut b v) ∨ 0 < rng a u + rng b v ∧ cut a u + cut b v = 0 ∧ 2 ≤ kind a b u v ∧ kind a b u v + fam (a + rng a u) (b + rng b v) = 3
  refine ⟨by omega, by omega, by omega, by omega, fun p f => ?_⟩
  --> p : ℕ;  f : Cf
  ext; /-> x✝¹ x✝ : ℤ  ⊢ RSA.nx p a b u v f x✝¹ x✝ ↔ rm p a b u v f x✝¹ x✝ -/ simp [RSA.nx, sh, ω(1 - u = 0 ∧ 1 - v = 0)]

theorem VV_eq (a b f) : VV a b f = (SS a b f).v + (SS a b f).d := by
  rw [VV, SS]
  --> ⊢ (Step (fun c d g => if meas c d g < meas a b f then VV c d g else 0) a b (core a b f)).v + (Step (fun c d g => if meas c d g < meas a b f then VV c d g else 0) a b (core a b f)).d = (Step VV a b (core a b f)).v + (Step VV a b (core a b f)).d
  set W := fun c d g => if meas c d g < meas a b f then VV c d g else 0
  --> ⊢ (Step W a b (core a b f)).v + (Step W a b (core a b f)).d = …
  have k {u v} (m : Mo a b u v) (k : kind a b u v = 1) (p) : vl W p a b u v (core a b f) = vl VV p a b u v (core a b f) :=
    if_pos (Prod.Lex.left _ _ (by have := m.k; have := m.l; /-> u v : ℕ;  m : Mo a b u v;  k : kind a b u v = 1;  p : ℕ;  this✝ : (rng a u + rng b v = 0 ∧ kind a b u v = 0 ∧ cut a u + cut b v = 0 ∨ kind a b u v = 1 ∧ 0 < cut a u + cut b v) ∨ 0 < rng a u + rng b v ∧ cut a u + cut b v = 0 ∧ 2 ≤ kind a b u v ∧ kind a b u v + fam (a + rng a u) (b + rng b v) = 3;  this : cut a u < a ∧ cut b v < b ∧ u ≤ a + 3 ∧ v ≤ b + 3  ⊢ a - cut a u + (b - cut b v) < a + b -/ omega))
  have l {u v} (m : Mo a b u v) (p : Po a b u v (core a b f)) : vl W 0 a b u v (core a b f) = vl VV 0 a b u v (core a b f) := by
    by_cases e : kind a b u v = 1
    --> e : kind a b u v = 1
    · exact k m e 0
    --> e : ¬kind a b u v = 1
    obtain ⟨x, y, p, q⟩ : ∃ x y, core a b f x y ∧ adj (sx a u - 2) (sx b v - 2) x y := by
      obtain p | ⟨x, y, p, q, -⟩ := p
      --> p : Ow a b u v (core a b f)
      exacts [⟨_, _, p, by have := m.x; omega, by have := m.y; omega⟩, ⟨x, y, p, q⟩]
    simp only [vl, m.nx e]
    --> ⊢ W a b (rm 0 a b u v (core a b f)) = VV a b (rm 0 a b u v (core a b f))
    exact if_pos (Prod.Lex.right _ (num_lt (fun _ _ h => h.m.1) p.i p fun h => by have := h.m.2; /-> h : core a b (rm 0 a b u v (core a b f)) x y;  this : 0 % 2 = 1 ∨ ¬adj (↑(sx a u) - 2) (↑(sx b v) - 2) x y  ⊢ False -/ omega))
  clear_value W
  have h1 (w) : MF (xm W w) a b (core a b f) = MF (xm VV w) a b (core a b f) := ms_congr fun u v m => by simp +contextual only [xm, l m]
  have h2 (p) : MF (tm W p) a b (core a b f) = MF (tm VV p) a b (core a b f) := ms_congr fun u v m => by
    --> p u v : ℕ;  m : Mo a b u v  ⊢ tm W p a b u v (core a b f) = tm VV p a b u v (core a b f)
    by_cases e : kind a b u v = 1
    --> e : kind a b u v = 1
    · rw [tm, tm, k m e]
    --> e : ¬kind a b u v = 1
    by_cases h : p = 2
    --> h : p = 2
    · by_cases o : Ow a b u v (core a b f)
      --> o : Ow a b u v (core a b f)
      · simp only [tm, h, vl_two, l m (.inl o)]
      --> o : ¬Ow a b u v (core a b f)
      · simp [tm, tc, h, am, rt, o]
    --> h : ¬p = 2
    · simp [tm, tc, xs_zero m e, sg.u, e, h]
  simp only [Step, tot, h1, h2]

theorem VV_core (h : core a b f = core a b g) : VV a b f = VV a b g := by simp only [VV_eq, SS, h]
theorem rt_em (h : Em f) : rt a b u v f = 0 := if_neg (h _ _)
theorem num_em (h : Em f) : MF nm a b f = 0 := sum_eq_zero fun _ _ => if_neg fun p => h _ _ p.2
theorem d_em (h : Em (core a b f)) : (SS a b f).d = 0 := by rw [St.d.u]; /-> ⊢ (if (SS a b f).on then ((SS a b f).k - 400) * ↑(SS a b f).w * 65536 else 0) = 0 -/ exact if_neg fun p => p.2 (num_em h)
theorem VV_em (h : Em (core a b f)) : VV a b f = 0 := by
  rw [VV_eq, d_em h]; /-> ⊢ (SS a b f).v + 0 = 0 -/ simp [SS, Step, show HH a b (core a b f) = 0 by simp [HH, QQ, QR, Pq, h, MF, ms, hm, rt_em h], hr.u]

end
end RSA
end

section -- S.Bits


/-! Bit masks as sets of cells. -/
namespace RSA
open Finset Classical Numerics Chance
noncomputable section
set_option maxHeartbeats 400000

variable {n m i j k w z a b : ℕ} {x y : ℤ} {g : ℕ → ℕ} {γ : Type} [AddCommMonoid γ]

theorem bit_eq : bit w i = ind (w.testBit i) := by rw [bit.u, pw.u, ← Nat.toNat_testBit]; /-> ⊢ (w.testBit i).toNat = ind (w.testBit i = true) -/ cases w.testBit i <;> simp
theorem enc_succ : enc (n + 1) g = 2 * enc n (fun j => g (j + 1)) + min (g 0) 1 := by
  simp only [enc.u, pw.u, sum_range_succ', mul_sum, pow_succ', mul_left_comm, pow_zero, mul_one]
theorem enc_bit : (enc n g).testBit j ↔ j < n ∧ g j ≠ 0 := by
  induction n generalizing g j with
  --> ⊢ (enc 0 g).testBit j = true ↔ j < 0 ∧ g j ≠ 0
  | zero => simp [enc.u]
  | succ n ih =>
    --> ih : ∀ {j : ℕ} {g : ℕ → ℕ}, (enc n g).testBit j = true ↔ j < n ∧ g j ≠ 0
    --> ⊢ (enc (n + 1) g).testBit j = true ↔ j < n + 1 ∧ g j ≠ 0
    obtain _ | j := j
    --> ⊢ (enc (n + 1) g).testBit 0 = true ↔ 0 < n + 1 ∧ g 0 ≠ 0
    · simp [enc_succ]; /-> ⊢ min (g 0) 1 % 2 = 1 ↔ ¬g 0 = 0 -/ omega
    --> ⊢ (enc (n + 1) g).testBit (j + 1) = true ↔ j + 1 < n + 1 ∧ g (j + 1) ≠ 0
    · simp [Nat.testBit_succ, enc_succ, Nat.mul_add_div, ω(min (g 0) 1 / 2 = 0), ih]
theorem enc_lt (n g) : enc n g < 2 ^ n := Nat.lt_pow_two_of_testBit _ fun i h => Bool.eq_false_iff.2 fun e => (enc_bit.1 e).1.not_ge h

theorem pop_le (n w) : pop n w ≤ n := by fun_induction pop <;> omega
theorem sum_sel (n w) (g : ℕ → γ) : ∑ j ∈ range (pop n w), g (sel n w j) = ∑ i ∈ range n, if w.testBit i then g i else 0 := by
  induction n generalizing w g with
  --> ⊢ ∑ j ∈ range (pop 0 w), g (sel 0 w j) = ∑ i ∈ range 0, if w.testBit i = true then g i else 0
  | zero => rw [pop]; /-> ⊢ ∑ j ∈ range (if 0 = 0 then 0 else w % 2 + pop (0 - 1) (w / 2)), g (sel 0 w j) = … -/ simp
  | succ n ih =>
    --> ih : ∀ (w : ℕ) (g : ℕ → γ), ∑ j ∈ range (pop n w), g (sel n w j) = ∑ i ∈ range n, if w.testBit i = true then g i else 0
    --> ⊢ ∑ j ∈ range (pop (n + 1) w), g (sel (n + 1) w j) = ∑ i ∈ range (n + 1), if w.testBit i = true then g i else 0
    rw [pop, sum_range_succ']; unfold sel
    --> ⊢ ∑ x ∈ range (if n + 1 = 0 then 0 else w % 2 + pop (n + 1 - 1) (w / 2)), g (if n + 1 = 0 then 0 else if x < w % 2 then 0 else sel (n + 1 - 1) (w / 2) (x - w % 2) + 1) = (∑ k ∈ range n, if w.testBit (k + 1) = true then g (k + 1) else 0) + if w.testBit 0 = true then g 0 else 0
    simp only [Nat.testBit_succ, ← ih, add_comm (w % 2)]
    --> ⊢ ∑ x ∈ range (if n + 1 = 0 then 0 else pop (n + 1 - 1) (w / 2) + w % 2), … = ∑ j ∈ range (pop n (w / 2)), g (sel n (w / 2) j + 1) + …
    rcases w.mod_two_eq_zero_or_one with h | h <;> simp [h, sum_range_succ']
theorem sum_enc (n p) (g : ℕ → γ) : ∑ j ∈ range (pop n (enc n p)), g (sel n (enc n p) j) = ∑ i ∈ range n, if p i = 0 then 0 else g i :=
  (sum_sel ..).trans (sum_congr rfl (by simp +contextual [enc_bit]))

def cf (w : ℕ) (x y : ℤ) := inb 8 7 x y ∧ w.testBit (x + 8 * y).toNat
def rb (w : ℕ) (x : ℤ) := (0 ≤ x ∧ x < 8) ∧ w.testBit x.toNat

theorem tb_lt (h : w.testBit i) (l : w < 2 ^ n) : i < n := (Nat.pow_lt_pow_iff_right (by simp)).1 ((Nat.ge_two_pow_of_testBit h).trans_lt l)
theorem cf_at (h : i < 56) : cf w (i % 8) (i / 8) ↔ w.testBit i := by rw [cf, Int.emod_add_mul_ediv]; /-> ⊢ inb 8 7 (↑i % 8) (↑i / 8) ∧ w.testBit (↑i).toNat = true ↔ w.testBit i = true -/ exact and_iff_right (by omega)
theorem rb_at (h : i < 8) : rb w i ↔ w.testBit i := and_iff_right (by omega)
theorem cf_le (l : w < 2 ^ 56) (h : Le (cf w) (cf z)) : w ≤ z := Nat.le_of_testBit fun _ p => (cf_at (tb_lt p l)).1 (h _ _ ((cf_at (tb_lt p l)).2 p))
theorem rb_le (l : w < 2 ^ 8) (h : ∀ x, rb w x → rb z x) : w ≤ z := Nat.le_of_testBit fun _ p => (h _ ((rb_at (tb_lt p l)).2 p)).2
@[simp] theorem cf_zero : ¬ cf 0 x y := by simp [cf]
@[simp] theorem rb_zero : ¬ rb 0 x := by simp [rb]
theorem cf_em (l : w < 2 ^ 56) : w = 0 ↔ Em (cf w) := ⟨by simp +contextual [Em], fun h => Nat.le_zero.1 (cf_le l (by simp [Le, h]))⟩
theorem rb_em (l : w < 256) : w = 0 ↔ ∀ x, ¬ rb w x := ⟨by simp +contextual, fun h => Nat.le_zero.1 (rb_le l (by simp [h]))⟩
@[simp] theorem rb_mod : rb (w % 256) x ↔ rb w x := and_congr_right fun h => by simp [Nat.testBit_mod_two_pow w 8, h]
theorem rb_row (h : j < 7) : rb (w / 2 ^ (8 * j)) x ↔ cf w x j := by rw [rb, cf, Nat.testBit_div_two_pow]; /-> ⊢ (0 ≤ x ∧ x < 8) ∧ w.testBit (x.toNat + 8 * j) = true ↔ inb 8 7 x ↑j ∧ w.testBit (x + 8 * ↑j).toNat = true -/ grind
theorem cf_enc (l : n ≤ 56) : cf (enc n g) x y ↔ (inb 8 7 x y ∧ x + 8 * y < n) ∧ g (x + 8 * y).toNat ≠ 0 := by rw [cf, enc_bit]; /-> ⊢ inb 8 7 x y ∧ (x + 8 * y).toNat < n ∧ g (x + 8 * y).toNat ≠ 0 ↔ … -/ omega
theorem rb_enc : rb (enc 8 g) x ↔ (0 ≤ x ∧ x < 8) ∧ g x.toNat ≠ 0 := by rw [rb, enc_bit]; /-> ⊢ (0 ≤ x ∧ x < 8) ∧ x.toNat < 8 ∧ g x.toNat ≠ 0 ↔ (0 ≤ x ∧ x < 8) ∧ g x.toNat ≠ 0 -/ omega
theorem cf_bit (x y) (h : inb 8 7 x y ∧ i = x + 8 * y) : bit w i = ind (cf w x y) := by rw [bit_eq, cf, and_iff_right h.1, ← h.2]; /-> ⊢ ind (w.testBit i = true) = ind (w.testBit (↑i).toNat = true) -/ rfl

@[simp] theorem bytes : and8 z < 256 ∧ or8 z < 256 ∧ dil z < 256 ∧ ct z < 256 ∧ crow z < 256 ∧ lk z < 256 := by
  simp only [and8.u, or8.u, dil.u, ct.u, crow.u, lk.u, trace.u, last.u, show ∀ g, enc 8 g < 256 from enc_lt 8]; /-> ⊢ True ∧ True ∧ True ∧ fl (mask (idn (z / 16))) (tgt (clv (z / 32) * 16 + z % 16)) / pw (8 * (rows (clv (z / 32)) - 1)) % 256 < 256 ∧ fl (mask (idn ((z * 16 + 11) / 16))) (tgt (clv ((z * 16 + 11) / 32) * 16 + (z * 16 + 11) % 16)) / pw (8 * (rows (clv ((z * 16 + 11) / 32)) - 1)) % 256 < 256 ∧ True -/ lia
theorem byte (l : z < 256) : (w * 256 + z) / 256 = w ∧ (w * 256 + z) % 256 = z := by omega
theorem rb_and (l : z < 256) : rb (and8 (w * 256 + z)) x ↔ rb w x ∧ rb z x := by simp only [and8.u, rb_enc, byte l]; simp [bit_eq, rb]; /-> ⊢ (0 ≤ x ∧ x < 8) ∧ w.testBit x.toNat = true ∧ z.testBit x.toNat = true ↔ ((0 ≤ x ∧ x < 8) ∧ w.testBit x.toNat = true) ∧ (0 ≤ x ∧ x < 8) ∧ z.testBit x.toNat = true -/ tauto
theorem rb_or (l : z < 256) : rb (or8 (w * 256 + z)) x ↔ rb w x ∨ rb z x := by simp only [or8.u, rb_enc, byte l]; /-> ⊢ (0 ≤ x ∧ x < 8) ∧ bit w x.toNat + bit z x.toNat ≠ 0 ↔ rb w x ∨ rb z x -/ gr [= bit_eq, rb, ind]
theorem rb_dil (l : z < 256) : rb (dil z) x ↔ (0 ≤ x ∧ x < 8) ∧ ∃ u, rb z u ∧ nr u x := by
  rw [dil.u, rb_enc]; refine and_congr_right fun h => ?_
  --> h : 0 ≤ x ∧ x < 8
  --> ⊢ bit z (x.toNat - 1) + bit z x.toNat + bit z (x.toNat + 1) ≠ 0 ↔ ∃ u, rb z u ∧ nr u x
  simp only [fun u => ω(nr u x ↔ u = x - 1 ∨ u = x ∨ u = x + 1), and_or_left, exists_or, exists_eq_right]; have := (@tb_lt 8 8 z · l); simp [bit_eq, rb]; /-> this : z.testBit 8 = true → 8 < 8  ⊢ z.testBit (x.toNat - 1) = false → z.testBit x.toNat = false → z.testBit (x.toNat + 1) = true ↔ (1 ≤ x ∧ x ≤ 8) ∧ z.testBit (x.toNat - 1) = true ∨ (0 ≤ x ∧ x < 8) ∧ z.testBit x.toNat = true ∨ (0 ≤ x + 1 ∧ x + 1 < 8) ∧ z.testBit (x + 1).toNat = true -/ gr []

theorem cf_rows (w) (g : ℕ → ℕ) (e : w = ∑ j ∈ range 7, g j % 256 * 2 ^ (8 * j)) : w < 2 ^ 56 ∧ ∀ x y, cf w x y ↔ ∃ j < 7, y = (j : ℕ) ∧ rb (g j) x := by
  simp [sum_range_succ] at e
  --> e : w = g 0 % 256 + g 1 % 256 * 256 + g 2 % 256 * 65536 + g 3 % 256 * 16777216 + g 4 % 256 * 4294967296 + g 5 % 256 * 1099511627776 + g 6 % 256 * 281474976710656
  have k {j : ℕ} {x} (h : j < 7) : cf w x j ↔ rb (g j) x := by rw [← rb_row h, ← rb_mod, ← @rb_mod (g j)]; congr! 1; /-> ⊢ w / 2 ^ (8 * j) % 256 = g j % 256 -/ interval_cases j <;> omega
  exact ⟨by omega, fun x y => ⟨fun h => by have := h.1; lift y to ℕ using this.2.2.1; exact ⟨y, by omega, rfl, (k (by omega)).1 h⟩, fun ⟨j, l, e, h⟩ => e ▸ (k l).2 h⟩⟩
theorem cf_iff : cf w x y ↔ ∃ j < 7, y = (j : ℕ) ∧ rb (w / 2 ^ (8 * j)) x :=
  ⟨fun h => by have := h.1; lift y to ℕ using this.2.2.1; exact ⟨y, by omega, rfl, (rb_row (by omega)).2 h⟩, fun ⟨j, l, e, h⟩ => e ▸ (rb_row l).1 h⟩
theorem cf_band : band w z < 2 ^ 56 ∧ ∀ x y, cf (band w z) x y ↔ cf w x y ∧ cf z x y := by
  refine (cf_rows _ (fun j => and8 (w / 2 ^ (8 * j) % 256 * 256 + z / 2 ^ (8 * j) % 256)) (by simp [band.u, sum_range_succ, add_assoc])).imp_right fun h x y => ?_
  --> h : ∀ (x y : ℤ), cf (band w z) x y ↔ ∃ j < 7, y = ↑j ∧ rb (and8 (w / 2 ^ (8 * j) % 256 * 256 + z / 2 ^ (8 * j) % 256)) x
  --> x y : ℤ
  rw [h]; simp only [cf_iff, rb_and (Nat.mod_lt _ _), rb_mod, Nat.ofNat_pos]
  --> ⊢ (∃ j < 7, y = ↑j ∧ rb (w / 2 ^ (8 * j)) x ∧ rb (z / 2 ^ (8 * j)) x) ↔ (∃ j < 7, y = ↑j ∧ rb (w / 2 ^ (8 * j)) x) ∧ ∃ j < 7, y = ↑j ∧ rb (z / 2 ^ (8 * j)) x
  exact ⟨fun ⟨j, l, e, p, q⟩ => ⟨⟨j, l, e, p⟩, j, l, e, q⟩, fun ⟨⟨j, l, e, p⟩, i, _, _, q⟩ => ⟨j, l, e, p, ω(i = j) ▸ q⟩⟩
theorem cf_bor : cf (bor w z) x y ↔ cf w x y ∨ cf z x y := by
  rw [(cf_rows _ (fun j => or8 (w / 2 ^ (8 * j) % 256 * 256 + z / 2 ^ (8 * j) % 256)) (by simp [bor.u, sum_range_succ, add_assoc])).2]
  --> ⊢ (∃ j < 7, y = ↑j ∧ rb (or8 (w / 2 ^ (8 * j) % 256 * 256 + z / 2 ^ (8 * j) % 256)) x) ↔ cf w x y ∨ cf z x y
  simp only [cf_iff, rb_or (Nat.mod_lt _ _), rb_mod, Nat.ofNat_pos, and_or_left, exists_or]
theorem cf_wide : cf (wide w) x y ↔ (0 ≤ x ∧ x < 8) ∧ ∃ u, cf w u y ∧ nr u x := by
  rw [(cf_rows _ (fun j => dil (w / 2 ^ (8 * j) % 256)) (by simp [wide.u, sum_range_succ, add_assoc])).2]
  --> ⊢ (∃ j < 7, y = ↑j ∧ rb (dil (w / 2 ^ (8 * j) % 256)) x) ↔ (0 ≤ x ∧ x < 8) ∧ ∃ u, cf w u y ∧ nr u x
  simp only [cf_iff, rb_dil (Nat.mod_lt _ _), Nat.ofNat_pos, rb_mod]; /-> ⊢ (∃ j < 7, y = ↑j ∧ (0 ≤ x ∧ x < 8) ∧ ∃ u, rb (w / 2 ^ (8 * j)) u ∧ nr u x) ↔ (0 ≤ x ∧ x < 8) ∧ ∃ u, (∃ j < 7, y = ↑j ∧ rb (w / 2 ^ (8 * j)) u) ∧ nr u x -/ exact ⟨fun ⟨j, l, e, i, u, p, q⟩ => ⟨i, u, ⟨j, l, e, p⟩, q⟩, fun ⟨i, u, ⟨j, l, e, p⟩, q⟩ => ⟨j, l, e, i, u, p, q⟩⟩
theorem cf_mul (j : ℕ) : cf (w * 2 ^ (8 * j)) x y ↔ y < 7 ∧ cf w x (y - j) := by simp only [cf, Nat.testBit_mul_two_pow]; /-> ⊢ inb 8 7 x y ∧ (decide (8 * j ≤ (x + 8 * y).toNat) && w.testBit ((x + 8 * y).toNat - 8 * j)) = true ↔ y < 7 ∧ inb 8 7 x (y - ↑j) ∧ w.testBit (x + 8 * (y - ↑j)).toNat = true -/ grind
theorem cf_div (i j) (l : w < 2 ^ 56) (h : ∀ x y, cf w x y → (i : ℕ) ≤ x) : cf (w / 2 ^ (i + 8 * j)) x y ↔ 0 ≤ y ∧ cf w (x + i) (y + j) := by
  rw [cf, Nat.testBit_div_two_pow]
  --> ⊢ inb 8 7 x y ∧ w.testBit ((x + 8 * y).toNat + (i + 8 * j)) = true ↔ 0 ≤ y ∧ cf w (x + ↑i) (y + ↑j)
  refine ⟨fun ⟨p, q⟩ => ?_, fun ⟨p, q⟩ => have := h _ _ q; ⟨by have := q.1; omega, by convert q.2; /-> x✝ : 0 ≤ y ∧ cf w (x + ↑i) (y + ↑j);  p : 0 ≤ y;  q : cf w (x + ↑i) (y + ↑j);  this : ↑i ≤ x + ↑i  ⊢ (x + 8 * y).toNat + (i + 8 * j) = (x + ↑i + 8 * (y + ↑j)).toNat -/ omega⟩⟩
  --> x✝ : inb 8 7 x y ∧ w.testBit ((x + 8 * y).toNat + (i + 8 * j)) = true;  p : inb 8 7 x y
  --> q : w.testBit ((x + 8 * y).toNat + (i + 8 * j)) = true  ⊢ 0 ≤ y ∧ cf w (x + ↑i) (y + ↑j)
  have := tb_lt q l; have r := (cf_at this).2 q; have := h _ _ r
  --> this✝ : (x + 8 * y).toNat + (i + 8 * j) < 56
  --> r : cf w (↑((x + 8 * y).toNat + (i + 8 * j)) % 8) (↑((x + 8 * y).toNat + (i + 8 * j)) / 8)
  --> this : ↑i ≤ ↑((x + 8 * y).toNat + (i + 8 * j)) % 8
  exact ⟨by omega, by convert r using 1 <;> omega⟩
theorem cf_one (l : w < 256) (h : j < 7) : cf (w * 2 ^ (8 * j)) x y ↔ y = j ∧ rb w x := by
  have (i) (h) := @tb_lt 8 i w h l
  --> this : ∀ (i : ℕ), w.testBit i = true → i < 8
  rw [cf_mul]; /-> ⊢ y < 7 ∧ cf w x (y - ↑j) ↔ y = ↑j ∧ rb w x -/ gr [cf, rb]
theorem cf_mirror (l : a ≤ 8) : cf (mirror a w) x y ↔ 0 ≤ x ∧ cf w (a - 1 - x) y := by
  rw [mirror.u, cf_enc le_rfl]; /-> ⊢ (inb 8 7 x y ∧ x + 8 * y < ↑56) ∧ (if (x + 8 * y).toNat % 8 < a then bit w (a - 1 - (x + 8 * y).toNat % 8 + 8 * ((x + 8 * y).toNat / 8)) else 0) ≠ 0 ↔ 0 ≤ x ∧ cf w (↑a - 1 - x) y -/ gr [cf, = bit_eq, ind]

theorem fixp {F : ℕ → ℕ → ℕ} {φ : ℕ → ℕ} (e : ∀ n k, F n k = if n = 0 then k else if φ k ≤ k then k else F (n - 1) (φ k)) (I : ℕ → Prop)
    (h : ∀ k, I k → I (φ k) ∧ k ≤ φ k ∧ k < m) (n k) (i : I k) (l : m ≤ n + k) : I (F n k) ∧ φ (F n k) = F n k := by
  induction n generalizing k with
  --> l : m ≤ 0 + k  ⊢ I (F 0 k) ∧ φ (F 0 k) = F 0 k
  | zero => have := h k i; /-> this : I (φ k) ∧ k ≤ φ k ∧ k < m -/ omega
  | succ n ih =>
    --> ih : ∀ (k : ℕ), I k → m ≤ n + k → I (F n k) ∧ φ (F n k) = F n k;  l : m ≤ n + 1 + k
    --> ⊢ I (F (n + 1) k) ∧ φ (F (n + 1) k) = F (n + 1) k
    have := h k i; rw [e, if_neg (by omega)]; split_ifs
    --> this : I (φ k) ∧ k ≤ φ k ∧ k < m;  h✝ : φ k ≤ k  ⊢ I k ∧ φ k = k
    exacts [⟨i, by omega⟩, ih _ this.1 (by omega)]

theorem cf_fl : cf (fl w z) = Re (cf w) (cf z) := by
  have s {k} (l : k < 2 ^ 56) {x y} : cf (band w (wide (bor k (bor (k / 256) (k * 256))))) x y ↔ cf w x y ∧ ∃ u v, cf k u v ∧ adj u v x y := by
    rw [cf_band.2, cf_wide]; refine and_congr_right fun ⟨i, _⟩ => (and_iff_right (by omega)).trans (exists_congr fun u => ?_)
    --> x✝ : cf w x y;  i : inb 8 7 x y;  right✝ : w.testBit (x + 8 * y).toNat = true;  u : ℤ
    --> ⊢ cf (bor k (bor (k / 256) (k * 256))) u y ∧ nr u x ↔ ∃ v, cf k u v ∧ adj u v x y
    erw [cf_bor, cf_bor, cf_mul 1, cf_div 0 1 l fun _ _ h => h.1.1]
    --> ⊢ (cf k u y ∨ 0 ≤ y ∧ cf k (u + ↑0) (y + ↑1) ∨ y < 7 ∧ cf k u (y - ↑1)) ∧ nr u x ↔ ∃ v, cf k u v ∧ adj u v x y
    simp only [adj, fun u => ω(nr u y ↔ u = y - 1 ∨ u = y ∨ u = y + 1), and_or_left, exists_or]; simp; /-> ⊢ (cf k u y ∨ 0 ≤ y ∧ cf k u (y + 1) ∨ y < 7 ∧ cf k u (y - 1)) ∧ nr u x ↔ cf k u (y - 1) ∧ nr u x ∨ cf k u y ∧ nr u x ∨ cf k u (y + 1) ∧ nr u x -/ tauto
  rw [fl.u]
  --> ⊢ cf (flood 72057594037927936 w (band w z)) = Re (cf w) (cf z)
  obtain ⟨⟨l, p, q⟩, e⟩ := fixp (m := P56) (flood.u · w) (fun k => k < 2 ^ 56 ∧ Le (cf (band w z)) (cf k) ∧ Le (cf k) (Re (cf w) (cf z)))
    (fun k ⟨l, p, q⟩ => have r x y (h : cf k x y) := (s l).2 ⟨(q x y h).mem, x, y, h, by omega⟩
      ⟨⟨cf_band.1, fun _ _ h => r _ _ (p _ _ h), fun _ _ h => have ⟨m, _, _, h, n⟩ := (s l).1 h; (q _ _ h).step m n⟩, cf_le l r, l⟩)
    P56 _ ⟨cf_band.1, fun _ _ => id, fun _ _ h => ((cf_band.2 ..).1 h).elim .base⟩ (by omega)
  --> e : band w (wide (bor (flood 72057594037927936 w (band w z)) (bor (flood 72057594037927936 w (band w z) / 256) (flood 72057594037927936 w (band w z) * 256)))) = flood 72057594037927936 w (band w z)
  --> l : flood 72057594037927936 w (band w z) < 2 ^ 56
  --> p : Le (cf (band w z)) (cf (flood 72057594037927936 w (band w z)))
  --> q : Le (cf (flood 72057594037927936 w (band w z))) (Re (cf w) (cf z))
  exact q.eq fun _ _ h => h.cl (fun h m n => e ▸ (s l).2 ⟨m, _, _, h, n⟩) fun _ _ h k => p _ _ ((cf_band.2 ..).2 ⟨h, k⟩)

end
end RSA
end

section -- S.Tab


/-! The tables of halves. -/
namespace RSA
open Finset Classical Numerics Chance
noncomputable section
set_option maxHeartbeats 400000

variable {a b B t z w k r p u v c : ℕ} {x y : ℤ} {f g K : Cf}

structure Sp (a b : ℕ) : Prop where
  l : a ≤ 8 ∧ b ≤ 14 := by omega
theorem Sp.e (h : Sp a b) : (16 * a + b) / 16 = a ∧ (16 * a + b) % 16 = b ∧ rows (16 * a + b) = (b + 1) / 2 := by have := h.l; rw [rows.u]; /-> this : a ≤ 8 ∧ b ≤ 14  ⊢ (16 * a + b) / 16 = a ∧ (16 * a + b) % 16 = b ∧ ((16 * a + b) % 16 + 1) / 2 = (b + 1) / 2 -/ omega
theorem Sp.tgt (h : Sp a b) (l : k < 16) : cf (tgt ((16 * a + b) * 16 + k)) x y ↔ inb 8 7 x y ∧ ((x = k ∨ k = 11) ∧ y + 1 = (b + 1) / 2 ∨ k = 8 ∧ y ≤ 1 ∨
    k = 9 ∧ x ≤ 1 ∨ k = 10 ∧ a ≤ x + 2 ∨ k = 12 ∧ b ≤ y + 2 ∨ k = 13 ∧ x < a ∧ 2 * y < b) := by
  simp only [tgt.u, cf_enc le_rfl, fun s => ω((s * 16 + k) / 16 = s ∧ (s * 16 + k) % 16 = k), tgt0.u, h.e]; /-> ⊢ (inb 8 7 x y ∧ x + 8 * y < ↑56) ∧ (if (x + 8 * y).toNat % 8 = k ∧ (x + 8 * y).toNat / 8 + 1 = (b + 1) / 2 ∨ k = 8 ∧ (x + 8 * y).toNat / 8 ≤ 1 ∨ k = 9 ∧ (x + 8 * y).toNat % 8 ≤ 1 ∨ k = 10 ∧ a ≤ (x + 8 * y).toNat % 8 + 2 ∨ k = 11 ∧ (x + 8 * y).toNat / 8 + 1 = (b + 1) / 2 ∨ k = 12 ∧ b ≤ (x + 8 * y).toNat / 8 + 2 ∨ k = 13 ∧ (x + 8 * y).toNat % 8 < a ∧ (x + 8 * y).toNat / 8 < (b + 1) / 2 then 1 else 0) ≠ 0 ↔ … -/ gr []

structure Va (a b t : ℕ) : Prop extends Sp a b where
  r : rank t < csz (t % P17 / 2)
  v : clv (t % P17 / 2) = 16 * a + b
def cm (t : ℕ) := cf (mask (idn t))
/-- `g` is part of `f`, and has the top `(b + 1) / 2` rows of its core. -/
def Btw (a B b : ℕ) (f g : Cf) := (∀ {x y}, core a B f x y → 2 * y < b → g x y) ∧ Le g f
def Rp (a B b : ℕ) (f : Cf) (t : ℕ) := (t % P17 < 2 ∧ rank t = 0) ∧ (t % P17 = 0 → Em (core a B f)) ∨ Va a b t ∧ Btw a B b f (cm t)
abbrev Sm (t z : ℕ) := t % P17 = z % P17 ∧ rank t = rank z
abbrev Wd (t : ℕ) := t / P42 = ci (t % P17) / P42
abbrev Cln (t : ℕ) := Wd t ∧ t / P17 % 32 = 0 ∧ t / P32 % 1024 = 0

theorem Sm.idn (h : Sm t z) : idn t = idn z := by simp only [idn.u, h]
theorem Va.sm (h : Va a b z) (e : Sm t z) : Va a b t := ⟨h.1, by simpa only [e] using h.r, e.1 ▸ h.v⟩
theorem Rp.sm (h : Rp a B b f z) (e : Sm t z) : Rp a B b f t := by
  rw [Rp, cm, e.1, e.2, e.idn]; /-> ⊢ (z % 131072 < 2 ∧ rank z = 0) ∧ (z % 131072 = 0 → Em (core a B f)) ∨ Va a b t ∧ Btw a B b f (cf (mask (idn z))) -/ exact h.imp_right (.imp_left (·.sm e))
theorem rank_lt (t) : rank t < 1024 := by rw [rank.u]; /-> ⊢ t % 4294967296 / 4194304 < 1024 -/ omega
theorem word_sm (w) : Sm (word w) w := by have := rank_lt w; rw [Sm, rank.u, word.u]; /-> this : rank w < 1024  ⊢ (w % 131072 + rank w * 4194304 + ci (w % 131072) / 4398046511104 * 4398046511104) % 131072 = w % 131072 ∧ (w % 131072 + rank w * 4194304 + ci (w % 131072) / 4398046511104 * 4398046511104) % 4294967296 / 4194304 = rank w -/ omega
@[simp] theorem word_cln (w) : Cln (word w) := by have := rank_lt w; rw [Cln, Wd, (word_sm w).1, word.u]; /-> this : rank w < 1024  ⊢ (w % 131072 + rank w * 4194304 + ci (w % 131072) / 4398046511104 * 4398046511104) / 4398046511104 = ci (w % 131072) / 4398046511104 ∧ (w % 131072 + rank w * 4194304 + ci (w % 131072) / 4398046511104 * 4398046511104) / 131072 % 32 = 0 ∧ (w % 131072 + rank w * 4194304 + ci (w % 131072) / 4398046511104 * 4398046511104) / 4294967296 % 1024 = 0 -/ omega
theorem xt_cln (z) : Cln (xt z) := by rw [xt.u, grow.u, find.u]; split_ifs <;> apply word_cln
theorem Cln.finish (h : Cln t) (s) : Cln (finish s t) := by rw [finish.u, even.u, find.u]; split_ifs; /-> h✝ : s % 2 = 1  ⊢ Cln t -/ exacts [h, word_cln _, word_cln _, word_cln _]
theorem build_cln (s w) : Cln (build s w) := by rw [build.u, stack.u, root.u, find.u, push.u]; apply Cln.finish; split; /-> h✝ : rows s = 0  ⊢ Cln (word (if 2 < 16 * (s / 16) % 16 ∧ 0 % 65536 = 0 then 0 else check (16 * (s / 16)) 0 (guess (16 * (s / 16)) 0))) -/ exacts [word_cln _, xt_cln _]
theorem Cln.add (h : Cln t) (e : z = t + if c = 0 then 0 else u % 32 * P17 + v % 32 * P32) :
    Sm z t ∧ Wd z ∧ (c ≠ 0 → z / P17 % 32 = u % 32 ∧ z / P32 % 32 = v % 32) := by
  have : z % P17 = t % P17 := by split_ifs at e <;> omega
  rw [Sm, Wd, this, rank.u, rank.u]; /-> ⊢ (t % 131072 = t % 131072 ∧ z % 4294967296 / 4194304 = t % 4294967296 / 4194304) ∧ z / 4398046511104 = ci (t % 131072) / 4398046511104 ∧ … -/ split_ifs at e <;> omega
theorem mv_wd (z) : Wd (mv z) := (Cln.add (by split_ifs <;> with_reducible first | apply word_cln | apply build_cln) (mv.u z)).2.1

theorem core.mid (h : core a B f x y) (l : y ≤ k) (m : 2 * k < B) (q : ∀ x y, core a B f x y → y ≤ k → g x y ∧ (y = k → K x y)) : Re g K x y := by
  have r := h.re 1
  --> r : Re (win a B f) (strip a B 1) x y
  induction r with
  --> w : win a B f x✝ y✝;  s : strip a B 1 x✝ y✝;  h : core a B f x✝ y✝;  l : y✝ ≤ ↑k  ⊢ Re g K x✝ y✝
  | base w s => exact .base (q _ _ h l).1 ((q _ _ h l).2 (by have := w.1; /-> this : inb a B x✝ y✝  ⊢ y✝ = ↑k -/ omega))
  | step r w n ih =>
    --> r : Re (win a B f) (strip a B 1) u✝ v✝;  w : win a B f x✝ y✝;  n : adj u✝ v✝ x✝ y✝
    --> ih : core a B f u✝ v✝ → v✝ ≤ ↑k → Re g K u✝ v✝;  h : core a B f x✝ y✝;  l : y✝ ≤ ↑k  ⊢ Re g K x✝ y✝
    obtain e | e := l.eq_or_lt
    --> e : y✝ = ↑k
    exacts [.base (q _ _ h l).1 ((q _ _ h l).2 e), (ih (h.cl r.mem.2 ⟨r.mem.1, by omega⟩) (by omega)).step (q _ _ h l).1 n]

structure Cd (c a b p u v : ℕ) : Prop extends Sp a b where
  f : fam a b = 1
  q : c = (16 * a + b) * 1024 + p * 256 + 12 * v + u ∧ p < 4 ∧ u < 12 ∧ 12 * v + u < 256 := by omega
theorem Cd.d (h : Cd c a b p u v) : (ca c = a ∧ cb c = b ∧ cu c = u ∧ cv c = v ∧ c / 1024 = 16 * a + b ∧ c / 256 % 4 = p ∧ c / 256 % 2 = p % 2) ∧ knd c = kind a b u v := by
  refine (and_iff_left_of_imp fun e => by simp [knd.u, e, h.f]).2 ?_
  --> ⊢ ca c = a ∧ cb c = b ∧ cu c = u ∧ cv c = v ∧ c / 1024 = 16 * a + b ∧ c / 256 % 4 = p ∧ c / 256 % 2 = p % 2
  have := h.l; have := h.q; rw [ca.u, cb.u, cu.u, cv.u, ω(c / 1024 = 16 * a + b), ω(c % 256 = 12 * v + u), ω(c / 256 = 4 * (16 * a + b) + p)]; /-> this✝ : a ≤ 8 ∧ b ≤ 14;  this : c = (16 * a + b) * 1024 + p * 256 + 12 * v + u ∧ p < 4 ∧ u < 12 ∧ 12 * v + u < 256  ⊢ (16 * a + b) / 16 = a ∧ (16 * a + b) % 16 = b ∧ (12 * v + u) % 12 = u ∧ (12 * v + u) / 12 = v ∧ 16 * a + b = 16 * a + b ∧ (4 * (16 * a + b) + p) % 4 = p ∧ (4 * (16 * a + b) + p) % 2 = p % 2 -/ and_intros <;> omega
theorem Mo.flp (m : Mo a b u v) : Mo a b u (b + 3 - v) := m.tr.mir.tr
theorem Cd.flp (h : Cd c a b p u v) : Cd (c / 256 * 256 + (u + 12 * (b + 3 - v))) a b p u (b + 3 - v) := ⟨h.1, h.f, by have := h.l; have := h.q; /-> this✝ : a ≤ 8 ∧ b ≤ 14;  this : c = (16 * a + b) * 1024 + p * 256 + 12 * v + u ∧ p < 4 ∧ u < 12 ∧ 12 * v + u < 256  ⊢ c / 256 * 256 + (u + 12 * (b + 3 - v)) = (16 * a + b) * 1024 + p * 256 + 12 * (b + 3 - v) + u ∧ p < 4 ∧ u < 12 ∧ 12 * (b + 3 - v) + u < 256 -/ omega⟩
abbrev hb (b v : ℕ) := b - cut b v - if b % 2 = 0 ∧ v = 0 then 2 else 0
theorem Cd.tl (h : Cd c a b p u v) : tl c = 16 * (a - cut a u) + hb b v := by simp only [tl.u, md.u, h.d, hb]; /-> ⊢ 16 * (a - cut a u) + (b - cut b v - (if b % 2 = 1 then 0 else if v = 0 then 1 else 2 * cut b v) % 2 * 2) = 16 * (a - cut a u) + (b - cut b v - if b % 2 = 0 ∧ v = 0 then 2 else 0) -/ split_ifs <;> omega
theorem Cd.ds (h : Cd c a b p u v) (m : Mo a b u v) : ds (c * 16 + 10) = enc 56 (fun k => stay c (k % 8) (k / 8)) ∧ ds (c * 16 + 11) = 16 * (a - cut a u) + hb b v ∧
    ds (c * 16 + 12) = 2 ^ (1 - u + 8 * (1 - v)) ∧ ds (c * 16 + 13) = isf c ∧ ∀ i < 5, ds (c * 16 + i) = zbox c i i ∧ ds (c * 16 + (5 + i)) = zbox c i (4 - i) := by
  and_intros; rotate_right; intro i l; interval_cases i
  --> i : ℕ;  l : 0 < 5
  --> ⊢ Numerics.ds (c * 16 + 0) = zbox c 0 0 ∧ Numerics.ds (c * 16 + (5 + 0)) = zbox c 0 (4 - 0)
  all_goals simp [ds.u, mul_comm c, Nat.mul_add_div, h.d, mo_iff.1 m, h.tl, pw.u]

def inp (t c : ℕ) := band (mask (idn t)) (ds (c * 16 + 10)) / ds (c * 16 + 12)

theorem Btw.inp (s : Btw a b b f (cm t)) (h : Cd c a b p u v) (m : Mo a b u v)
    (e : Le (core (a - cut a u) (b - cut b v) (nx p a b u v f)) (sh (1 - u : ℕ) (1 - v : ℕ) (core a b f))) :
    Btw (a - cut a u) (b - cut b v) (hb b v) (nx p a b u v f) (cf (inp t c)) := by
  have l : 1 - u ≤ cut a u ∧ 1 - v ≤ cut b v ∧ hb b v ≤ b ∧ 1 - v + (hb b v + 1) / 2 ≤ (b + 1) / 2 := by have := m.l; gr [= cut.u]
  have := h.l
  --> this : a ≤ 8 ∧ b ≤ 14
  have k (x y) : cf (ds (c * 16 + 10)) x y ↔ inb (a - cut a u) ((hb b v + 1) / 2) (x - (1 - u : ℕ)) (y - (1 - v : ℕ)) ∧ (p % 2 = 1 ∨ ¬ adj (sx a u - 2) (sx b v - 2) x y) := by
    simp only [h.ds m, cf_enc le_rfl, stay.u, h.d, h.tl, @Sp.e (a - cut a u) (hb b v) {}]
    --> ⊢ (inb 8 7 x y ∧ x + 8 * y < ↑56) ∧ (if 1 - u ≤ (x + 8 * y).toNat % 8 ∧ (x + 8 * y).toNat % 8 < 1 - u + (a - cut a u) ∧ 1 - v ≤ (x + 8 * y).toNat / 8 ∧ (x + 8 * y).toNat / 8 < 1 - v + (hb b v + 1) / 2 ∧ (p % 2 = 1 ∨ (x + 8 * y).toNat % 8 + 3 < sx a u ∨ sx a u ≤ (x + 8 * y).toNat % 8 ∨ (x + 8 * y).toNat / 8 + 3 < sx b v ∨ sx b v ≤ (x + 8 * y).toNat / 8) then 1 else 0) ≠ 0 ↔ …
    generalize hb b v = z, 1 - u = i, 1 - v = j at l ⊢; clear * - l this; /-> z i j : ℕ;  l : i ≤ cut a u ∧ j ≤ cut b v ∧ z ≤ b ∧ j + (z + 1) / 2 ≤ (b + 1) / 2  ⊢ (inb 8 7 x y ∧ x + 8 * y < ↑56) ∧ (if i ≤ (x + 8 * y).toNat % 8 ∧ (x + 8 * y).toNat % 8 < i + (a - cut a u) ∧ j ≤ (x + 8 * y).toNat / 8 ∧ (x + 8 * y).toNat / 8 < j + (z + 1) / 2 ∧ … then 1 else 0) ≠ 0 ↔ inb (a - cut a u) ((z + 1) / 2) (x - ↑i) (y - ↑j) ∧ … -/ gr []
  generalize hb b v = z at *
  --> z : ℕ;  l : 1 - u ≤ cut a u ∧ 1 - v ≤ cut b v ∧ z ≤ b ∧ 1 - v + (z + 1) / 2 ≤ (b + 1) / 2
  --> k : ∀ (x y : ℤ), cf (ds (c * 16 + 10)) x y ↔ inb (a - cut a u) ((z + 1) / 2) (x - ↑(1 - u)) (y - ↑(1 - v)) ∧ …
  --> ⊢ Btw (a - cut a u) (b - cut b v) z (nx p a b u v f) (cf (RSA.inp t c))
  have d (x y j) := @cf_div (band (mask (idn t)) (ds (c * 16 + 10))) x y (1 - u) j cf_band.1 fun x y h => by have := (k ..).1 ((cf_band.2 x y).1 h).2; /-> x✝ y✝ : ℤ;  j : ℕ;  x y : ℤ;  h : cf (band (mask (idn t)) (ds (c * 16 + 10))) x y;  this : inb (a - cut a u) ((z + 1) / 2) (x - ↑(1 - u)) (y - ↑(1 - v)) ∧ (p % 2 = 1 ∨ ¬adj (↑(sx a u) - 2) (↑(sx b v) - 2) x y)  ⊢ ↑(1 - u) ≤ x -/ omega
  --> d : ∀ (x y : ℤ) (j : ℕ), cf (band (mask (idn t)) (ds (c * 16 + 10)) / 2 ^ (1 - u + 8 * j)) x y ↔ 0 ≤ y ∧ cf (band (mask (idn t)) (ds (c * 16 + 10))) (x + ↑(1 - u)) (y + ↑j)
  unfold Btw Le; simp only [RSA.inp, h.ds m |>.2, d, cf_band.2, k]
  exact ⟨fun q r => have := q.i; ⟨by omega, s.1 (e _ _ q) (by omega), by omega, q.m.2⟩, fun _ _ q => ⟨s.2 _ _ q.2.1, q.2.2.2⟩⟩

abbrev Zo (a u i : ℕ) (x : ℤ) := i % 4 = 0 ∧ x ≤ ox a u ∧ ox a u ≤ x + 4 ∧ (rng a u = 1 ∨ i = 0 ∧ x + 2 ≤ ox a u ∨ i = 4 ∧ ox a u ≤ x + 2) ∨
  i % 4 ≠ 0 ∧ (rng a u = 1 ∧ x + 2 = ox a u ∨ rng a u ≠ 1 ∧ x + 4 = ox a u + i)
theorem zone_ne (a u i k) : zone a u i (k + 2) ≠ 0 ↔ Zo a u i k := by rw [zone.u]; /-> ⊢ (if if i % 4 = 0 then k + 2 ≤ ox a u + 2 ∧ ox a u ≤ k + 2 + 2 ∧ (rng a u = 1 ∨ i = 0 ∧ k + 2 ≤ ox a u ∨ i = 4 ∧ ox a u ≤ k + 2) else if rng a u = 1 then k + 2 = ox a u else k + 2 + 2 = ox a u + i then 1 else 0) ≠ 0 ↔ Zo a u i ↑k -/ gr []

variable [H : Fact Facts]

theorem low (h : t % P17 < 2 ∧ rank t = 0) : idn t = t % P17 ∧ Sm (word (t % P17)) t := by
  simp only [Sm, word_sm, idn.u, ci.u, ω(t % P17 / 2 = 0), H.out.1, rank.u (_ % _)]; /-> ⊢ ((2 * 0 + t % 131072 % 2) % 4194304 + cpo (t % 131072) * 4398046511104) % 4294967296 + 2 * rank t = t % 131072 ∧ t % 131072 % 131072 = t % 131072 ∧ t % 131072 % 4294967296 / 4194304 = rank t -/ omega

theorem Va.all (h : Va a b t) : (2 ≤ t % P17 % 128 ∧ csz (t % P17 / 2) ≤ 1024 ∧ idn t = 2 * (cst (t % P17 / 2) + rank t) + t % P17 % 2 ∧
    ci (t % P17) / P42 = cpo (t % P17) ∧ 2048 ≤ cpo (t % P17)) ∧ half (16 * a + b) (t % P17) (idn t) = 1 ∧
    ∀ {z}, Va a b z → prow (cpo (t % P17) + z % P17 / 128) = t % P17 := by
  have k {t} (h : Va a b t) := (H.out.2.2.1 (t % P17) (by omega)).resolve_left h.r.ne_bot
  have ⟨_, _, _, _, _, _, _, p, q⟩ := k h
  --> left✝⁶ : 2 ≤ t % 131072 % 128;  left✝⁵ : csz (t % 131072 / 2) ≤ 1024
  --> left✝⁴ : cst (t % 131072 / 2) < 2097152;  left✝³ : 2048 ≤ cpo (t % 131072)
  --> left✝² : clv (t % 131072 / 2) < 144;  left✝¹ : sst (2 * clv (t % 131072 / 2) + 288) ≤ t % 131072 / 128
  --> left✝ : t % 131072 / 128 < sst (2 * clv (t % 131072 / 2) + 289)
  --> p : ∀ j_273 < sst (2 * clv (t % 131072 / 2) + 289), j_273 < sst (2 * clv (t % 131072 / 2) + 288) ∨ prow (cpo (t % 131072) + j_273) = t % 131072
  --> q : ∀ r_274 < csz (t % 131072 / 2), half (clv (t % 131072 / 2)) (t % 131072) (2 * (cst (t % 131072 / 2) + r_274) + t % 131072 % 2) = 1
  refine (and_iff_left_of_imp fun e => ⟨by rw [e.2.2.1, ← h.v, q _ h.r], fun {z} g => ?_⟩).2 (by rw [idn.u, ci.u]; /-> ⊢ 2 ≤ t % 131072 % 128 ∧ csz (t % 131072 / 2) ≤ 1024 ∧ ((2 * cst (t % 131072 / 2) + t % 131072 % 2) % 4194304 + cpo (t % 131072) * 4398046511104) % 4294967296 + 2 * rank t = … ∧ ((2 * cst (t % 131072 / 2) + t % 131072 % 2) % 4194304 + cpo (t % 131072) * 4398046511104) / 4398046511104 = cpo (t % 131072) ∧ 2048 ≤ cpo (t % 131072) -/ omega)
  --> e : 2 ≤ t % 131072 % 128 ∧ csz (t % 131072 / 2) ≤ 1024 ∧ idn t = 2 * (cst (t % 131072 / 2) + rank t) + t % 131072 % 2 ∧ ci (t % 131072) / 4398046511104 = cpo (t % 131072) ∧ 2048 ≤ cpo (t % 131072)
  --> z : ℕ;  g : Va a b z
  have := k g; have := p (z % P17 / 128); simp only [h.v, g.v] at *; omega
theorem Va.half (h : Va a b t) : 2 ≤ idn t ∧ idn t < 2 * par 0 ∧ lv (idn t / 2) = 16 * a + b ∧ band (mask (idn t)) (Numerics.tgt ((16 * a + b) * 16 + 13)) = mask (idn t) ∧
    fl (mask (idn t)) (Numerics.tgt ((16 * a + b) * 16 + 11)) = mask (idn t) ∧ ∀ k < 13, trace (16 * a + b) (idn t) k = ct (t % P17 * 16 + k) := by
  simpa only [half.u, ind_ite, ind_eq_one] using h.all.2.1
theorem Va.i (h : Va a b t) (p : cm t x y) : inb a b x y ∧ 2 * y < b := by
  rw [cm, ← h.half.2.2.2.1, cf_band.2, h.tgt] at p <;> omega

theorem Btw.find (h : Btw a B b f (cf w)) (s : Sp a b) : Rp a B b f (find (16 * a + b) w) := by
  rw [find.u]; refine .sm ?_ (word_sm _)
  --> ⊢ Rp a B b f (if 2 < (16 * a + b) % 16 ∧ w % 65536 = 0 then 0 else check (16 * a + b) w (guess (16 * a + b) w))
  rw [check.u, s.e.2.1]; split_ifs with c e
  --> c : 2 < b ∧ w % 65536 = 0  ⊢ Rp a B b f 0
  · refine .inl ⟨by simp [rank.u], fun _ x y p => ?_⟩
    --> x✝ : 0 % 131072 = 0;  x y : ℤ;  p : core a B f x y  ⊢ False
    obtain ⟨x, y, s, q⟩ := ((p.le fun _ _ => id).re 0).rev ((p.le fun _ _ => id).re 0)
    --> p : core a B f x✝ y✝;  s : strip a B 0 x y;  q : Re (win a B (core a B f)) (strip a B 0) x y
    have ⟨i, q⟩ := h.1 q.mem.2 (by omega)
    --> i : inb 8 7 x y;  q : w.testBit (x + 8 * y).toNat = true
    have := Nat.testBit_mod_two_pow w 16 (x + 8 * y).toNat
    --> this : (w % 2 ^ 16).testBit (x + 8 * y).toNat = (decide ((x + 8 * y).toNat < 16) && w.testBit (x + 8 * y).toNat)
    simp [c, q] at this; /-> this : 16 ≤ x + 8 * y -/ omega
  --> c : ¬(2 < b ∧ w % 65536 = 0)
  --> e : rank (guess (16 * a + b) w) < csz (guess (16 * a + b) w % 131072 / 2) ∧ clv (guess (16 * a + b) w % 131072 / 2) = 16 * a + b ∧ mask (idn (guess (16 * a + b) w)) = w
  --> ⊢ Rp a B b f (guess (16 * a + b) w)
  exacts [.inr ⟨⟨s, e.1, e.2.1⟩, by rwa [cm, e.2.2]⟩, .inl (by simp [rank.u])]

theorem Rp.xt (h : Rp a B (2 * k - 1) f t) (l : 2 * k < B ∧ B ≤ 14) (p : ∀ x, (core a B f x k → rb r x) ∧ (rb r x → f x k)) :
    Rp a B (2 * k + 1) f (xt (idn t * 256 + r % 256)) := by
  simp only [xt.u, byte ω(r % 256 < 256)]
  --> ⊢ Rp a B (2 * k + 1) f (if idn t * 256 + r % 256 < 512 then word (idn t) else if skip (lv ((idn t * 256 + r % 256) / 512) / 16 * 256 + r % 256) = 1 then word 1 else grow (lv (idn t / 2)) (mask (idn t)) (r % 256))
  obtain ⟨e, z⟩ | ⟨v, s⟩ := h
  --> e : t % 131072 < 2 ∧ rank t = 0;  z : t % 131072 = 0 → Em (core a B f)
  · rw [(low e).1, if_pos (by omega)]; /-> ⊢ Rp a B (2 * k + 1) f (word (t % 131072)) -/ exact .sm (.inl ⟨e, z⟩) (low e).2
  --> v : Va a (2 * k - 1) t;  s : Btw a B (2 * k - 1) f (cm t)
  rw [if_neg (by have := v.half.1; omega)]; split_ifs
  --> h✝ : skip (lv ((idn t * 256 + r % 256) / 512) / 16 * 256 + r % 256) = 1
  --> ⊢ Rp a B (2 * k + 1) f (word 1)
  · exact .sm (.inl (by simp [rank.u])) (word_sm _)
  --> h✝ : ¬skip (lv ((idn t * 256 + r % 256) / 512) / 16 * 256 + r % 256) = 1
  --> ⊢ Rp a B (2 * k + 1) f (grow (lv (idn t / 2)) (mask (idn t)) (r % 256))
  simp only [grow.u, v.half, v.e, ω((2 * k - 1 + 1) / 2 = k), mul_comm a, add_assoc, pw.u]
  --> ⊢ Rp a B (2 * k + 1) f (find (16 * a + (2 * k + 1)) (fl (bor (mask (idn t)) (r % 256 * 2 ^ (8 * k))) (r % 256 * 2 ^ (8 * k))))
  refine Btw.find ?_ ⟨v.l.1, by omega⟩
  --> ⊢ Btw a B (2 * k + 1) f (cf (fl (bor (mask (idn t)) (r % 256 * 2 ^ (8 * k))) (r % 256 * 2 ^ (8 * k))))
  have e {x y} := @cf_one k (r % 256) x y (by omega) (by omega)
  --> e : ∀ {x y : ℤ}, cf (r % 256 * 2 ^ (8 * k)) x y ↔ y = ↑k ∧ rb (r % 256) x
  rw [cf_fl]; refine ⟨fun q m => q.mid (by omega) l.1 fun x y q m => ?_, fun x y q => ?_⟩
  --> x✝ y✝ : ℤ;  q✝ : core a B f x✝ y✝;  m✝ : 2 * y✝ < ↑(2 * k + 1);  x y : ℤ;  q : core a B f x y
  --> m : y ≤ ↑k
  --> ⊢ cf (bor (mask (idn t)) (r % 256 * 2 ^ (8 * k))) x y ∧ (y = ↑k → cf (r % 256 * 2 ^ (8 * k)) x y)
  · rw [cf_bor, e, rb_mod]; obtain rfl | m := m.eq_or_lt
    --> q : core a B f x ↑k;  m : ↑k ≤ ↑k
    --> ⊢ (cf (mask (idn t)) x ↑k ∨ ↑k = ↑k ∧ rb r x) ∧ (↑k = ↑k → ↑k = ↑k ∧ rb r x)
    exacts [by simp [(p x).1 q], ⟨.inl (s.1 q (by omega)), (absurd · m.ne)⟩]
  --> x y : ℤ;  q : Re (cf (bor (mask (idn t)) (r % 256 * 2 ^ (8 * k)))) (cf (r % 256 * 2 ^ (8 * k))) x y
  --> ⊢ f x y
  · have := q.mem; simp only [cf_bor, e, rb_mod] at this; /-> this : cf (mask (idn t)) x y ∨ y = ↑k ∧ rb r x -/ exact this.elim (s.2 _ _) fun h => h.1 ▸ (p x).2 h.2

theorem Btw.stack (h : Btw a B b f (cf w)) (l : a ≤ 8 ∧ b ≤ B ∧ B ≤ 14) (m : k ≤ (b + 1) / 2) : Rp a B (2 * k - 1) f (stack k a w) := by
  induction k with
  --> m : 0 ≤ (b + 1) / 2  ⊢ Rp a B (2 * 0 - 1) f (Numerics.stack 0 a w)
  | zero => rw [stack.u, if_pos rfl, root.u]; /-> ⊢ Rp a B (2 * 0 - 1) f (Numerics.find (16 * a) 0) -/ exact Btw.find (b := 0) ⟨fun p _ => by have := p.i; omega, by simp [Le]⟩ {}
  | succ k ih =>
    --> ih : k ≤ (b + 1) / 2 → Rp a B (2 * k - 1) f (Numerics.stack k a w);  m : k + 1 ≤ (b + 1) / 2
    --> ⊢ Rp a B (2 * (k + 1) - 1) f (Numerics.stack (k + 1) a w)
    rw [stack.u, if_neg (by omega), push.u, pw.u, Nat.add_sub_cancel]
    --> ⊢ Rp a B (2 * (k + 1) - 1) f (xt (idn (Numerics.stack k a w) * 256 + w / 2 ^ (8 * k) % 256))
    exact (ih (by omega)).xt (by omega) fun x => by rw [rb_row (by omega)]; /-> x : ℤ  ⊢ (core a B f x ↑k → cf w x ↑k) ∧ (cf w x ↑k → f x ↑k) -/ exact ⟨fun p => h.1 p (by omega), h.2 _ _⟩

theorem Rp.finish (k : Rp a B r f t) (l : a ≤ 8 ∧ b ≤ 14 ∧ r = 2 * ((b + 1) / 2) - 1) : Rp a B b f (finish (16 * a + b) t) := by
  rw [finish.u]; split_ifs
  --> h✝ : (16 * a + b) % 2 = 1  ⊢ Rp a B b f t
  · rwa [ω(r = b)] at k
  --> h✝ : ¬(16 * a + b) % 2 = 1  ⊢ Rp a B b f (even (idn t))
  obtain ⟨e, z⟩ | ⟨v, s⟩ := k
  --> e : t % 131072 < 2 ∧ rank t = 0;  z : t % 131072 = 0 → Em (core a B f)
  · rw [even.u, (low e).1, if_pos e.1]; /-> ⊢ Rp a B b f (word (t % 131072)) -/ exact .sm (.inl ⟨e, z⟩) (low e).2
  --> v : Va a r t;  s : Btw a B r f (cm t)
  rw [even.u, if_neg v.half.1.not_gt, v.half.2.2.1, show _ + _ % 2 = 16 * a + b by omega]
  --> ⊢ Rp a B b f (find (16 * a + b) (mask (idn t)))
  exact Btw.find ⟨fun p _ => s.1 p (by omega), s.2⟩ {}
theorem Btw.build (h : Btw a B b f (cf w)) (l : a ≤ 8 ∧ b ≤ B ∧ B ≤ 14) : Rp a B b f (build (16 * a + b) w) := by
  simp only [build.u, @Sp.e a b {}]; /-> ⊢ Rp a B b f (finish (16 * a + b) (Numerics.stack ((b + 1) / 2) a w)) -/ exact (h.stack l le_rfl).finish (by omega)

theorem Cd.slt (h : Cd c a b p u v) (m : Mo a b u v) : slt c < 104 ∧ ∀ i < 14, Numerics.ds (uns ((16 * a + b) * 104 + slt c) * 16 + i) = Numerics.ds (c * 16 + i) := by
  simpa only [h.d, mo_iff.1 m, false_or] using H.out.2.2.2.2.1 c (by have := h.l; have := h.q; /-> this✝ : a ≤ 8 ∧ b ≤ 14;  this : c = (16 * a + b) * 1024 + p * 256 + 12 * v + u ∧ p < 4 ∧ u < 12 ∧ 12 * v + u < 256  ⊢ c < 144 * 1024 -/ omega)

def MV (t c : ℕ) := mv (idn t * 104 + slt c)

theorem Va.mv (g : Va a b t) (h : Cd c a b p u v) (m : Mo a b u v) : Sm (MV t c) (build (16 * (a - cut a u) + hb b v) (inp t c)) ∧ (kind a b u v = 3 ∧ p = 2 → ∀ i < 5,
    ((MV t c / P32 % 32).testBit i ↔ ∃ x y, cm t x y ∧ Zo a u i x ∧ Zo b v i y) ∧ ((MV t c / P17 % 32).testBit i ↔ ∃ x y, cm t x y ∧ Zo a u i x ∧ Zo b v (4 - i) y)) := by
  have ⟨l, s⟩ := h.slt m
  --> l : slt c < 104;  s : ∀ i < 14, ds (uns ((16 * a + b) * 104 + slt c) * 16 + i) = ds (c * 16 + i)
  have e : MV t c = _ := mv.u _
  --> e : MV t c = have w := mask ((idn t * 104 + slt c) / 104); have o := uns (lv ((idn t * 104 + slt c) / 104 / 2) * 104 + (idn t * 104 + slt c) % 104) * 16; (if idn t * 104 + slt c < 208 then word ((idn t * 104 + slt c) / 104) else build (ds (o + 11)) (band w (ds (o + 10)) / ds (o + 12))) + if ds (o + 13) = 0 then 0 else flags w (o + 5) % 32 * 131072 + flags w o % 32 * 4294967296
  have := g.half.1
  --> this : 2 ≤ idn t
  simp (disch := omega) only [ω((idn t * 104 + slt c) / 104 = idn t ∧ (idn t * 104 + slt c) % 104 = slt c), g.half, s, if_neg, (h.ds m).2.1] at e
  --> e : MV t c = build (16 * (a - cut a u) + hb b v) (band (mask (idn t)) (ds (c * 16 + 10)) / ds (c * 16 + 12)) + if ds (c * 16 + 13) = 0 then 0 else flags (mask (idn t)) (uns ((16 * a + b) * 104 + slt c) * 16 + 5) % 32 * 131072 + flags (mask (idn t)) (uns ((16 * a + b) * 104 + slt c) * 16) % 32 * 4294967296
  obtain ⟨e, -, k⟩ := (build_cln ..).add e
  --> e : Sm (MV t c) (build (16 * (a - cut a u) + hb b v) (band (mask (idn t)) (ds (c * 16 + 10)) / ds (c * 16 + 12)))
  --> k : ds (c * 16 + 13) ≠ 0 → MV t c / 131072 % 32 = flags (mask (idn t)) (uns ((16 * a + b) * 104 + slt c) * 16 + 5) % 32 ∧ MV t c / 4294967296 % 32 = flags (mask (idn t)) (uns ((16 * a + b) * 104 + slt c) * 16) % 32
  refine ⟨e, fun q i l => ?_⟩
  --> q : kind a b u v = 3 ∧ p = 2;  i : ℕ;  l : i < 5
  --> ⊢ ((MV t c / 4294967296 % 32).testBit i = true ↔ ∃ x y, cm t x y ∧ Zo a u i x ∧ Zo b v i y) ∧ ((MV t c / 131072 % 32).testBit i = true ↔ ∃ x y, cm t x y ∧ Zo a u i x ∧ Zo b v (4 - i) y)
  have o : isf c = 1 := by simp [isf.u, h.d, q]
  have z (i j) : band (mask (idn t)) (zbox c i j) ≠ 0 ↔ ∃ x y, cm t x y ∧ Zo a u i x ∧ Zo b v j y := by
    have := h.l
    --> this : a ≤ 8 ∧ b ≤ 14
    simp only [Ne, cf_em cf_band.1, Em, not_forall, not_not, cf_band.2, zbox.u, if_pos o, h.d, h.e]
    --> ⊢ (∃ x x_1, cf (mask (idn t)) x x_1 ∧ cf (enc (8 * ((b + 1) / 2)) fun k => zone a u i (k % 8 + 2) * zone b v j (k / 8 + 2)) x x_1) ↔ …
    refine exists₂_congr fun x y => and_congr_right fun p => ?_
    --> h : Cd c a b p✝ u v;  q : kind a b u v = 3 ∧ p✝ = 2;  x y : ℤ;  p : cf (mask (idn t)) x y
    --> ⊢ cf … x y ↔ Zo a u i x ∧ Zo b v j y
    have := g.i p
    --> this : inb a b x y ∧ 2 * y < ↑b
    rw [cf_enc (by omega), and_iff_right (by omega), mul_ne_zero_iff, zone_ne, zone_ne]; /-> ⊢ Zo a u i ↑((x + 8 * y).toNat % 8) ∧ Zo b v j ↑((x + 8 * y).toNat / 8) ↔ Zo a u i x ∧ Zo b v j y -/ congr! 2 <;> omega
  simp only [k (by simp [h.ds m, o]), flags.u, fun g => @Nat.mod_eq_of_lt _ 32 (enc_lt 5 g), enc_bit, l, add_assoc, s i (by omega), s (5 + i) (by omega), h.ds m, z, true_and]

theorem Rp.mv (g : Rp a b b f t) (h : Cd c a b p u v) (m : Mo a b u v) (e : kind a b u v ≠ 1 ∨ Le f (core a b f)) :
    Rp (a - cut a u) (b - cut b v) (hb b v) (nx p a b u v f) (MV t c) := by
  replace e : Le (core (a - cut a u) (b - cut b v) (nx p a b u v f)) (nx p a b u v (core a b f)) := by
    obtain e | e := e
    --> e : kind a b u v ≠ 1
    · simp only [m.nx e]; /-> ⊢ Le (core a b (rm p a b u v f)) (rm p a b u v (core a b f)) -/ exact fun _ _ q => ⟨q.le fun _ _ r => r.m.1, q.m.2⟩
    --> e : Le f (core a b f)
    · exact fun _ _ q => ⟨e _ _ q.m.1, q.m.2⟩
  obtain ⟨l, z⟩ | ⟨g, s⟩ := g
  --> l : t % 131072 < 2 ∧ rank t = 0;  z : t % 131072 = 0 → Em (core a b f)
  · have := (h.slt m).1
    --> this : slt c < 104
    have k : MV t c = _ := mv.u _
    --> k : MV t c = have w := mask ((idn t * 104 + slt c) / 104); have o := uns (lv ((idn t * 104 + slt c) / 104 / 2) * 104 + (idn t * 104 + slt c) % 104) * 16; (if idn t * 104 + slt c < 208 then word ((idn t * 104 + slt c) / 104) else build (ds (o + 11)) (band w (ds (o + 10)) / ds (o + 12))) + if ds (o + 13) = 0 then 0 else flags w (o + 5) % 32 * 131072 + flags w o % 32 * 4294967296
    simp only [(low l).1, ω((t % P17 * 104 + slt c) / 104 = t % P17), if_pos ω(t % P17 * 104 + slt c < 208)] at k
    --> k : MV t c = word (t % 131072) + if ds (uns (lv (t % 131072 / 2) * 104 + (t % 131072 * 104 + slt c) % 104) * 16 + 13) = 0 then 0 else flags (mask (t % 131072)) (uns (lv (t % 131072 / 2) * 104 + (t % 131072 * 104 + slt c) % 104) * 16 + 5) % 32 * 131072 + flags (mask (t % 131072)) (uns (lv (t % 131072 / 2) * 104 + (t % 131072 * 104 + slt c) % 104) * 16) % 32 * 4294967296
    exact .sm (.sm (.inl ⟨l, fun h _ _ q => z h _ _ (e _ _ q).1⟩) (low l).2) ((word_cln _).add k).1
  --> g : Va a b t;  s : Btw a b b f (cm t)
  · exact ((s.inp h m fun _ _ q => (e _ _ q).1).build (by have := h.l; unfold hb; omega)).sm (g.mv h m).1

end
end RSA
end

section -- S.Pair


/-! The table of pairs of classes, and addresses. -/
namespace RSA
open Finset Classical Numerics Chance
noncomputable section
set_option maxHeartbeats 400000

variable {a b t z w i j k l m g : ℕ} {x y u v : ℤ} {f K : Cf} {L : ℕ → ℕ}

theorem Re.mono {K'} (h : Re f K x y) (l : ∀ x y, f x y → K x y → K' x y) : Re f K' x y := h.cl .step fun _ _ p q => .base p (l _ _ p q)
def mr (p a : ℕ) (f : Cf) := if p % 2 = 0 then f else mir a f
theorem Sy.mr {γ : Type} {V : Fn γ} (h : Sy V) (p a b f) : V a b (mr p a f) = V a b f := by unfold RSA.mr; split_ifs; /-> h✝ : p % 2 = 0  ⊢ V a b f = V a b f -/ exacts [rfl, h.mir ..]
theorem flp_mr (p) : flp b (mr p a f) = mr p a (flp b f) := by unfold mr; /-> ⊢ flp b (if p % 2 = 0 then f else mir a f) = if p % 2 = 0 then flp b f else mir a (flp b f) -/ split_ifs <;> rfl
theorem core_mr (p) : core a b (mr p a f) = mr p a (core a b f) := by unfold mr; split_ifs; /-> h✝ : p % 2 = 0  ⊢ core a b f = core a b f -/ exacts [rfl, core_mir ..]
theorem Btw.mr (h : Btw a b b f K) (p) : Btw a b b (mr p a f) (mr p a K) := by
  rw [Btw, core_mr]; unfold RSA.mr; split_ifs; /-> h✝ : p % 2 = 0  ⊢ (∀ {x y : ℤ}, core a b f x y → 2 * y < ↑b → K x y) ∧ Le K f -/ exacts [h, ⟨h.1, fun _ _ => h.2 _ _⟩]
def glue (b : ℕ) (T Z : Cf) (x y : ℤ) := T x y ∨ Z x (b - 1 - y)
theorem Btw.glue {Z} (h : Btw a b i f K) (k : Btw a b j (flp b f) Z) (l : b ≤ (i + 1) / 2 + (j + 1) / 2) : core a b f = core a b (glue b K Z) :=
  core_eq (fun x y p => (lt_or_ge (2 * y) i).imp (h.1 p) fun _ => k.1 (by simpa [core_flp, flp]) (by omega))
    fun x y p => p.m.elim (h.2 _ _) fun p => by simpa [flp] using k.2 _ _ p

def Nb (m h : ℕ) (x y : ℤ) := y = h ∧ ∃ u, rb m u ∧ nr u x
structure Pr (a b : ℕ) (f : Cf) (t z : ℕ) : Prop where
  w : Wd t
  q : Rp a b b (flp b f) z
  p : Va a b z → Rp a b b f t
structure Vb (a b : ℕ) (f : Cf) (t : ℕ) : Prop extends Va a b t where
  s : Btw a b b f (cm t)
theorem Vb.rp (h : Vb a b f t) : Rp a b b f t := .inr ⟨h.1, h.2⟩
def Ent (a b : ℕ) (f : Cf) (y : ℕ) := y ≤ MAX → (y / P16 : ℕ) = VV a b f + P47 ∧ ((SS a b f).on → y / 512 % 128 = (SS a b f).e ∧ (y % 512 : ℕ) = (SS a b f).k)
theorem sy_Ent : Sy Ent := by constructor <;> intros <;> unfold Ent <;> simp only [sy_VV.mir, sy_SS.mir, sy_VV.tr, sy_SS.tr]
structure Hs (g a b : ℕ) : Prop extends Sp a b where
  h : g < 4 ∧ has (g * 256 + (16 * a + b)) ≠ 0
def Good (g : ℕ) (L : ℕ → ℕ) := ∀ ⦃a b f t z⦄, Hs g a b → Pr a b f t z → Ent a b f (L (addr t z))

variable [H : Fact Facts]

theorem Hs.all (h : Hs g a b) : (0 < a ∧ 0 < b ∧ fam a b = 1) ∧ (1 < a → Hs g (a - 1) b) ∧ (1 < b → Hs g a (b - 1)) := by
  have k := (H.out.2.2.2.2.2.2.2.1 g h.h.1 (16 * a + b) (by have := h.l; omega)).resolve_left h.h.2
  --> k : 16 < 16 * a + b ∧ 16 * a + b < 144 ∧ 0 < (16 * a + b) % 16 ∧ fam ((16 * a + b) / 16) ((16 * a + b) % 16) = 1 ∧ (16 * a + b < 32 ∨ has (g * 256 + (16 * a + b - 16)) ≠ 0) ∧ ((16 * a + b) % 16 = 1 ∨ has (g * 256 + (16 * a + b - 1)) ≠ 0) ∧ (16 * a + b < 128 ∨ has (g * 256 + (16 * ((16 * a + b) % 16) + 8)) ≠ 0)
  simp only [h.e] at k; have := h.l
  --> k : 16 < 16 * a + b ∧ 16 * a + b < 144 ∧ 0 < b ∧ fam a b = 1 ∧ … ∧ (b = 1 ∨ …) ∧ (16 * a + b < 128 ∨ has (g * 256 + (16 * b + 8)) ≠ 0)
  --> this : a ≤ 8 ∧ b ≤ 14
  exact ⟨by omega, fun _ => ⟨{}, h.h.1, by rw [ω(16 * (a - 1) + b = 16 * a + b - 16)]; omega⟩, fun _ => ⟨{}, h.h.1, by rw [ω(16 * a + (b - 1) = 16 * a + b - 1)]; /-> x✝ : 1 < b  ⊢ has (g * 256 + (16 * a + b - 1)) ≠ 0 -/ omega⟩⟩
theorem Hs.p (h : Hs g a b) : 0 < b := h.all.1.2.1
theorem Hs.fm (h : Hs g a b) : fam a b = 1 := h.all.1.2.2

theorem Vb.mr (h : Vb a b f t) (p) (e : z % P17 / 2 = t % P17 / 2 ∧ rank z = rank t ∧ (t + z) % 2 = p % 2) : Vb a b (mr p a f) z := by
  have g : Va a b z := ⟨h.1.1, by simpa only [e] using h.r, e.1 ▸ h.v⟩
  refine ⟨g, ?_⟩; convert h.s.mr p
  --> ⊢ cm z = RSA.mr p a (cm t)
  have k {t z} (h : Va a b t) (e : idn t % 2 = 0 ∧ idn z % 2 ≠ 0 ∧ idn z / 2 = idn t / 2) : cm z = mir a (cm t) := by
    ext x y; have := h.i (x := a - 1 - x) (y := y)
    --> x y : ℤ;  this : cm t (↑a - 1 - x) y → inb a b (↑a - 1 - x) y ∧ 2 * y < ↑b
    --> ⊢ cm z x y ↔ mir a (cm t) x y
    simp only [cm, mir, mask.u, e, if_true, if_false, h.half, h.e, cf_mirror h.l.1] at this ⊢; /-> this : cf (arr (idn t / 2)) (↑a - 1 - x) y → inb a b (↑a - 1 - x) y ∧ 2 * y < ↑b  ⊢ 0 ≤ x ∧ cf (arr (idn t / 2)) (↑a - 1 - x) y ↔ cf (arr (idn t / 2)) (↑a - 1 - x) y -/ gr []
  have i := h.all.1.2.2.1; have j := g.all.1.2.2.1
  --> i : idn t = 2 * (cst (t % 131072 / 2) + rank t) + t % 131072 % 2
  --> j : idn z = 2 * (cst (z % 131072 / 2) + rank z) + z % 131072 % 2
  rw [e.1, e.2.1] at j; unfold RSA.mr; split_ifs
  --> j : idn z = 2 * (cst (t % 131072 / 2) + rank t) + z % 131072 % 2;  h✝ : p % 2 = 0  ⊢ cm z = cm t
  · rw [cm, cm, ω(idn z = idn t)]
  --> j : idn z = 2 * (cst (t % 131072 / 2) + rank t) + z % 131072 % 2;  h✝ : ¬p % 2 = 0
  --> ⊢ cm z = mir a (cm t)
  by_cases t % 2 = 0
  --> h✝ : t % 2 = 0
  exacts [k h.1 (by omega), by rw [@k z t g (by omega), mir_mir]]

theorem Va.ct (h : Va a b t) (p : 0 < b) (k : ℕ) (K : Cf) (l : k < 13) (e : ∀ x y, inb 8 7 x y → ((x = k ∨ k = 11) ∧ y + 1 = (b + 1) / 2 ∨ k = 8 ∧ y ≤ 1 ∨
    k = 9 ∧ x ≤ 1 ∨ k = 10 ∧ a ≤ x + 2 ∨ k = 12 ∧ b ≤ y + 2 ↔ K x y) := by gr [flp]) : rb (ct (t % P17 * 16 + k)) x ↔ Re (cm t) K x ((b - 1) / 2 : ℕ) := by
  have := h.l
  --> this : a ≤ 8 ∧ b ≤ 14
  rw [← h.half.2.2.2.2.2 k l, trace.u, last.u, rb_mod, pw.u, h.e.2.2, rb_row (by omega), cf_fl, ω((b + 1) / 2 - 1 = (b - 1) / 2)]
  --> ⊢ Re (cf (mask (idn t))) (cf (tgt ((16 * a + b) * 16 + k))) x ↑((b - 1) / 2) ↔ Re (cm t) K x ↑((b - 1) / 2)
  constructor <;> refine fun r => r.mono fun x y q => ?_ <;> rw [← e x y q.1, h.tgt (by omega), and_iff_right q.1] <;> simp [l.ne]
theorem Va.crow (h : Va a b t) (p : 0 < b) : rb (crow (t % P17)) x ↔ cm t x ((b - 1) / 2 : ℕ) := by
  rw [crow.u, h.ct p 11 (fun _ y => y = ((b - 1) / 2 : ℕ)) (by simp)]; /-> ⊢ Re (cm t) (fun x y => y = ↑((b - 1) / 2)) x ↑((b - 1) / 2) ↔ cm t x ↑((b - 1) / 2) -/ exact ⟨Re.mem, (.base · rfl)⟩
theorem Va.lk (h : Va a b t) (p : 0 < b) (l : m < 256) : rb (lk (m * P17 + t % P17)) x ↔ Re (cm t) (Nb m ((b - 1) / 2)) x ((b - 1) / 2 : ℕ) ∨ rb m x := by
  simp only [lk.u, rb_enc, ω((m * P17 + t % P17) / P17 = m ∧ (m * P17 + t % P17) % P17 = t % P17)]
  --> ⊢ (0 ≤ x ∧ x < 8) ∧ and8 (Numerics.ct (t % 131072 * 16 + x.toNat) * 256 + dil m) + bit m x.toNat ≠ 0 ↔ …
  by_cases i : 0 ≤ x ∧ x < 8
  swap; /-> i : ¬(0 ≤ x ∧ x < 8) -/ exact iff_of_false (i ·.1) (not_or.2 ⟨fun r => by have := r.mem.1; omega, (i ·.1)⟩)
  --> i : 0 ≤ x ∧ x < 8
  lift x to ℕ using i.1
  --> x : ℕ;  i : 0 ≤ ↑x ∧ ↑x < 8
  --> ⊢ (0 ≤ ↑x ∧ ↑x < 8) ∧ and8 (Numerics.ct (t % 131072 * 16 + (↑x).toNat) * 256 + dil m) + bit m (↑x).toNat ≠ 0 ↔ Re (cm t) (Nb m ((b - 1) / 2)) ↑x ↑((b - 1) / 2) ∨ rb m ↑x
  simp only [i, true_and, Ne, Nat.add_eq_zero_iff, not_and_or, rb_em bytes.1, not_forall, not_or, not_not, rb_and bytes.2.2.1, bit_eq, ind_eq_zero, Int.toNat_natCast, rb_at ω(x < 8),
    h.ct p x (fun u v => u = x ∧ v = ((b - 1) / 2 : ℕ)) (by omega), rb_dil l]
  --> ⊢ (∃ x_1, Re (cm t) (fun u v => u = ↑x ∧ v = ↑((b - 1) / 2)) x_1 ↑((b - 1) / 2) ∧ (0 ≤ x_1 ∧ x_1 < 8) ∧ ∃ u, rb m u ∧ nr u x_1) ∨ m.testBit x = true ↔ … ∨ m.testBit x = true
  refine or_congr_left ⟨fun ⟨u, r, _, n⟩ => ?_, fun r => ?_⟩
  --> x✝ : ∃ x_1, Re (cm t) (fun u v => u = ↑x ∧ v = ↑((b - 1) / 2)) x_1 ↑((b - 1) / 2) ∧ (0 ≤ x_1 ∧ x_1 < 8) ∧ ∃ u, rb m u ∧ nr u x_1
  --> u : ℤ;  r : Re (cm t) (fun u v => u = ↑x ∧ v = ↑((b - 1) / 2)) u ↑((b - 1) / 2)
  --> left✝ : 0 ≤ u ∧ u < 8;  n : ∃ u_1, rb m u_1 ∧ nr u_1 u
  --> ⊢ Re (cm t) (Nb m ((b - 1) / 2)) ↑x ↑((b - 1) / 2)
  · obtain ⟨_, _, ⟨rfl, rfl⟩, r⟩ := r.rev (K' := Nb m _) (.base r.mem ⟨rfl, n⟩); /-> r : Re (cm t) (Nb m ((b - 1) / 2)) ↑x ↑((b - 1) / 2) -/ exact r
  --> r : Re (cm t) (Nb m ((b - 1) / 2)) ↑x ↑((b - 1) / 2)
  --> ⊢ ∃ x_1, Re (cm t) (fun u v => u = ↑x ∧ v = ↑((b - 1) / 2)) x_1 ↑((b - 1) / 2) ∧ (0 ≤ x_1 ∧ x_1 < 8) ∧ ∃ u, rb m u ∧ nr u x_1
  · obtain ⟨u, _, ⟨rfl, n⟩, r⟩ := r.rev (K' := fun u v => u = x ∧ v = _) (.base r.mem ⟨rfl, rfl⟩); /-> u : ℤ;  n : ∃ u_1, rb m u_1 ∧ nr u_1 u;  r : Re (cm t) (fun u v => u = ↑x ∧ v = ↑((b - 1) / 2)) u ↑((b - 1) / 2) -/ exact ⟨u, r, by have := r.mem.1; omega, n⟩

theorem Va.cross (h : Va a b t) (g : Va a b z) (e : b % 2 = 1 → Numerics.crow (t % P17) = Numerics.crow (z % P17)) (hi : (b - 1) / 2 = i) {y'}
    (s : ∀ x, Re (cm t) K x i ∨ Re (cm t) (Nb m i) x i → rb m x) (p : Re (cm t) K u v ∨ Re (cm t) (Nb m i) u v) (q : cm t x y ∨ cm z x y')
    (n : adj u v x y ∧ y + y' + 1 = b) : (Re (cm t) K x y ∨ Re (cm t) (Nb m i) x y) ∨ Re (cm z) (Nb m i) x y' := by
  refine (Classical.em (cm t x y)).imp (fun q => p.imp (·.step q n.1) (·.step q n.1)) fun c => ?_
  --> c : ¬cm t x y  ⊢ Re (cm z) (Nb m i) x y'
  replace q := q.resolve_left c
  --> q : cm z x y'
  have r := p.elim Re.mem Re.mem; have := h.i r; have := g.i q
  --> r : cm t u v;  this✝ : inb a b u v ∧ 2 * v < ↑b;  this : inb a b x y' ∧ 2 * y' < ↑b
  by_cases o : b % 2 = 1
  --> o : b % 2 = 1
  · replace e (x) : cm t x i ↔ cm z x i := by rw [← hi, ← h.crow, ← g.crow, e o] <;> omega
    obtain rfl : v = i := by by_contra; /-> this : ¬v = ↑i  ⊢ False -/ exact c (ω(y = i) ▸ (e x).2 (ω(y' = i) ▸ q))
    exact .step (.base ((e u).1 r) ⟨rfl, u, s u p, by omega⟩) q (by omega)
  --> o : ¬b % 2 = 1
  · exact .base q ⟨by omega, u, s u (ω(v = i) ▸ p), n.1.1⟩

theorem Va.meet (h : Va a b t) (g : Va a b z) (e : b % 2 = 1 → Numerics.crow (t % P17) = Numerics.crow (z % P17)) (p : 0 < b) (n w)
    (c : n = 0 ∧ k = 8 ∧ l = 12 ∨ n = 1 ∧ k = 12 ∧ l = 8 ∨ n / 2 = 1 ∧ k = n + 7 ∧ l = k) :
    rb (meet w (t % P17) (z % P17) (Numerics.ct (t % P17 * 16 + k)) (Numerics.ct (z % P17 * 16 + l))) x ↔
    rb w x ∧ ∃ y, Re (win a b (glue b (cm t) (cm z))) (strip a b n) x y ∧ nr (2 * y + 1) b := by
  rw [meet.u]; split_ifs with o; /-> o : w = 0  ⊢ rb 0 x ↔ rb w x ∧ ∃ y, Re (win a b (glue b (cm t) (cm z))) (strip a b n) x y ∧ nr (2 * y + 1) ↑b -/ simp [o]
  --> o : ¬w = 0
  --> ⊢ rb (and8 (w * 256 + clo 72057594037927936 (t % 131072) (z % 131072) (or8 (Numerics.ct (t % 131072 * 16 + k) * 256 + Numerics.ct (z % 131072 * 16 + l))))) x ↔ …
  have k1 {x} := h.ct (x := x) p k (strip a b n) (by omega)
  --> k1 : ∀ {x : ℤ}, rb (Numerics.ct (t % 131072 * 16 + k)) x ↔ Re (cm t) (strip a b n) x ↑((b - 1) / 2)
  have k2 {x} := g.ct (x := x) p l (flp b (strip a b n)) (by omega)
  --> k2 : ∀ {x : ℤ}, rb (Numerics.ct (z % 131072 * 16 + l)) x ↔ Re (cm z) (flp b (strip a b n)) x ↑((b - 1) / 2)
  generalize strip a b n = K at *; clear c o
  --> K : ℤ → ℤ → Prop
  --> k1 : ∀ {x : ℤ}, rb (Numerics.ct (t % 131072 * 16 + k)) x ↔ Re (cm t) K x ↑((b - 1) / 2)
  --> k2 : ∀ {x : ℤ}, rb (Numerics.ct (z % 131072 * 16 + l)) x ↔ Re (cm z) (flp b K) x ↑((b - 1) / 2)
  --> ⊢ … ↔ rb w x ∧ ∃ y, Re (win a b (glue b (cm t) (cm z))) K x y ∧ nr (2 * y + 1) ↑b
  set R := Re (win a b (glue b (cm t) (cm z))) K
  --> ⊢ … ↔ rb w x ∧ ∃ y, R x y ∧ nr (2 * y + 1) ↑b
  have w1 {x y} (q : cm t x y) : win a b (glue b (cm t) (cm z)) x y := ⟨(h.i q).1, .inl q⟩
  have w2 {x y} (q : cm z x y) : win a b (glue b (cm t) (cm z)) x (b - 1 - y) := ⟨by have := g.i q; omega, .inr (by simpa)⟩
  have s1 {K x} (q : Re (cm t) K x ((b - 1) / 2 : ℕ)) (k) : ∃ y, R x y ∧ nr (2 * y + 1) b := ⟨_, q.cl (C := R) (fun p m => Re.step p (w1 m)) k, by omega⟩
  have s2 {K x} (q : Re (cm z) K x ((b - 1) / 2 : ℕ)) (k) : ∃ y, R x y ∧ nr (2 * y + 1) b := ⟨_, q.cl (C := flp b R) (fun p m n => Re.step p (w2 m) (by omega)) k, by omega⟩
  have := fixp (m := 256) (clo.u · (t % P17) (z % P17)) (fun m => m < 256 ∧ ∀ x, (Re (cm t) K x ((b - 1) / 2 : ℕ) ∨ Re (cm z) (flp b K) x ((b - 1) / 2 : ℕ) → rb m x) ∧
    (rb m x → ∃ y, R x y ∧ nr (2 * y + 1) b)) (fun m ⟨l, q⟩ => ⟨⟨by simp, fun x => ?_⟩, rb_le l ?_, l⟩) P56
    (or8 (Numerics.ct (t % P17 * 16 + k) * 256 + Numerics.ct (z % P17 * 16 + l))) ⟨by simp, fun x => ?_⟩ (by omega)
  · generalize clo _ _ _ _ = m at this ⊢
    --> m : ℕ
    --> this : (m < 256 ∧ ∀ (x : ℤ), (Re (cm t) K x ↑((b - 1) / 2) ∨ Re (cm z) (flp b K) x ↑((b - 1) / 2) → rb m x) ∧ (rb m x → ∃ y, R x y ∧ nr (2 * y + 1) ↑b)) ∧ or8 (Numerics.lk (m * 131072 + t % 131072) * 256 + Numerics.lk (m * 131072 + z % 131072)) = m
    --> ⊢ rb (and8 (w * 256 + m)) x ↔ rb w x ∧ ∃ y, R x y ∧ nr (2 * y + 1) ↑b
    obtain ⟨⟨l, q⟩, r⟩ := this
    --> k2 : ∀ {x : ℤ}, rb (Numerics.ct (z % 131072 * 16 + l✝)) x ↔ Re (cm z) (flp b K) x ↑((b - 1) / 2)
    --> r : or8 (Numerics.lk (m * 131072 + t % 131072) * 256 + Numerics.lk (m * 131072 + z % 131072)) = m
    --> l : m < 256
    --> q : ∀ (x : ℤ), (Re (cm t) K x ↑((b - 1) / 2) ∨ Re (cm z) (flp b K) x ↑((b - 1) / 2) → rb m x) ∧ (rb m x → ∃ y, R x y ∧ nr (2 * y + 1) ↑b)
    replace r (x) := congrArg (rb · x) r |>.mp
    --> r : ∀ (x : ℤ), rb (or8 …) x → rb m x
    simp only [rb_or, bytes, h.lk p l, g.lk p l] at r
    --> r : ∀ (x : ℤ), (Re (cm t) (Nb m ((b - 1) / 2)) x ↑((b - 1) / 2) ∨ rb m x) ∨ Re (cm z) (Nb m ((b - 1) / 2)) x ↑((b - 1) / 2) ∨ rb m x → rb m x
    refine (rb_and l).trans (and_congr_right' ⟨(q x).2, fun ⟨y, s, n⟩ => ?_⟩)
    --> x✝ : ∃ y, R x y ∧ nr (2 * y + 1) ↑b;  y : ℤ;  s : R x y;  n : nr (2 * y + 1) ↑b  ⊢ rb m x
    generalize hi : (b - 1) / 2 = i at q r
    --> i : ℕ;  hi : (b - 1) / 2 = i
    --> q : ∀ (x : ℤ), (Re (cm t) K x ↑i ∨ Re (cm z) (flp b K) x ↑i → rb m x) ∧ (rb m x → ∃ y, R x y ∧ nr (2 * y + 1) ↑b)
    --> r : ∀ (x : ℤ), (Re (cm t) (Nb m i) x ↑i ∨ rb m x) ∨ Re (cm z) (Nb m i) x ↑i ∨ rb m x → rb m x
    have c1 (x) : Re (cm t) K x i ∨ Re (cm t) (Nb m i) x i → rb m x := (·.elim ((q x).1 ∘ .inl) (r x ∘ .inl ∘ .inl))
    have c2 (x) : Re (cm z) (flp b K) x i ∨ Re (cm z) (Nb m i) x i → rb m x := (·.elim ((q x).1 ∘ .inr) (r x ∘ .inr ∘ .inl))
    refine (s.cl (C := glue b (Re (cm t) K ⊔ Re (cm t) (Nb m i)) (Re (cm z) (flp b K) ⊔ Re (cm z) (Nb m i))) (fun p q n => p.elim
      (fun p => (h.cross g e hi c1 p q.2 (by omega)).imp_right .inr) fun p => (g.cross h (fun o => (e o).symm) hi c2 p q.2.symm (by omega)).symm.imp_left .inr)
      fun x y p q => p.2.imp (fun p => .inl (.base p q)) fun p => .inl (.base p (by simpa [flp]))).elim (fun p => c1 x ?_) fun p => c2 x ?_
    --> p : (Re (cm t) K ⊔ Re (cm t) (Nb m i)) x y  ⊢ Re (cm t) K x ↑i ∨ Re (cm t) (Nb m i) x ↑i
    · have := h.i (p.elim Re.mem Re.mem); /-> this : inb a b x y ∧ 2 * y < ↑b -/ exact ω(y = i) ▸ p
    --> p : (Re (cm z) (flp b K) ⊔ Re (cm z) (Nb m i)) x (↑b - 1 - y)
    --> ⊢ Re (cm z) (flp b K) x ↑i ∨ Re (cm z) (Nb m i) x ↑i
    · have := g.i (p.elim Re.mem Re.mem); /-> this : inb a b x (↑b - 1 - y) ∧ 2 * (↑b - 1 - y) < ↑b -/ exact ω(b - 1 - y = i) ▸ p
  --> k2 : ∀ {x : ℤ}, rb (Numerics.ct (z % 131072 * 16 + l✝)) x ↔ Re (cm z) (flp b K) x ↑((b - 1) / 2)
  --> m : ℕ
  --> x✝ : m < 256 ∧ ∀ (x : ℤ), (Re (cm t) K x ↑((b - 1) / 2) ∨ Re (cm z) (flp b K) x ↑((b - 1) / 2) → rb m x) ∧ (rb m x → ∃ y, R x y ∧ nr (2 * y + 1) ↑b)
  --> l : m < 256
  --> q : ∀ (x : ℤ), (Re (cm t) K x ↑((b - 1) / 2) ∨ Re (cm z) (flp b K) x ↑((b - 1) / 2) → rb m x) ∧ (rb m x → ∃ y, R x y ∧ nr (2 * y + 1) ↑b)
  --> ⊢ (Re (cm t) K x ↑((b - 1) / 2) ∨ Re (cm z) (flp b K) x ↑((b - 1) / 2) → rb (or8 (Numerics.lk (m * 131072 + t % 131072) * 256 + Numerics.lk (m * 131072 + z % 131072))) x) ∧ (rb (or8 (Numerics.lk (m * 131072 + t % 131072) * 256 + Numerics.lk (m * 131072 + z % 131072))) x → ∃ y, R x y ∧ nr (2 * y + 1) ↑b)
  · simp only [rb_or, bytes, h.lk p l, g.lk p l, or_imp]
    refine ⟨or_imp.1 (.inl ∘ .inr ∘ (q x).1), ⟨fun r => s1 r ?_, (q x).2⟩, fun r => s2 r ?_, (q x).2⟩ <;> intro x y m ⟨_, u, r, _⟩ <;> obtain ⟨v, r, _⟩ := (q u).2 r
    --> x✝¹ : m✝ < 256 ∧ ∀ (x : ℤ), (Re (cm t) K x ↑((b - 1) / 2) ∨ Re (cm z) (flp b K) x ↑((b - 1) / 2) → rb m✝ x) ∧ (rb m✝ x → ∃ y, R x y ∧ nr (2 * y + 1) ↑b)
    --> l : m✝ < 256;  q : ∀ (x : ℤ), (… → rb m✝ x) ∧ (rb m✝ x → ∃ y, R x y ∧ nr (2 * y + 1) ↑b)
    --> r✝¹ : Re (cm t) (Nb m✝ ((b - 1) / 2)) x✝ ↑((b - 1) / 2);  y : ℤ;  m : cm t x y
    --> left✝ : y = ↑((b - 1) / 2);  u : ℤ;  r✝ : rb m✝ u;  right✝¹ : nr u x;  v : ℤ;  r : R u v
    --> right✝ : nr (2 * v + 1) ↑b  ⊢ R x y
    exacts [Re.step r (w1 m) (by omega), Re.step r (w2 m) (by omega)]
  --> k2 : ∀ {x : ℤ}, rb (Numerics.ct (z % 131072 * 16 + l✝)) x ↔ Re (cm z) (flp b K) x ↑((b - 1) / 2)
  --> m : ℕ
  --> x✝ : m < 256 ∧ ∀ (x : ℤ), (Re (cm t) K x ↑((b - 1) / 2) ∨ Re (cm z) (flp b K) x ↑((b - 1) / 2) → rb m x) ∧ (rb m x → ∃ y, R x y ∧ nr (2 * y + 1) ↑b)
  --> l : m < 256
  --> q : ∀ (x : ℤ), (Re (cm t) K x ↑((b - 1) / 2) ∨ Re (cm z) (flp b K) x ↑((b - 1) / 2) → rb m x) ∧ (rb m x → ∃ y, R x y ∧ nr (2 * y + 1) ↑b)
  --> ⊢ ∀ (x : ℤ), rb m x → rb (or8 (Numerics.lk (m * 131072 + t % 131072) * 256 + Numerics.lk (m * 131072 + z % 131072))) x
  · simp +contextual [rb_or, h.lk p l]
  --> ⊢ (Re (cm t) K x ↑((b - 1) / 2) ∨ Re (cm z) (flp b K) x ↑((b - 1) / 2) → rb … x) ∧ (rb (or8 (Numerics.ct (t % 131072 * 16 + k) * 256 + Numerics.ct (z % 131072 * 16 + l))) x → ∃ y, R x y ∧ nr (2 * y + 1) ↑b)
  · simp only [rb_or, bytes, k1, k2]; /-> ⊢ (… → Re (cm t) K x ↑((b - 1) / 2) ∨ Re (cm z) (flp b K) x ↑((b - 1) / 2)) ∧ (Re (cm t) K x ↑((b - 1) / 2) ∨ Re (cm z) (flp b K) x ↑((b - 1) / 2) → ∃ y, R x y ∧ nr (2 * y + 1) ↑b) -/ exact ⟨id, (·.elim (s1 · fun _ _ m => .base (w1 m)) (s2 · fun _ _ m => .base (w2 m)))⟩

theorem Vb.verdict (h : Vb a b f t) (g : Vb a b (flp b f) z) (e : b % 2 = 1 → crow (t % P17) = crow (z % P17)) (p : 0 < b) :
    rb (verdict (t % P17) (z % P17)) x ↔ ∃ y, core a b f x y ∧ nr (2 * y + 1) b := by
  rw [verdict.u, h.meet g.1 e p 3, h.meet g.1 e p 2, h.meet g.1 e p 1, h.meet g.1 e p 0, h.s.glue g.s]
  --> ⊢ ((((rb 255 x ∧ ∃ y, Re (win a b (glue b (cm t) (cm z))) (strip a b 0) x y ∧ nr (2 * y + 1) ↑b) ∧ ∃ y, Re (win a b (glue b (cm t) (cm z))) (strip a b 1) x y ∧ nr (2 * y + 1) ↑b) ∧ ∃ y, Re (win a b (glue b (cm t) (cm z))) (strip a b 2) x y ∧ nr (2 * y + 1) ↑b) ∧ ∃ y, Re (win a b (glue b (cm t) (cm z))) (strip a b 3) x y ∧ nr (2 * y + 1) ↑b) ↔ ∃ y, core a b (glue b (cm t) (cm z)) x y ∧ nr (2 * y + 1) ↑b
  · refine ⟨fun q => ?_, fun ⟨y, r, n⟩ => ?_⟩
    --> q : (((rb 255 x ∧ ∃ y, Re (win a b (glue b (cm t) (cm z))) (strip a b 0) x y ∧ nr (2 * y + 1) ↑b) ∧ ∃ y, Re (win a b (glue b (cm t) (cm z))) (strip a b 1) x y ∧ nr (2 * y + 1) ↑b) ∧ ∃ y, Re (win a b (glue b (cm t) (cm z))) (strip a b 2) x y ∧ nr (2 * y + 1) ↑b) ∧ ∃ y, Re (win a b (glue b (cm t) (cm z))) (strip a b 3) x y ∧ nr (2 * y + 1) ↑b
    --> ⊢ ∃ y, core a b (glue b (cm t) (cm z)) x y ∧ nr (2 * y + 1) ↑b
    · have ⟨y, r, n⟩ := q.2
      --> y : ℤ;  r : Re (win a b (glue b (cm t) (cm z))) (strip a b 3) x y;  n : nr (2 * y + 1) ↑b
      refine ⟨y, ⟨fun i => ?_⟩, n⟩
      --> i : ℕ  ⊢ Re (win a b (glue b (cm t) (cm z))) (strip a b i) x y
      by_cases l : i < 3
      --> l : i < 3
      · obtain ⟨v, s, _⟩ : ∃ y, Re (win a b (glue b (cm t) (cm z))) (strip a b i) x y ∧ nr (2 * y + 1) b := by interval_cases i <;> simp only [q]
        exact s.step r.mem (by omega)
      --> l : ¬i < 3
      · exact r.mono fun _ _ _ => by omega
    --> x✝ : ∃ y, core a b (glue b (cm t) (cm z)) x y ∧ nr (2 * y + 1) ↑b;  y : ℤ
    --> r : core a b (glue b (cm t) (cm z)) x y;  n : nr (2 * y + 1) ↑b
    --> ⊢ (((rb 255 x ∧ ∃ y, Re (win a b (glue b (cm t) (cm z))) (strip a b 0) x y ∧ nr (2 * y + 1) ↑b) ∧ ∃ y, Re (win a b (glue b (cm t) (cm z))) (strip a b 1) x y ∧ nr (2 * y + 1) ↑b) ∧ ∃ y, Re (win a b (glue b (cm t) (cm z))) (strip a b 2) x y ∧ nr (2 * y + 1) ↑b) ∧ ∃ y, Re (win a b (glue b (cm t) (cm z))) (strip a b 3) x y ∧ nr (2 * y + 1) ↑b
    have := r.i; have := h.l
    --> this✝ : inb a b x y;  this : a ≤ 8 ∧ b ≤ 14
    refine ⟨⟨⟨⟨⟨by omega, (Nat.testBit_two_pow_sub_one 8 _).trans (by simp; omega)⟩, ?_⟩, ?_⟩, ?_⟩, ?_⟩ <;> exact ⟨y, r.re _, n⟩
  --> ⊢ b ≤ (b + 1) / 2 + (b + 1) / 2
  all_goals omega

abbrev Ad (t z : ℕ) := ∃ j u v, (u = t ∧ v = z ∨ u = z ∧ v = t) ∧ (j < par 4 ∧ base j ≠ 0 ∧ bkey j / P17 = u % P17 / 2 ∧ bkey j % P17 / 2 = v % P17 / 2 ∧ bkey j % 2 = (u + v) % 2) ∧
  addr t z = base j * 64 + (csz (bkey j % P17 / 2) * (rank u + skew (bkey j) * rank v) + rank v)

theorem Va.block (h : Va a b t) (g : Va a b z) (e : cell t z = block (t % P17) (z % P17) w) (l : w < 256) : cell t z = P63 + 255 * 2048 ∨
    cell t z / 2048 % 1024 = (if w = or8 (Numerics.crow (t % P17) * 256 + Numerics.crow (z % P17)) then 256 else w) ∧ Ad t z := by
  simp only [block.u, pair0.u] at e
  replace l : (if w = or8 (Numerics.crow (t % P17) * 256 + Numerics.crow (z % P17)) then 256 else w) ≤ 256 := by clear e; split_ifs <;> omega
  generalize _ - par 8 = j, ite (w = _) 256 w = m at *
  --> j m : ℕ;  l : m ≤ 256
  --> ⊢ cell t z = 9223372036854775808 + 255 * 2048 ∨ cell t z / 2048 % 1024 = m ∧ Ad t z
  split at e; swap; /-> h✝ : ¬(j < par 4 ∧ bkey j = max (t % 131072 / 2) (z % 131072 / 2) * 131072 + min (t % 131072 / 2) (z % 131072 / 2) * 2 + (t % 131072 + z % 131072) % 2 ∧ base j ≠ 0);  e : cell t z = 9223372036855298048 -/ exact .inl e
  --> h✝ : j < par 4 ∧ bkey j = max (t % 131072 / 2) (z % 131072 / 2) * 131072 + min (t % 131072 / 2) (z % 131072 / 2) * 2 + (t % 131072 + z % 131072) % 2 ∧ base j ≠ 0
  --> e : cell t z = (if z % 131072 / 2 ≤ t % 131072 / 2 then csz (bkey j % 131072 / 2) + (1 + skew (bkey j) * csz (bkey j % 131072 / 2)) * 2097152 else 1 + skew (bkey j) * csz (bkey j % 131072 / 2) + csz (bkey j % 131072 / 2) * 2097152) + m * 2048 + base j * 274877906944
  rename_i o; obtain ⟨p, o, q⟩ := o
  --> p : j < par 4
  --> o : bkey j = max (t % 131072 / 2) (z % 131072 / 2) * 131072 + min (t % 131072 / 2) (z % 131072 / 2) * 2 + (t % 131072 + z % 131072) % 2
  --> q : base j ≠ 0
  have n {x y} (e : cell t z = x + y * P21 + m * 2048 + base j * P38) (k : x < 2048 ∧ y < 2048) : cell t z / 2048 % 1024 = m ∧ addr t z = base j * 64 + x * rank t + y * rank z := by
    clear * - e l k; simp only [addr.u]; /-> ⊢ cell t z / 2048 % 1024 = m ∧ cell t z / 4294967296 + cell t z % 2048 * rank t + cell t z % 4294967296 / 2097152 * rank z = … -/ exact ⟨by omega, by congr <;> omega⟩
  have k {u v} (g : Va a b v) (e : bkey j = u % P17 / 2 * P17 + v % P17 / 2 * 2 + (u % P17 + v % P17) % 2) : (bkey j / P17 = u % P17 / 2 ∧ bkey j % P17 / 2 = v % P17 / 2 ∧ bkey j % 2 = (u + v) % 2) ∧
      csz (bkey j % P17 / 2) < 2048 ∧ 1 + skew (bkey j) * csz (bkey j % P17 / 2) < 2048 := by
    have := g.all.1.2.1; clear * - e this; /-> this : csz (v % 131072 / 2) ≤ 1024 -/ exact (and_iff_left_of_imp fun e => by rw [e.2.1, skew.u]; split_ifs <;> omega).2 (by omega)
  right; split at e <;> rename_i c
  --> c : z % 131072 / 2 ≤ t % 131072 / 2;  e : cell t z = … + m * 2048 + base j * 274877906944
  --> ⊢ cell t z / 2048 % 1024 = m ∧ Ad t z
  · replace k := @k t z g (by rw [o, max_eq_left c, min_eq_right c])
    --> k : (bkey j / 131072 = t % 131072 / 2 ∧ bkey j % 131072 / 2 = z % 131072 / 2 ∧ bkey j % 2 = (t + z) % 2) ∧ …
    exact (n e k.2).imp_right fun e => ⟨j, t, z, by simp, ⟨p, q, k.1⟩, by rw [e]; /-> e : addr t z = base j * 64 + csz (bkey j % 131072 / 2) * rank t + … * rank z  ⊢ base j * 64 + csz (bkey j % 131072 / 2) * rank t + (1 + skew (bkey j) * csz (bkey j % 131072 / 2)) * rank z = base j * 64 + (csz (bkey j % 131072 / 2) * (rank t + skew (bkey j) * rank z) + rank z) -/ ring⟩
  --> c : ¬z % 131072 / 2 ≤ t % 131072 / 2;  e : cell t z = … + m * 2048 + base j * 274877906944
  --> ⊢ cell t z / 2048 % 1024 = m ∧ Ad t z
  · replace k := @k z t h (by rw [o, max_eq_right (not_le.1 c).le, min_eq_left (not_le.1 c).le, add_comm (t % _)])
    --> k : (bkey j / 131072 = z % 131072 / 2 ∧ bkey j % 131072 / 2 = t % 131072 / 2 ∧ bkey j % 2 = (z + t) % 2) ∧ …
    exact (n e k.2.symm).imp_right fun e => ⟨j, z, t, by simp, ⟨p, q, k.1⟩, by rw [e]; /-> e : addr t z = base j * 64 + (1 + …) * rank t + csz (bkey j % 131072 / 2) * rank z  ⊢ base j * 64 + (1 + skew (bkey j) * csz (bkey j % 131072 / 2)) * rank t + csz (bkey j % 131072 / 2) * rank z = base j * 64 + (csz (bkey j % 131072 / 2) * (rank z + skew (bkey j) * rank t) + rank t) -/ ring⟩

theorem Pr.cases (h : Pr a b f t z) (p : 0 < b) : cell t z = P63 + 255 * 2048 ∨ cell t z = 0 ∧ Em (core a b f) ∨ Vb a b f t ∧ Vb a b (flp b f) z ∧
    (∃ m, (m < 256 ∧ m ≠ 0) ∧ (b % 2 = 1 → crow (t % P17) = crow (z % P17)) ∧ (∀ x, rb m x ↔ ∃ y, core a b f x y ∧ nr (2 * y + 1) b) ∧
      cell t z / 2048 % 1024 = if m = or8 (crow (t % P17) * 256 + crow (z % P17)) then 256 else m) ∧ Ad t z := by
  have e := cell.u t z
  --> e : cell t z = pair (t / 4398046511104 * 128 + z % 131072)
  rw [pair.u, h.w] at e
  rw [Nat.mul_add_mod_self_right] at e
  split at e; /-> h✝ : z % 131072 % 128 = 1;  e : cell t z = 9223372036855298048 -/ exact .inl e
  --> h✝ : ¬z % 131072 % 128 = 1
  --> e : cell t z = if ci (t % 131072) / 4398046511104 * 128 + z % 131072 < 131072 ∨ z % 131072 % 128 = 0 then 0 else if ci (t % 131072) / 4398046511104 * 128 + z % 131072 < 262144 then 9223372036855298048 else pair1 (prow ((ci (t % 131072) / 4398046511104 * 128 + z % 131072) / 128)) (ci (t % 131072) / 4398046511104 * 128 + z % 131072 - cpo (prow ((ci (t % 131072) / 4398046511104 * 128 + z % 131072) / 128)) * 128)
  obtain ⟨g, s⟩ | ⟨g, s⟩ := h.q
  --> g : z % 131072 < 2 ∧ rank z = 0;  s : z % 131072 = 0 → Em (core a b (flp b f))
  · exact .inr (.inl ⟨e.trans (if_pos (.inr (by omega))), fun x y q => s (by omega) x (b - 1 - y) (by simpa [core_flp, flp])⟩)
  --> g : Va a b z;  s : Btw a b b (flp b f) (cm z)
  have l := g.all.1.1
  --> l : 2 ≤ z % 131072 % 128
  obtain ⟨k, r⟩ | ⟨k, r⟩ := h.p g
  --> k : t % 131072 < 2 ∧ rank t = 0;  r : t % 131072 = 0 → Em (core a b f)
  · rw [show ci (t % P17) / P42 = cpo (t % P17) by rw [ci.u]; omega] at e
    --> e : cell t z = if cpo (t % 131072) * 128 + z % 131072 < 131072 ∨ z % 131072 % 128 = 0 then 0 else if cpo (t % 131072) * 128 + z % 131072 < 262144 then 9223372036855298048 else pair1 (prow ((cpo (t % 131072) * 128 + z % 131072) / 128)) (cpo (t % 131072) * 128 + z % 131072 - cpo (prow ((cpo (t % 131072) * 128 + z % 131072) / 128)) * 128)
    obtain k | k := ω(t % P17 = 0 ∨ t % P17 = 1) <;> simp (disch := omega) only [k, H.out.1, if_pos, if_neg] at e
    --> k : t % 131072 = 0;  e : cell t z = 0
    exacts [.inr (.inl ⟨e, r k⟩), .inl e]
  --> k : Va a b t;  r : Btw a b b f (cm t)
  have m := k.all.1.2.2.2
  --> m : ci (t % 131072) / 4398046511104 = cpo (t % 131072) ∧ 2048 ≤ cpo (t % 131072)
  rw [m.1, if_neg (by omega), if_neg (by omega)] at e
  --> e : cell t z = pair1 (prow ((cpo (t % 131072) * 128 + z % 131072) / 128)) (cpo (t % 131072) * 128 + z % 131072 - cpo (prow ((cpo (t % 131072) * 128 + z % 131072) / 128)) * 128)
  simp only [fun x y => ω((x * 128 + y) / 128 = x + y / 128), k.all.2.2 g, Nat.add_sub_cancel_left, pair1.u, k.v, ω((16 * a + b) % 2 = b % 2)] at e
  --> e : cell t z = if b % 2 = 1 ∧ crow (t % 131072) ≠ crow (z % 131072) then 9223372036855298048 else if verdict (t % 131072) (z % 131072) = 0 then 0 else block (t % 131072) (z % 131072) (verdict (t % 131072) (z % 131072))
  have v (e x) := Vb.verdict (x := x) ⟨k, r⟩ ⟨g, s⟩ e p
  --> v : (b % 2 = 1 → crow (t % 131072) = crow (z % 131072)) → ∀ (x : ℤ), rb (verdict (t % 131072) (z % 131072)) x ↔ ∃ y, core a b f x y ∧ nr (2 * y + 1) ↑b
  have u : verdict (t % P17) (z % P17) < 256 := by rw [verdict.u, meet.u]; split_ifs <;> simp
  generalize verdict _ _ = w at *
  --> w : ℕ
  --> e : cell t z = if … then 9223372036855298048 else if w = 0 then 0 else block (t % 131072) (z % 131072) w
  --> v : … → ∀ (x : ℤ), rb w x ↔ …;  u : w < 256
  split_ifs at e with c d
  --> c : b % 2 = 1 ∧ crow (t % 131072) ≠ crow (z % 131072);  e : cell t z = 9223372036855298048
  · exact .inl e
  --> c : ¬(b % 2 = 1 ∧ crow (t % 131072) ≠ crow (z % 131072));  d : w = 0;  e : cell t z = 0
  · refine .inr (.inl ⟨e, fun x y q => ?_⟩)
    --> x y : ℤ;  q : core a b f x y  ⊢ False
    have n {f x y} (q : core a b f x y) (l : 2 * y < b) : ∃ x y, core a b f x y ∧ nr (2 * y + 1) b :=
      have r := q.mid (k := (b - 1) / 2) (g := core a b f) (K := fun _ y => nr (2 * y + 1) b) (by omega) (by omega) fun _ _ q _ => ⟨q, by omega⟩
      have ⟨x, y, n, r⟩ := r.rev r; ⟨x, y, r.mem, n⟩
    replace v (x y q) := rb_zero (d ▸ (v (by omega) x).2 ⟨y, q⟩)
    --> v : ∀ (x y : ℤ), core a b f x y ∧ nr (2 * y + 1) ↑b → False
    by_cases l : 2 * y < b
    --> l : 2 * y < ↑b
    · obtain ⟨x, y, n⟩ := n q l; /-> q : core a b f x✝ y✝;  l : 2 * y✝ < ↑b;  n : core a b f x y ∧ nr (2 * y + 1) ↑b -/ exact v x y n
    --> l : ¬2 * y < ↑b
    · obtain ⟨x, y, q, n⟩ := @n (flp b f) x (b - 1 - y) (by simpa [core_flp, flp]) (by omega)
      --> q✝ : core a b f x✝ y✝;  l : ¬2 * y✝ < ↑b;  q : core a b (flp b f) x y;  n : nr (2 * y + 1) ↑b
      rw [core_flp] at q; /-> q : flp b (core a b f) x y -/ exact v _ _ ⟨q, by omega⟩
  --> c : ¬(b % 2 = 1 ∧ crow (t % 131072) ≠ crow (z % 131072));  d : ¬w = 0
  --> e : cell t z = block (t % 131072) (z % 131072) w
  exact (k.block g e u).imp_right fun e => .inr ⟨⟨k, r⟩, ⟨g, s⟩, ⟨w, ⟨u, d⟩, by omega, v (by omega), e.1⟩, e.2⟩

theorem Rp.nrm (h : Rp a b b f t) (p : 0 < b) (e : m ≠ 256 → ∀ x, core a b f x ((b - 1) / 2 : ℕ) → rb m x) : Rp a b b f (nrm (16 * a + b) t m) ∧ (Wd t → Wd (nrm (16 * a + b) t m)) := by
  rw [nrm.u, trim.u, push.u]; refine ⟨?_, fun h => by split_ifs; /-> h : Wd t;  h✝ : m = 256  ⊢ Wd t -/ exacts [h, (word_cln _).1, ((xt_cln _).finish _).1]⟩
  --> ⊢ Rp a b b f (if m = 256 then t else if idn t < 2 then word t else RSA.finish (16 * a + b) (Numerics.xt (idn (stem (idn t)) * 256 + and8 (m * 256 + crow (t % 131072)) % 256)))
  split_ifs; exact h; /-> h✝¹ : ¬m = 256;  h✝ : idn t < 2  ⊢ Rp a b b f (word t) -/ exact h.sm (word_sm _)
  --> h✝¹ : ¬m = 256;  h✝ : ¬idn t < 2  ⊢ Rp a b b f (RSA.finish (16 * a + b) …)
  obtain ⟨e, -⟩ | ⟨v, s⟩ := h
  --> e : t % 131072 < 2 ∧ rank t = 0
  · have := (low e).1; /-> this : idn t = t % 131072 -/ omega
  --> v : Va a b t;  s : Btw a b b f (cm t)
  have := v.l
  --> this : a ≤ 8 ∧ b ≤ 14
  simp only [stem.u, v.half, v.e, ω((b + 1) / 2 - 1 = (b - 1) / 2)]
  --> ⊢ Rp a b b f (RSA.finish (16 * a + b) (Numerics.xt (idn (stack ((b - 1) / 2) a (mask (idn t))) * 256 + …)))
  refine ((s.stack (by omega) (by omega)).xt (by omega) fun x => ?_).finish (by omega)
  --> x : ℤ
  --> ⊢ (core a b f x ↑((b - 1) / 2) → rb (and8 (m * 256 + crow (t % 131072))) x) ∧ (rb (and8 (m * 256 + crow (t % 131072))) x → f x ↑((b - 1) / 2))
  rw [rb_and (by simp), v.crow p]; /-> ⊢ (core a b f x ↑((b - 1) / 2) → rb m x ∧ cm t x ↑((b - 1) / 2)) ∧ (rb m x ∧ cm t x ↑((b - 1) / 2) → f x ↑((b - 1) / 2)) -/ exact ⟨fun q => ⟨e ‹_› x q, s.1 q (by omega)⟩, fun q => s.2 _ _ q.2⟩

theorem Hs.tr (h : Hs g 8 b) : Hs g b 8 := by
  have k := (H.out.2.2.2.2.2.2.2.1 g h.h.1 (16 * 8 + b) (by have := h.l; omega)).resolve_left h.h.2
  --> k : 16 < 16 * 8 + b ∧ 16 * 8 + b < 144 ∧ 0 < (16 * 8 + b) % 16 ∧ fam ((16 * 8 + b) / 16) ((16 * 8 + b) % 16) = 1 ∧ (16 * 8 + b < 32 ∨ has (g * 256 + (16 * 8 + b - 16)) ≠ 0) ∧ ((16 * 8 + b) % 16 = 1 ∨ has (g * 256 + (16 * 8 + b - 1)) ≠ 0) ∧ (16 * 8 + b < 128 ∨ has (g * 256 + (16 * ((16 * 8 + b) % 16) + 8)) ≠ 0)
  have := h.l
  --> this : 8 ≤ 8 ∧ b ≤ 14
  replace k := h.e.2.1 ▸ k.2.2.2.2.2.2.resolve_left (by omega)
  --> k : has (g * 256 + (16 * b + 8)) ≠ 0
  exact ⟨⟨by have := ((H.out.2.2.2.2.2.2.2.1 g h.h.1 _ (by omega)).resolve_left k).2.1; omega⟩, h.h.1, k⟩

theorem Va.quad (h : Va 8 b t) (l : 6 ≤ b ∧ b ≤ 8) : quad (idn t) < 2688 ∧ (quad (idn t) ≠ 0 → ∀ x y, cf (arr (par 11 + quad (idn t))) x y ↔ y < 4 ∧ cm t y x) := by
  simp only [quad.u, h.half, if_pos ω(133 < 16 * 8 + b)]; split_ifs with e; swap; /-> e : ¬(seek 40 (par 11) (par 11 + 2688) (corner (mask (idn t))) - par 11 < 2688 ∧ arr (par 11 + (seek 40 (par 11) (par 11 + 2688) (corner (mask (idn t))) - par 11)) = corner (mask (idn t)))  ⊢ 0 < 2688 ∧ (0 ≠ 0 → ∀ (x y : ℤ), cf (arr (par 11 + 0)) x y ↔ y < 4 ∧ cm t y x) -/ simp
  --> e : seek 40 (par 11) (par 11 + 2688) (corner (mask (idn t))) - par 11 < 2688 ∧ arr (par 11 + (seek 40 (par 11) (par 11 + 2688) (corner (mask (idn t))) - par 11)) = corner (mask (idn t))
  --> ⊢ seek 40 (par 11) (par 11 + 2688) (corner (mask (idn t))) - par 11 < 2688 ∧ (seek 40 (par 11) (par 11 + 2688) (corner (mask (idn t))) - par 11 ≠ 0 → ∀ (x y : ℤ), cf (arr (par 11 + (seek 40 (par 11) (par 11 + 2688) (corner (mask (idn t))) - par 11))) x y ↔ y < 4 ∧ cm t y x)
  refine ⟨e.1, fun _ x y => ?_⟩
  --> x✝ : seek 40 (par 11) (par 11 + 2688) (corner (mask (idn t))) - par 11 ≠ 0;  x y : ℤ
  --> ⊢ cf (arr (par 11 + (seek 40 (par 11) (par 11 + 2688) (corner (mask (idn t))) - par 11))) x y ↔ y < 4 ∧ cm t y x
  have := h.i (x := y) (y := x)
  --> this : cm t y x → inb 8 b y x ∧ 2 * x < ↑b
  rw [e.2, corner.u, cf_enc (by simp)]; simp only [Ne, ite_eq_right_iff, Classical.not_imp]
  --> ⊢ (inb 8 7 x y ∧ x + 8 * y < ↑32) ∧ (x + 8 * y).toNat % 8 < 4 ∧ ¬bit (mask (idn t)) ((x + 8 * y).toNat / 8 + (x + 8 * y).toNat % 8 * 8) = 0 ↔ y < 4 ∧ cm t y x
  by_cases i : inb 4 4 x y
  --> i : inb 4 4 x y
  · rw [cf_bit y x (by omega), ind_eq_zero, not_not, ← and_assoc]; /-> ⊢ ((inb 8 7 x y ∧ x + 8 * y < ↑32) ∧ (x + 8 * y).toNat % 8 < 4) ∧ cf (mask (idn t)) y x ↔ y < 4 ∧ cm t y x -/ exact and_congr_left' (by omega)
  --> i : ¬inb 4 4 x y
  · exact iff_of_false (by omega) fun p => by have := this p.2; /-> p : y < 4 ∧ cm t y x;  this : inb 8 b y x ∧ 2 * x < ↑b  ⊢ False -/ omega

theorem Vb.turn (h : Vb 8 b f t) (g : Vb 8 b (flp b f) z) (l : 6 ≤ b ∧ b ≤ 8) (e : w = turn (16 * 8 + b) (idn t) (idn z)) : Wd w ∧ Rp b 8 8 (tr f) w := by
  have ⟨x, p⟩ := h.quad l; have ⟨y, q⟩ := g.quad l
  --> x : quad (idn t) < 2688
  --> p : quad (idn t) ≠ 0 → ∀ (x y : ℤ), cf (arr (par 11 + quad (idn t))) x y ↔ y < 4 ∧ cm t y x
  --> y : quad (idn z) < 2688
  --> q : quad (idn z) ≠ 0 → ∀ (x y : ℤ), cf (arr (par 11 + quad (idn z))) x y ↔ y < 4 ∧ cm z y x
  rw [turn.u, join.u, back.u] at e
  have k {j} (l : j < 2688) (i) := ω((i * 2688 + j) / 2688 = i ∧ (i * 2688 + j) % 2688 = j)
  --> k : ∀ {j : ℕ}, j < 2688 → ∀ (i : ℕ), (i * 2688 + j) / 2688 = i ∧ (i * 2688 + j) % 2688 = j
  simp only [k x, k y, ω(16 * 8 + b - 134 + 6 = b)] at e
  --> e : w = if quad (idn t) = 0 ∨ quad (idn z) = 0 then word 1 else build (16 * b + 8) (bor (arr (par 11 + quad (idn t))) (mirror b (arr (par 11 + quad (idn z)))))
  subst e; split; /-> h✝ : quad (idn t) = 0 ∨ quad (idn z) = 0  ⊢ Wd (word 1) ∧ Rp b 8 8 (tr f) (word 1) -/ exact ⟨(word_cln _).1, .sm (.inl (by simp [rank.u])) (word_sm _)⟩
  --> h✝ : ¬(quad (idn t) = 0 ∨ quad (idn z) = 0)
  --> ⊢ Wd (build (16 * b + 8) (bor (arr (par 11 + quad (idn t))) (mirror b (arr (par 11 + quad (idn z)))))) ∧ Rp b 8 8 (tr f) (build (16 * b + 8) (bor (arr (par 11 + quad (idn t))) (mirror b (arr (par 11 + quad (idn z))))))
  refine ⟨(build_cln ..).1, Btw.build ?_ (by omega)⟩
  --> ⊢ Btw b 8 8 (tr f) (cf (bor (arr (par 11 + quad (idn t))) (mirror b (arr (par 11 + quad (idn z))))))
  simp only [Btw, Le, cf_bor, cf_mirror l.2, p (by omega), q (by omega), core_tr, tr]
  --> ⊢ (∀ {x y : ℤ}, core 8 b f y x → 2 * y < ↑8 → y < 4 ∧ cm t y x ∨ 0 ≤ x ∧ y < 4 ∧ cm z y (↑b - 1 - x)) ∧ ∀ (x y : ℤ), y < 4 ∧ cm t y x ∨ 0 ≤ x ∧ y < 4 ∧ cm z y (↑b - 1 - x) → f y x
  refine ⟨fun {x y} c _ => (lt_or_ge (2 * x) b).imp (⟨by omega, h.s.1 c ·⟩) fun _ => ?_, fun x y => (·.elim (h.s.2 _ _ ·.2) fun p => by simpa [flp] using g.s.2 _ _ p.2.2)⟩
  --> x y : ℤ;  c : core 8 b f y x;  x✝¹ : 2 * y < ↑8;  x✝ : ↑b ≤ 2 * x
  --> ⊢ 0 ≤ x ∧ y < 4 ∧ cm z y (↑b - 1 - x)
  exact ⟨c.i.2.2.1, by omega, g.s.1 (by simpa [core_flp, flp]) (by omega)⟩
theorem Pr.nrm (h : Pr a b f t z) (s : Sp a b) (p : 0 < b) (e : cell t z / 2048 % 1024 = m) (r : Rp a b b f t) : Pr a b f (nrm (16 * a + b) t m) (nrm (16 * a + b) z m) := by
  have k (c : m ≠ 256) {x y} (q : core a b f x y) (n : nr (2 * y + 1) b) : rb m x := by
    obtain h | h | ⟨-, -, ⟨w, -, -, v, h⟩, -⟩ := h.cases p
    --> h : cell t z = 9223372036854775808 + 255 * 2048
    · have := q.i; have := s.l
      --> this✝ : inb a b x y;  this : a ≤ 8 ∧ b ≤ 14
      rw [ω(m = 255)]; /-> ⊢ rb 255 x -/ exact ⟨by omega, (Nat.testBit_two_pow_sub_one 8 _).trans (by simp; /-> ⊢ x < 8 -/ omega)⟩
    --> h : cell t z = 0 ∧ Em (core a b f)
    · cases h.2 _ _ q
    --> w : ℕ;  v : ∀ (x : ℤ), rb w x ↔ ∃ y, core a b f x y ∧ nr (2 * y + 1) ↑b
    --> h : cell t z / 2048 % 1024 = if w = or8 (crow (t % 131072) * 256 + crow (z % 131072)) then 256 else w
    · convert (v x).2 ⟨y, q, n⟩; /-> ⊢ m = w -/ split_ifs at h <;> omega
  have r := r.nrm p fun c x q => k c q (by omega)
  --> r : Rp a b b f (RSA.nrm (16 * a + b) t m) ∧ (Wd t → Wd (RSA.nrm (16 * a + b) t m))
  exact ⟨r.2 h.w, (h.q.nrm p fun c x q => by rw [core_flp] at q; exact k c q (by omega)).1, fun _ => r.1⟩

theorem Pr.exact (h : Pr a b f t z) (p : 0 < b) (e : cell t z / 2048 % 1024 = 256) : Vb a b (core a b f) t ∧ Vb a b (flp b (core a b f)) z ∧ ¬ Em (core a b f) := by
  obtain h | h | ⟨h, g, ⟨m, l, o, v, c⟩, -⟩ := h.cases p; omega; /-> h : cell t z = 0 ∧ Em (core a b f) -/ omega
  --> h : Vb a b f t;  g : Vb a b (flp b f) z;  m : ℕ;  l : m < 256 ∧ m ≠ 0
  --> o : b % 2 = 1 → crow (t % 131072) = crow (z % 131072)
  --> v : ∀ (x : ℤ), rb m x ↔ ∃ y, core a b f x y ∧ nr (2 * y + 1) ↑b
  --> c : cell t z / 2048 % 1024 = if m = or8 (crow (t % 131072) * 256 + crow (z % 131072)) then 256 else m
  replace c (x) : rb m x ↔ cm t x ((b - 1) / 2 : ℕ) ∨ cm z x ((b - 1) / 2 : ℕ) := by
    rw [← h.crow p, ← g.crow p, ← rb_or (by simp)]; congr! 1; /-> ⊢ m = or8 (crow (t % 131072) * 256 + crow (z % 131072)) -/ split_ifs at c <;> omega
  have k {f t} (h : Vb a b f t) (e : ∀ x, cm t x ((b - 1) / 2 : ℕ) → ∃ y, core a b f x y ∧ nr (2 * y + 1) b) : Vb a b (core a b f) t := by
    refine ⟨h.1, fun q => h.s.1 q.m, fun x y q => ?_⟩
    --> x y : ℤ;  q : cm t x y  ⊢ core a b f x y
    rw [cm, ← h.half.2.2.2.2.1, cf_fl] at q
    --> q : Re (cf (mask (idn t))) (cf (tgt ((16 * a + b) * 16 + 11))) x y
    refine q.cl (fun p q n => p.cl (h.s.2 _ _ q) ⟨(h.i q).1, n⟩) fun x y q r => ?_
    --> q✝ : Re (cf (mask (idn t))) (cf (tgt ((16 * a + b) * 16 + 11))) x✝ y✝;  q : cf (mask (idn t)) x y
    --> r : cf (tgt ((16 * a + b) * 16 + 11)) x y
    obtain rfl : y = ((b - 1) / 2 : ℕ) := by rw [h.tgt] at r <;> omega
    --> ⊢ core a b f x ↑((b - 1) / 2)
    have ⟨y, p, n⟩ := e x q; /-> q✝ : Re (cf (mask (idn t))) (cf (tgt ((16 * a + b) * 16 + 11))) x✝ y✝;  p : core a b f x y;  n : nr (2 * y + 1) ↑b -/ exact p.cl (h.s.2 _ _ q) ⟨(h.i q).1, by omega⟩
  refine ⟨k h fun x q => (v x).1 ((c x).2 (.inl q)), core_flp .. ▸ k g fun x q => ?_, fun e => l.2 ((rb_em l.1).2 (by simp [v, e]))⟩
  --> x : ℤ;  q : cm z x ↑((b - 1) / 2)  ⊢ ∃ y, core a b (flp b f) x y ∧ nr (2 * y + 1) ↑b
  have ⟨y, p, n⟩ := (v x).1 ((c x).2 (.inr q))
  --> y : ℤ;  p : core a b f x y;  n : nr (2 * y + 1) ↑b
  exact ⟨b - 1 - y, by simpa [core_flp, flp], by omega⟩

theorem Good.entry (G : Good g L) (V : ∀ {a b f t z}, Hs g a b → Wd t ∧ t % 2 = 0 → Vb a b f t → Vb a b (flp b f) z → Ent a b f (visit L t z)) : Good g (entry L g) := by
  intro a b f t z s p
  --> a b : ℕ;  f : Cf;  t z : ℕ;  s : Hs g a b;  p : Pr a b f t z  ⊢ Ent a b f (RSA.entry L g (addr t z))
  obtain h | h | ⟨h, k, -, j, u, v, o, l, e⟩ := p.cases s.p
  --> h : cell t z = 9223372036854775808 + 255 * 2048
  · simp only [entry.u, addr.u, h]; rw [if_neg (by omega), if_pos (by omega)]; intro; /-> a✝ : 18446744073709551615 + 1 ≤ 18446744073709551615  ⊢ ↑((18446744073709551615 + 1) / 65536) = VV a b f + 140737488355328 ∧ ((SS a b f).on → (18446744073709551615 + 1) / 512 % 128 = (SS a b f).e ∧ ↑((18446744073709551615 + 1) % 512) = (SS a b f).k) -/ omega
  --> h : cell t z = 0 ∧ Em (core a b f)
  · simp [entry.u, addr.u, h.1, Ent, VV_em h.2, SS, Step, num_em h.2]
  --> h : Vb a b f t;  k : Vb a b (flp b f) z;  j u v : ℕ;  o : u = t ∧ v = z ∨ u = z ∧ v = t
  --> l : j < par 4 ∧ base j ≠ 0 ∧ bkey j / 131072 = u % 131072 / 2 ∧ bkey j % 131072 / 2 = v % 131072 / 2 ∧ bkey j % 2 = (u + v) % 2
  --> e : addr t z = base j * 64 + (csz (bkey j % 131072 / 2) * (rank u + skew (bkey j) * rank v) + rank v)
  rw [e]; clear e
  --> ⊢ Ent a b f (RSA.entry L g (base j * 64 + (csz (bkey j % 131072 / 2) * (rank u + skew (bkey j) * rank v) + rank v)))
  suffices ∀ f, Vb a b f u → Vb a b (flp b f) v → Ent a b f (RSA.entry L g (base j * 64 + (csz (bkey j % P17 / 2) * (rank u + skew (bkey j) * rank v) + rank v))) by
    --> this : ∀ (f : Cf), Vb a b f u → Vb a b (flp b f) v → Ent a b f (RSA.entry L g (base j * 64 + (csz (bkey j % 131072 / 2) * (rank u + skew (bkey j) * rank v) + rank v)))
    obtain ⟨rfl, rfl⟩ | ⟨rfl, rfl⟩ := o
    --> h : Vb a b f u;  k : Vb a b (flp b f) v;  p : Pr a b f u v
    exacts [this f h k, sy_Ent.flp .. ▸ this _ k (by simpa)]
  clear * - G V s l H; intro f h k
  --> h : Vb a b f u;  k : Vb a b (flp b f) v
  have ⟨_, B⟩ := (H.out.2.2.2.1 j l.1).resolve_left l.2.1
  --> left✝ : base j + chunks (bkey j) ≤ 16777216
  --> B : ∀ t_466 < 4, has (t_466 * 256 + clv (bkey j / 131072)) = 0 ∨ ∀ i_467 < chunks (bkey j), blk (t_466 * 16777216 + (base j + i_467)) = j
  have r := h.r; have q := k.r
  --> r : rank u < csz (u % 131072 / 2);  q : rank v < csz (v % 131072 / 2)
  rw [l.2.2.1, h.v, chunks.u] at B; rw [← l.2.2.1] at r; rw [← l.2.2.2.1] at q
  --> B : ∀ t_466 < 4, has (t_466 * 256 + (16 * a + b)) = 0 ∨ ∀ i_467 < (csz (bkey j / 131072) * csz (bkey j % 131072 / 2) * (1 + skew (bkey j)) + 63) / 64, …
  --> r : rank u < csz (bkey j / 131072);  q : rank v < csz (bkey j % 131072 / 2)
  replace B := (B g s.h.1).resolve_left s.h.2
  --> B : ∀ i_467 < …, blk (g * 16777216 + (base j + i_467)) = j
  have : csz (bkey j % P17 / 2) * (rank u + skew (bkey j) * rank v) + rank v < csz (bkey j / P17) * csz (bkey j % P17 / 2) * (1 + skew (bkey j)) := by
    clear * - r q; rw [skew.u]; split_ifs with e; rw [e] at r ⊢; nlinarith; /-> e : ¬bkey j / 131072 = bkey j % 131072 / 2  ⊢ csz (bkey j % 131072 / 2) * (rank u + 0 * rank v) + rank v < … * (1 + 0) -/ nlinarith
  generalize e : _ + rank v = o at *
  --> o : ℕ;  e : csz (bkey j % 131072 / 2) * (rank u + skew (bkey j) * rank v) + rank v = o
  --> this : o < csz (bkey j / 131072) * csz (bkey j % 131072 / 2) * (1 + skew (bkey j))
  --> ⊢ Ent a b f (RSA.entry L g (base j * 64 + o))
  have d := (Nat.div_mod_unique q.pos).2 ⟨(add_comm ..).trans e, q⟩
  --> d : o / csz (bkey j % 131072 / 2) = rank u + skew (bkey j) * rank v ∧ o % csz (bkey j % 131072 / 2) = rank v
  simp only [entry.u, ω((base j * 64 + o) / 64 = base j + o / 64), B (o / 64) (by omega), Nat.add_sub_cancel_left, d, Nat.add_sub_cancel]
  have := rank_lt u; have := rank_lt v
  --> this✝ : rank u < 1024;  this : rank v < 1024  ⊢ (long)
  have : bkey j / P17 < P16 := by rw [l.2.2.1]; clear * -; /-> ⊢ u % 131072 / 2 < 65536 -/ omega
  clear B d e ‹o < _› ‹_ ≤ P24›
  have e (c t) (h : c < P17) : (c + rank t * P22) % P17 = c ∧ rank (c + rank t * P22) = rank t := by have := rank_lt t; clear * - h this; rw [rank.u (_ + _)]; /-> this : rank t < 1024  ⊢ (c + rank t * 4194304) % 131072 = c ∧ (c + rank t * 4194304) % 4294967296 / 4194304 = rank t -/ omega
  replace h := h.mr (z := bkey j / P17 * 2 + rank u * P22) u (by simp (disch := omega) only [e, true_and]; /-> ⊢ bkey j / 131072 * 2 / 2 = u % 131072 / 2 ∧ (u + (bkey j / 131072 * 2 + rank u * 4194304)) % 2 = u % 2 -/ omega)
  --> h : Vb a b (mr u a f) (bkey j / 131072 * 2 + rank u * 4194304)  ⊢ (long)
  replace k := k.mr (z := bkey j % P17 + rank v * P22) u (by simp (disch := omega) only [e, l, true_and]; have := l.2.2.2.2; clear * - this; /-> this : bkey j % 2 = (u + v) % 2  ⊢ (v + (bkey j % 131072 + rank v * 4194304)) % 2 = u % 2 -/ omega)
  --> k : Vb a b (mr u a (flp b f)) (bkey j % 131072 + rank v * 4194304)  ⊢ (long)
  rw [← flp_mr] at k; rw [if_neg (by omega), ← sy_Ent.mr u]; split_ifs
  --> k : Vb a b (flp b (mr u a f)) (bkey j % 131072 + rank v * 4194304);  h✝ : base j * 64 + o ≥ 1073741824
  --> ⊢ Ent a b (mr u a f) (18446744073709551615 + 1)
  · intro; /-> a✝ : 18446744073709551615 + 1 ≤ 18446744073709551615  ⊢ ↑((18446744073709551615 + 1) / 65536) = VV a b (mr u a f) + 140737488355328 ∧ ((SS a b (mr u a f)).on → (18446744073709551615 + 1) / 512 % 128 = (SS a b (mr u a f)).e ∧ ↑((18446744073709551615 + 1) % 512) = (SS a b (mr u a f)).k) -/ omega
  --> k : Vb a b (flp b (mr u a f)) (bkey j % 131072 + rank v * 4194304)
  --> h✝¹ : ¬base j * 64 + o ≥ 1073741824
  --> h✝ : rank u + skew (bkey j) * rank v < skew (bkey j) * rank v ∨ rank u ≥ csz (bkey j / 131072)
  --> ⊢ Ent a b (mr u a f) 0
  · omega
  --> k : Vb a b (flp b (mr u a f)) (bkey j % 131072 + rank v * 4194304)
  --> h✝² : ¬base j * 64 + o ≥ 1073741824
  --> h✝¹ : ¬(rank u + skew (bkey j) * rank v < skew (bkey j) * rank v ∨ rank u ≥ csz (bkey j / 131072))
  --> h✝ : rank u < skew (bkey j) * rank v
  --> ⊢ Ent a b (mr u a f) (L (addr (word (bkey j % 131072 + rank v * 4194304)) (bkey j / 131072 * 2 + rank u * 4194304)))
  · exact sy_Ent.flp .. ▸ G s ⟨(word_cln _).1, by simpa only [flp_flp] using h.rp, fun _ => k.rp.sm (word_sm _)⟩
  --> k : Vb a b (flp b (mr u a f)) (bkey j % 131072 + rank v * 4194304)
  --> h✝² : ¬base j * 64 + o ≥ 1073741824
  --> h✝¹ : ¬(rank u + skew (bkey j) * rank v < skew (bkey j) * rank v ∨ rank u ≥ csz (bkey j / 131072))
  --> h✝ : ¬rank u < skew (bkey j) * rank v
  --> ⊢ Ent a b (mr u a f) (visit L (word (bkey j / 131072 * 2 + rank u * 4194304)) (bkey j % 131072 + rank v * 4194304))
  · exact V s ⟨(word_cln _).1, by rw [word.u]; omega⟩ ⟨h.sm (word_sm _), by rw [cm, (word_sm _).idn]; exact h.s⟩ k

end
end RSA
end

section -- S.List


/-! A sum over a half's merged lists is a sum over its moves. -/
namespace RSA
open Finset Classical Numerics Chance
noncomputable section
set_option maxHeartbeats 400000

variable {a b t z n k p u v c : ℕ} {γ : Type} [AddCommMonoid γ]

/-- A result is right unless it has overflowed, which would stop the check. -/
def Vl (x : ℕ) (v : ℤ) : Prop := x ≤ MAX → x = v

theorem Vl.sum {g : ℕ → ℕ} {v : ℕ → ℤ} (h : ∀ i < n, Vl (g i) (v i)) : Vl (∑ i ∈ range n, g i) (∑ i ∈ range n, v i) := fun m => by
  rw [Nat.cast_sum]; exact sum_congr rfl fun i hi => h i (mem_range.1 hi) ((single_le_sum (by simp) hi).trans m)

theorem Sp.sum (s : Sp a b) (l : 216 ≤ n) {F : ℕ → γ} {G} (h : ∀ u v, u < 12 ∧ 12 * v + u < n → F (12 * v + u) = if Mo a b u v then G u v else 0) :
    ∑ j ∈ range n, F j = ms a b G := by
  have := s.l
  --> this : a ≤ 8 ∧ b ≤ 14
  have k {m} (h : m ∈ MS a b) := (mem_MS.1 h).l
  --> k : ∀ {m : ℕ × ℕ}, m ∈ MS a b → cut a m.1 < a ∧ cut b m.2 < b ∧ m.1 ≤ a + 3 ∧ m.2 ≤ b + 3
  refine (sum_of_injOn (fun m => 12 * m.2 + m.1) (fun _ p _ q e => ?_) (fun _ p => ?_) (fun j l e => ?_) fun _ p => ?_).symm
  --> x✝¹ : ℕ × ℕ;  p : x✝¹ ∈ ↑(MS a b);  x✝ : ℕ × ℕ;  q : x✝ ∈ ↑(MS a b)
  --> e : (fun m => 12 * m.2 + m.1) x✝¹ = (fun m => 12 * m.2 + m.1) x✝  ⊢ x✝¹ = x✝
  · have := k p; have := k q; dsimp at e; /-> e : 12 * x✝¹.2 + x✝¹.1 = 12 * x✝.2 + x✝.1;  this✝ : cut a x✝¹.1 < a ∧ cut b x✝¹.2 < b ∧ x✝¹.1 ≤ a + 3 ∧ x✝¹.2 ≤ b + 3;  this : cut a x✝.1 < a ∧ cut b x✝.2 < b ∧ x✝.1 ≤ a + 3 ∧ x✝.2 ≤ b + 3 -/ ext <;> omega
  --> x✝ : ℕ × ℕ;  p : x✝ ∈ ↑(MS a b)  ⊢ (fun m => 12 * m.2 + m.1) x✝ ∈ ↑(range n)
  · have := k p; simp; /-> this : cut a x✝.1 < a ∧ cut b x✝.2 < b ∧ x✝.1 ≤ a + 3 ∧ x✝.2 ≤ b + 3  ⊢ 12 * x✝.2 + x✝.1 < n -/ omega
  --> j : ℕ;  l : j ∈ range n;  e : j ∉ (fun m => 12 * m.2 + m.1) '' ↑(MS a b)  ⊢ F j = 0
  · rw [mem_range] at l; /-> l : j < n -/ rw [← j.div_add_mod 12, h _ _ (by omega), if_neg fun m => e ⟨(j % 12, j / 12), mem_MS.2 m, j.div_add_mod 12⟩]
  --> x✝ : ℕ × ℕ;  p : x✝ ∈ MS a b  ⊢ G x✝.1 x✝.2 = F (12 * x✝.2 + x✝.1)
  · rw [h _ _ (by have := k p; omega), if_pos (mem_MS.1 p)]

abbrev Wa (a b k p u v : ℕ) := 2 * px b v p ≤ b + 2 + k % 2 ∧ (k < 4 ∧ sg (kind a b u v) p ≠ 0 ∧ (p < 2 ∨ mx a b u v = 0) ∨ 4 ≤ k ∧ kind a b u v = 3 ∧ p = 2)
theorem Wa.m (h : Wa a b k p u v) : Mo a b u v := mo_iff.2 (by gr [= sg.u])
structure At (a b k z p u v : ℕ) : Prop extends Cd (code z) a b p u v where
  w : Wa a b k p u v
  i : z / 512 = 16 * a + b ∧ (z / 64 % 8 < 4 ↔ k < 4) ∧ (z / 64 % 8 < 6 ↔ k < 6)

theorem Cd.want (h : Cd c a b p u v) : want k c = ind (Wa a b k p u v) := by simp only [want.u, side.u, h.d, ind_ite]; congr 1; /-> ⊢ (2 * px b v p - b - 2 ≤ k % 2 ∧ if k < 4 then sg (kind a b u v) p ≠ 0 ∧ (p < 2 ∨ mx a b u v = 0) else kind a b u v = 3 ∧ p = 2) = Wa a b k p u v -/ gr []

def nz (g : ℕ → ℕ) (w : ℕ) := if w = 0 then 0 else g w
abbrev Ky (n y z : ℕ) := izl y = izl z ∧ dest n y = dest n z ∧ keyw n y = keyw n z ∧ tag n y = tag n z

theorem merge (l) {g g' K} (A B : ℕ → ℤ) (h1 : ∀ j < cn l % 64, coef n (l * 64 + j) % P20 < 128 ∧ coef n (l * 64 + j) / P20 < 128 ∧ item n l j ≤ MAX)
    (h2 : ∀ i < cn l % 64, ∀ j < cn l % 64, coef n (l * 64 + i) ≠ 0 ∧ coef n (l * 64 + j) ≠ 0 ∧ dest n (l * 64 + j) ≠ 1 → Ky n (l * 64 + i) (l * 64 + j) → A i = A j ∧ B i = B j)
    (h3 : ∀ j < cn l % 64, ∀ p q w, w = pack n (l * 64 + j) p q → coef n (l * 64 + j) ≠ 0 ∧ w ≤ MAX → Vl (nz g w) (nz g' w * K + (p * A j + q * B j))) :
    Vl (∑ j ∈ range (cn l % 64), nz g (item n l j)) (∑ j ∈ range (cn l % 64), nz g' (item n l j) * K +
      ∑ j ∈ range (cn l % 64), ((coef n (l * 64 + j) % P20 : ℕ) * A j + (coef n (l * 64 + j) / P20 : ℕ) * B j)) := by
  obtain ⟨c, e⟩ : ∃ c : ℕ → ℕ, ∀ j, coef n (l * 64 + j) = c j := ⟨_, fun _ => rfl⟩
  obtain ⟨κ, k⟩ : ∃ c : ℕ → ℕ × ℕ × ℕ × ℕ, ∀ i j, Ky n (l * 64 + i) (l * 64 + j) ↔ c i = c j := ⟨fun j => (izl (l * 64 + j), dest n (l * 64 + j), keyw n (l * 64 + j), tag n (l * 64 + j)), by simp⟩
  simp only [e, k] at h1 h2 h3 ⊢
  --> h1 : ∀ j < cn l % 64, c j % 1048576 < 128 ∧ c j / 1048576 < 128 ∧ item n l j ≤ 18446744073709551615
  --> h2 : ∀ i < cn l % 64, ∀ j < cn l % 64, c i ≠ 0 ∧ c j ≠ 0 ∧ dest n (l * 64 + j) ≠ 1 → κ i = κ j → A i = A j ∧ B i = B j
  --> h3 : ∀ j < cn l % 64, ∀ (p q w : ℕ), w = pack n (l * 64 + j) p q → c j ≠ 0 ∧ w ≤ 18446744073709551615 → …
  --> ⊢ Vl … (… + ∑ x ∈ range (cn l % 64), (↑(c x % 1048576) * A x + ↑(c x / 1048576) * B x))
  let C j := {i ∈ range (cn l % 64) | κ i = κ j ∧ c i ≠ 0}
  have m (i j) : i ∈ C j ↔ i < cn l % 64 ∧ κ i = κ j ∧ c i ≠ 0 := by simp [C]
  convert Vl.sum (v := fun j => nz g' (item n l j) * K + if c j ≠ 0 ∧ ∀ i ∈ C j, j ≤ i then ∑ i ∈ C j, ((c i % P20 : ℕ) * A i + (c i / P20 : ℕ) * B i) else 0) fun j hj => ?_ using 1
  --> ⊢ … + … = ∑ i ∈ range (cn l % 64), (↑(nz g' (item n l i)) * K + if c i ≠ 0 ∧ ∀ i_1 ∈ C i, i ≤ i_1 then ∑ i ∈ C i, (↑(c i % 1048576) * A i + ↑(c i / 1048576) * B i) else 0)
  · symm; rw [sum_add_distrib, ← sum_filter, ← sum_biUnion]
    --> ⊢ ∑ x ∈ range (cn l % 64), ↑(nz g' (item n l x)) * K + ∑ x ∈ {a ∈ range (cn l % 64) | c a ≠ 0 ∧ ∀ i ∈ C a, a ≤ i}.biUnion C, … = ∑ j ∈ range (cn l % 64), ↑(nz g' (item n l j)) * K + ∑ x ∈ range (cn l % 64), (↑(c x % 1048576) * A x + ↑(c x / 1048576) * B x)
    · congr 1; refine sum_subset (biUnion_subset.2 fun _ _ => filter_subset ..) fun i hi o => ?_
      --> i : ℕ;  hi : i ∈ range (cn l % 64)
      --> o : i ∉ {a ∈ range (cn l % 64) | c a ≠ 0 ∧ ∀ i ∈ C a, a ≤ i}.biUnion C
      --> ⊢ ↑(c i % 1048576) * A i + ↑(c i / 1048576) * B i = 0
      suffices c i = 0 by simp [this]
      by_contra z; obtain ⟨j, p, q⟩ := exists_min_image (C i) id ⟨i, (m ..).2 ⟨mem_range.1 hi, rfl, z⟩⟩
      --> z : ¬c i = 0;  j : ℕ;  p : j ∈ C i;  q : ∀ x' ∈ C i, id j ≤ id x'  ⊢ False
      refine o (mem_biUnion.2 ⟨j, ?_⟩); clear_value C; clear * - m p q z hi; /-> ⊢ j ∈ {a ∈ range (cn l % 64) | c a ≠ 0 ∧ ∀ i ∈ C a, a ≤ i} ∧ i ∈ C j -/ simp_all
    --> ⊢ (↑({a ∈ range (cn l % 64) | c a ≠ 0 ∧ ∀ i ∈ C a, a ≤ i})).PairwiseDisjoint C
    · refine fun i p j q n => disjoint_left.2 fun z r s => n ?_
      --> e : ∀ (j : ℕ), coef n✝ (l * 64 + j) = c j
      --> k : ∀ (i j : ℕ), Ky n✝ (l * 64 + i) (l * 64 + j) ↔ κ i = κ j
      --> h1 : ∀ j < cn l % 64, c j % 1048576 < 128 ∧ c j / 1048576 < 128 ∧ item n✝ l j ≤ 18446744073709551615
      --> h2 : ∀ i < cn l % 64, ∀ j < cn l % 64, c i ≠ 0 ∧ c j ≠ 0 ∧ dest n✝ (l * 64 + j) ≠ 1 → κ i = κ j → A i = A j ∧ B i = B j
      --> h3 : ∀ j < cn l % 64, ∀ (p q w : ℕ), w = pack n✝ (l * 64 + j) p q → …;  i : ℕ
      --> p : i ∈ ↑({a ∈ range (cn l % 64) | c a ≠ 0 ∧ ∀ i ∈ C a, a ≤ i});  j : ℕ
      --> q : j ∈ ↑({a ∈ range (cn l % 64) | c a ≠ 0 ∧ ∀ i ∈ C a, a ≤ i});  n : i ≠ j;  z : ℕ;  r : z ∈ C i
      --> s : z ∈ C j  ⊢ i = j
      simp only [mem_coe, mem_filter, m, mem_range] at p q r s; clear * - p q r s; /-> n : ℕ;  p : i < cn l % 64 ∧ c i ≠ 0 ∧ ∀ (i_1 : ℕ), i_1 < cn l % 64 ∧ κ i_1 = κ i ∧ c i_1 ≠ 0 → i ≤ i_1;  q : j < cn l % 64 ∧ c j ≠ 0 ∧ ∀ (i : ℕ), i < cn l % 64 ∧ κ i = κ j ∧ c i ≠ 0 → j ≤ i;  r : z < cn l % 64 ∧ κ z = κ i ∧ c z ≠ 0;  s : z < cn l % 64 ∧ κ z = κ j ∧ c z ≠ 0 -/ gr []
  --> j : ℕ;  hj : j < cn l % 64
  --> ⊢ Vl (nz g (item n l j)) (↑(nz g' (item n l j)) * K + if c j ≠ 0 ∧ ∀ i ∈ C j, j ≤ i then ∑ i ∈ C j, (↑(c i % 1048576) * A i + ↑(c i / 1048576) * B i) else 0)
  have g : grp n l j = ∑ i ∈ C j, if i < j then P40 else c i := by
    simp only [grp.u, C, sum_filter, e]; /-> ⊢ (∑ x ∈ range (cn l % 64), if tag n (l * 64 + x) = tag n (l * 64 + j) then if izl (l * 64 + x) = izl (l * 64 + j) ∧ dest n (l * 64 + x) = dest n (l * 64 + j) ∧ keyw n (l * 64 + x) = keyw n (l * 64 + j) then if x < j then min (c x) 1 * 1099511627776 else c x else 0 else 0) = ∑ a ∈ range (cn l % 64), if κ a = κ j ∧ c a ≠ 0 then if a < j then 1099511627776 else c a else 0 -/ exact sum_congr rfl fun i _ => by have := k i j; clear * - this; /-> i : ℕ;  this : Ky n (l * 64 + i) (l * 64 + j) ↔ κ i = κ j  ⊢ (if tag n (l * 64 + i) = tag n (l * 64 + j) then if izl (l * 64 + i) = izl (l * 64 + j) ∧ dest n (l * 64 + i) = dest n (l * 64 + j) ∧ keyw n (l * 64 + i) = keyw n (l * 64 + j) then if i < j then min (c i) 1 * 1099511627776 else c i else 0 else 0) = if κ i = κ j ∧ c i ≠ 0 then if i < j then 1099511627776 else c i else 0 -/ gr [Nat.min_def]
  --> ⊢ Vl (nz g✝ (item n l j)) …
  have r := (h1 j hj).2.2
  --> r : item n l j ≤ 18446744073709551615
  rw [item.u, lead.u, e] at r ⊢
  --> r : (if c j = 0 then 0 else if grp n l j < 1099511627776 then pack n (l * 64 + j) (grp n l j % 1048576) (grp n l j / 1048576) else 0) ≤ 18446744073709551615
  --> ⊢ Vl (nz g✝ (if c j = 0 then 0 else if grp n l j < 1099511627776 then pack n (l * 64 + j) (grp n l j % 1048576) (grp n l j / 1048576) else 0)) (↑(nz g' (if c j = 0 then 0 else if grp n l j < 1099511627776 then pack n (l * 64 + j) (grp n l j % 1048576) (grp n l j / 1048576) else 0)) * K + …)
  by_cases z : c j = 0; /-> z : c j = 0 -/ simp [z, nz, Vl]
  --> z : ¬c j = 0
  by_cases o : ∀ i ∈ C j, j ≤ i
  --> o : ∀ i ∈ C j, j ≤ i
  · have s (F : ℕ → ℕ) (h : ∀ i < cn l % 64, F i < 128) : ∑ i ∈ C j, F i ≤ 64 * 128 := (sum_le_card_nsmul _ _ _ fun i p => (h i ((m ..).1 p).1).le).trans
      (Nat.mul_le_mul_right _ ((card_filter_le ..).trans (by simp; /-> F : ℕ → ℕ;  h : ∀ i < cn l % 64, F i < 128  ⊢ cn l % 64 ≤ 64 -/ omega)))
    replace g : grp n l j = ∑ i ∈ C j, c i % P20 + P20 * ∑ i ∈ C j, c i / P20 := by
      rw [g, mul_sum, ← sum_add_distrib]; /-> ⊢ (∑ i ∈ C j, if i < j then 1099511627776 else c i) = ∑ x ∈ C j, (c x % 1048576 + 1048576 * (c x / 1048576)) -/ exact sum_congr rfl fun i p => by rw [if_neg (o i p).not_gt]; /-> i : ℕ;  p : i ∈ C j  ⊢ c i = c i % 1048576 + 1048576 * (c i / 1048576) -/ omega
    have := s _ fun i p => (h1 i p).1; have := s _ fun i p => (h1 i p).2.1
    --> this✝ : ∑ i ∈ C j, c i % 1048576 ≤ 64 * 128;  this : ∑ i ∈ C j, c i / 1048576 ≤ 64 * 128
    rw [if_neg z, if_pos (by omega)] at r ⊢
    --> r : pack n (l * 64 + j) (grp n l j % 1048576) (grp n l j / 1048576) ≤ 18446744073709551615
    --> ⊢ Vl (nz g✝ (pack n (l * 64 + j) (grp n l j % 1048576) (grp n l j / 1048576))) (↑(nz g' (pack n (l * 64 + j) (grp n l j % 1048576) (grp n l j / 1048576))) * K + …)
    convert h3 j hj _ _ _ rfl ⟨z, r⟩ using 2
    --> ⊢ (if c j ≠ 0 ∧ ∀ i ∈ C j, j ≤ i then … else 0) = ↑(grp n l j % 1048576) * A j + ↑(grp n l j / 1048576) * B j
    rw [if_pos ⟨z, o⟩, ω(grp n l j % P20 = ∑ i ∈ C j, c i % P20), ω(grp n l j / P20 = ∑ i ∈ C j, c i / P20)]
    --> ⊢ … = ↑(∑ i ∈ C j, c i % 1048576) * A j + ↑(∑ i ∈ C j, c i / 1048576) * B j
    simp only [Nat.cast_sum, sum_mul, ← sum_add_distrib]
    --> ⊢ … = ∑ x ∈ C j, (↑(c x % 1048576) * A j + ↑(c x / 1048576) * B j)
    refine sum_congr rfl fun i p => ?_
    --> i : ℕ;  p : i ∈ C j
    --> ⊢ ↑(c i % 1048576) * A i + ↑(c i / 1048576) * B i = ↑(c i % 1048576) * A j + ↑(c i / 1048576) * B j
    rw [m] at p; /-> p : i < cn l % 64 ∧ κ i = κ j ∧ c i ≠ 0 -/ simp only [h2 i p.1 j hj ⟨p.2.2, z, fun e => by simp [pack.u, e] at r⟩ p.2.1]
  --> o : ¬∀ i ∈ C j, j ≤ i
  · rw [if_neg z, if_neg fun p => o fun i q => not_lt.1 fun r => p.not_ge (g ▸ (if_pos r).ge.trans (single_le_sum (f := fun i => if i < j then P40 else c i) (by simp) q))]
    --> ⊢ Vl (nz g✝ 0) (↑(nz g' 0) * K + …)
    simp [o, nz, Vl]

variable [H : Fact Facts]

theorem one_eq (l : n < par 0 ∧ k < 8) (g : ℕ → ℕ) :
    ∑ j ∈ range (leng (n * 8 + k)), g (lst (off (n * 8 + k) + j)) = ∑ j ∈ range (cn (lv n * 8 + k) % 64), nz g (item n (lv n * 8 + k) j) := by
  rw [sum_congr rfl fun j h => by rw [lst.u, ((H.out.2.2.2.2.2.2.1 _ (by omega)).2.2 j (mem_range.1 h)).1]]
  --> ⊢ ∑ j ∈ range (leng (n * 8 + k)), g (have l := n * 8 + k; item (l / 8) (lof l) (sel (cn (lof l) % 64) (msk l) (off (n * 8 + k) + j - off l))) = …
  simp only [leng.u, msk.u, lof.u, ω((n * 8 + k) / 8 = n ∧ (n * 8 + k) % 8 = k), Nat.add_sub_cancel_left]
  --> ⊢ ∑ x ∈ range (pop (cn (lv n * 8 + k) % 64) (enc (cn (lv n * 8 + k) % 64) fun j => item n (lv n * 8 + k) j)), g (item n (lv n * 8 + k) (sel (cn (lv n * 8 + k) % 64) (enc (cn (lv n * 8 + k) % 64) fun j => item n (lv n * 8 + k) j) x)) = …
  exact sum_enc _ _ fun j => g (item _ _ j)

theorem walk_eq (l : n < par 0 ∧ k < 8) (g) : walk n k g =
    ∑ l ∈ range (k + 1 - start k), ∑ j ∈ range (cn (lv n * 8 + (start k + l)) % 64), nz g (item n (lv n * 8 + (start k + l)) j) := by
  have : start k + (k + 1 - start k) = k + 1 := by rw [start.u]; /-> ⊢ (if k < 4 then 0 else k / 2 * 2) + (k + 1 - if k < 4 then 0 else k / 2 * 2) = k + 1 -/ split_ifs <;> omega
  simp only [walk.u]; generalize start k = s, k + 1 - start k = m at *
  --> s m : ℕ;  this : s + m = k + 1
  --> ⊢ ∑ j ∈ range (off (n * 8 + k + 1) - off (n * 8 + s)), g (lst (off (n * 8 + s) % 4294967296 + j % 4294967296)) = ∑ l ∈ range m, ∑ j ∈ range (cn (lv n * 8 + (s + l)) % 64), nz g (item n (lv n * 8 + (s + l)) j)
  refine (?_ : off (n * 8 + s) ≤ off (n * 8 + k + 1) ∧ _).2
  --> ⊢ off (n * 8 + s) ≤ off (n * 8 + k + 1) ∧ …
  rw [add_assoc, ← this]; replace this : s + m ≤ 8 := by omega
  --> ⊢ off (n * 8 + s) ≤ off (n * 8 + (s + m)) ∧ ∑ j ∈ range (off (n * 8 + (s + m)) - off (n * 8 + s)), … = …
  induction m with
  --> this : s + 0 ≤ 8
  --> ⊢ off (n * 8 + s) ≤ off (n * 8 + (s + 0)) ∧ ∑ j ∈ range (off (n * 8 + (s + 0)) - off (n * 8 + s)), … = ∑ l ∈ range 0, …
  | zero => simp
  | succ m ih =>
    --> ih : s + m ≤ 8 → off (n * 8 + s) ≤ off (n * 8 + (s + m)) ∧ ∑ j ∈ range (off (n * 8 + (s + m)) - off (n * 8 + s)), g (lst (off (n * 8 + s) % 4294967296 + j % 4294967296)) = ∑ l ∈ range m, ∑ j ∈ range (cn (lv n * 8 + (s + l)) % 64), nz g (item n (lv n * 8 + (s + l)) j)
    --> this : s + (m + 1) ≤ 8
    --> ⊢ off (n * 8 + s) ≤ off (n * 8 + (s + (m + 1))) ∧ ∑ j ∈ range (off (n * 8 + (s + (m + 1))) - off (n * 8 + s)), … = ∑ l ∈ range (m + 1), …
    have ⟨p, e⟩ := ih (by omega)
    --> p : off (n * 8 + s) ≤ off (n * 8 + (s + m))
    --> e : ∑ j ∈ range (off (n * 8 + (s + m)) - off (n * 8 + s)), g (lst (off (n * 8 + s) % 4294967296 + j % 4294967296)) = ∑ l ∈ range m, ∑ j ∈ range (cn (lv n * 8 + (s + l)) % 64), nz g (item n (lv n * 8 + (s + l)) j)
    have ⟨q, r, t⟩ := H.out.2.2.2.2.2.2.1 (n * 8 + (s + m)) (by omega)
    --> q : off (n * 8 + (s + m) + 1) = off (n * 8 + (s + m)) + leng (n * 8 + (s + m))
    --> r : off (n * 8 + (s + m) + 1) < 4294967296
    --> t : ∀ j_951 < leng (n * 8 + (s + m)), own (off (n * 8 + (s + m)) + j_951) = n * 8 + (s + m) ∧ lst (off (n * 8 + (s + m)) + j_951) ≤ 18446744073709551615
    simp only [add_assoc] at q r
    --> q : off (n * 8 + (s + (m + 1))) = off (n * 8 + (s + m)) + leng (n * 8 + (s + m))
    --> r : off (n * 8 + (s + (m + 1))) < 4294967296
    rw [sum_range_succ, ← e, q, Nat.sub_add_comm p, sum_range_add]
    rw [← one_eq (by omega)]; exact ⟨by omega, congrArg _ (sum_congr rfl fun j h => by rw [mem_range] at h; congr 2; /-> j : ℕ;  h : j < leng (n * 8 + (s + m))  ⊢ off (n * 8 + s) % 4294967296 + (off (n * 8 + (s + m)) - off (n * 8 + s) + j) % 4294967296 = off (n * 8 + (s + m)) + j -/ omega)⟩

theorem Va.walk (h : Va a b t) (f : fam a b = 1) (e : idn t / 2 = n) (hk : 2 ≤ k ∧ k < 8) (g g' K) (A B F : ℕ → ℕ → ℕ → ℤ)
    (h1 : ∀ {z p u v}, At a b k z p u v → ∃ x y : ℕ, (coef n z = x + y * P20 ∧ x < 128 ∧ y < 128) ∧ F p u v = x * A p u v + y * B p u v)
    (h2 : ∀ {y z p u v q r s}, At a b k y p u v → At a b k z q r s → coef n y ≠ 0 ∧ coef n z ≠ 0 ∧ dest n z ≠ 1 → Ky n y z → A p u v = A q r s ∧ B p u v = B q r s)
    (h3 : ∀ {z p u v}, At a b k z p u v → ∀ x y w, w = pack n z x y → coef n z ≠ 0 ∧ w ≤ MAX → Vl (nz g w) (nz g' w * K + (x * A p u v + y * B p u v))) :
    Vl (walk n k g) (walk n k g' * K + ∑ p ∈ range 4, ms a b fun u v => if Wa a b k p u v then F p u v else 0) := by
  have l : n < par 0 ∧ k < 8 := by have := h.half.2.1; /-> this : idn t < 2 * par 0 -/ omega
  have v := e ▸ h.half.2.2.1
  --> v : lv n = 16 * a + b
  have := h.l
  --> this : a ≤ 8 ∧ b ≤ 14
  let S := Ico ((16 * a + b) * 1024) ((16 * a + b) * 1024 + 1024)
  have s : start k + (k + 1 - start k) = k + 1 ∧ (k < 4 ∨ start k = k / 2 * 2) := by rw [start.u]; /-> ⊢ (if k < 4 then 0 else k / 2 * 2) + (k + 1 - if k < 4 then 0 else k / 2 * 2) = k + 1 ∧ (k < 4 ∨ (if k < 4 then 0 else k / 2 * 2) = k / 2 * 2) -/ split_ifs <;> omega
  have c (F : ℕ → ℤ) : ∑ l ∈ range (k + 1 - start k), ∑ j ∈ range (cn (lv n * 8 + (start k + l)) % 64), F (code ((lv n * 8 + (start k + l)) * 64 + j)) =
      ∑ y ∈ S, want k y * F y := by
    refine .trans ?_ (sum_congr rfl fun y m => congrArg (fun n : ℕ => n * F y) (show ∑ l ∈ range (k + 1 - start k), count (lv n * 8 + (start k + l)) y = _ by
      rw [mem_Ico] at m; /-> m : (16 * a + b) * 1024 ≤ y ∧ y < (16 * a + b) * 1024 + 1024 -/ rw [← (H.out.2.2.2.2.2.1 y (by omega) k l.2).resolve_left (by omega), ω(y / 1024 = lv n), start.u]))
    --> ⊢ … = ∑ y ∈ S, ↑(∑ l ∈ range (k + 1 - start k), count (lv n * 8 + (start k + l)) y) * F y
    simp only [count.u, Nat.cast_sum, sum_mul, sum_comm (s := S)]
    --> ⊢ … = ∑ x ∈ range (k + 1 - start k), ∑ y ∈ range (cn (lv n * 8 + (start k + x)) % 64), ∑ x_1 ∈ S, ↑(if code ((lv n * 8 + (start k + x)) * 64 + y) = x_1 then 1 else 0) * F x_1
    refine sum_congr rfl fun l p => sum_congr rfl fun j q => ?_
    --> l : ℕ;  p : l ∈ range (k + 1 - start k);  j : ℕ;  q : j ∈ range (cn (lv n * 8 + (start k + l)) % 64)
    --> ⊢ … = ∑ x ∈ S, ↑(if code ((lv n * 8 + (start k + l)) * 64 + j) = x then 1 else 0) * F x
    rw [mem_range] at p q; simp [S, code.u]; /-> p : l < k + 1 - start k;  q : j < cn (lv n * 8 + (start k + l)) % 64  ⊢ ((16 * a + b) * 1024 ≤ … / 512 * 1024 + it … % 1024 → (16 * a + b) * 1024 + 1024 ≤ ((lv n * 8 + (start k + l)) * 64 + j) / 512 * 1024 + it ((lv n * 8 + (start k + l)) * 64 + j) % 1024) → F (((lv n * 8 + (start k + l)) * 64 + j) / 512 * 1024 + it ((lv n * 8 + (start k + l)) * 64 + j) % 1024) = 0 -/ omega
  have w (l) (p : l < k + 1 - start k) (j) (q : j < cn (lv n * 8 + (start k + l)) % 64) : let z := (lv n * 8 + (start k + l)) * 64 + j
      At a b k z (code z / 256 % 4) (cu (code z)) (cv (code z)) := by
    intro z
    --> z : ℕ  ⊢ At a b k z (code z / 256 % 4) (cu (code z)) (cv (code z))
    have d : Cd (code z) a b (code z / 256 % 4) (cu (code z)) (cv (code z)) := ⟨h.1, f, by have := code.u z; rw [cu.u, cv.u]; /-> this : code z = z / 512 * 1024 + it z % 1024  ⊢ code z = (16 * a + b) * 1024 + code z / 256 % 4 * 256 + 12 * (code z % 256 / 12) + code z % 256 % 12 ∧ code z / 256 % 4 < 4 ∧ code z % 256 % 12 < 12 ∧ 12 * (code z % 256 / 12) + code z % 256 % 12 < 256 -/ omega⟩
    refine ⟨d, ?_, by omega⟩
    --> ⊢ Wa a b k (code z / 256 % 4) (cu (code z)) (cv (code z))
    have := (c fun y => (1 - want k y : ℕ)).trans (sum_eq_zero fun _ _ => by simp; /-> x✝ : x✝¹ ∈ S  ⊢ want k x✝¹ = 0 ∨ 1 - want k x✝¹ = 0 -/ omega)
    --> this : ∑ l ∈ range (k + 1 - start k), ∑ j ∈ range (cn (lv n * 8 + (start k + l)) % 64), ↑(1 - want k (code ((lv n * 8 + (start k + l)) * 64 + j))) = 0
    simp only [← Nat.cast_sum, Nat.cast_eq_zero, sum_eq_zero_iff, mem_range] at this
    --> this : ∀ i < k + 1 - start k, ∀ i_1 < cn (lv n * 8 + (start k + i)) % 64, 1 - want k (code ((lv n * 8 + (start k + i)) * 64 + i_1)) = 0
    by_contra c; /-> c : ¬Wa a b k (code z / 256 % 4) (cu (code z)) (cv (code z))  ⊢ False -/ simpa [z, d.want, ind_eq_zero.2 c] using this l p j q
  let D (A : ℕ → ℕ → ℕ → ℤ) y := A (y / 256 % 4) (cu y) (cv y)
  rw [walk_eq l, walk_eq l]
  --> ⊢ Vl (∑ l ∈ range (k + 1 - start k), ∑ j ∈ range (cn (lv n * 8 + (start k + l)) % 64), nz g (item n (lv n * 8 + (start k + l)) j)) (↑(∑ l ∈ range (k + 1 - start k), ∑ j ∈ range (cn (lv n * 8 + (start k + l)) % 64), nz g' (item n (lv n * 8 + (start k + l)) j)) * K + …)
  convert Vl.sum fun i p => merge (n := n) (lv n * 8 + (start k + i)) (fun j => D A (code ((lv n * 8 + (start k + i)) * 64 + j))) (fun j => D B (code ((lv n * 8 + (start k + i)) * 64 + j)))
    (fun j q => ?_) (fun _ q _ r => h2 (w i p _ q) (w i p _ r)) fun _ q => h3 (w i p _ q) using 1
  --> ⊢ … = ∑ i ∈ range (k + 1 - start k), (∑ j ∈ range (cn (lv n * 8 + (start k + i)) % 64), ↑(nz g' (item n (lv n * 8 + (start k + i)) j)) * K + ∑ j ∈ range (cn (lv n * 8 + (start k + i)) % 64), (↑(coef n ((lv n * 8 + (start k + i)) * 64 + j) % 1048576) * D A (code ((lv n * 8 + (start k + i)) * 64 + j)) + ↑(coef n ((lv n * 8 + (start k + i)) * 64 + j) / 1048576) * D B (code ((lv n * 8 + (start k + i)) * 64 + j))))
  · rw [sum_add_distrib]; congr 1; /-> ⊢ … = ∑ x ∈ range (k + 1 - start k), ∑ j ∈ range (cn (lv n * 8 + (start k + x)) % 64), ↑(nz g' (item n (lv n * 8 + (start k + x)) j)) * K -/ simp only [Nat.cast_sum, sum_mul]
    --> ⊢ (∑ p ∈ range 4, …) = ∑ x ∈ range (k + 1 - start k), ∑ j ∈ range (cn (lv n * 8 + (start k + x)) % 64), (↑(coef n ((lv n * 8 + (start k + x)) * 64 + j) % 1048576) * D A (code ((lv n * 8 + (start k + x)) * 64 + j)) + ↑(coef n ((lv n * 8 + (start k + x)) * 64 + j) / 1048576) * D B (code ((lv n * 8 + (start k + x)) * 64 + j)))
    refine (Eq.trans ?_ (c (D F)).symm).trans (sum_congr rfl fun i p => sum_congr rfl fun j q => ?_)
    --> ⊢ (∑ p ∈ range 4, ms a b fun u v => if Wa a b k p u v then F p u v else 0) = ∑ y ∈ S, ↑(want k y) * D F y
    · have r (F : ℕ → ℤ) (m) : ∑ y ∈ range (m * 256), F y = ∑ p ∈ range m, ∑ j ∈ range 256, F (p * 256 + j) := by
        induction m with
        --> ⊢ ∑ y ∈ range (0 * 256), F y = ∑ p ∈ range 0, ∑ j ∈ range 256, F (p * 256 + j)
        | zero => rfl
        --> ih : ∑ y ∈ range (m * 256), F y = ∑ p ∈ range m, ∑ j ∈ range 256, F (p * 256 + j)
        --> ⊢ ∑ y ∈ range ((m + 1) * 256), F y = ∑ p ∈ range (m + 1), ∑ j ∈ range 256, F (p * 256 + j)
        | succ m ih => rw [Nat.succ_mul, sum_range_add F, sum_range_succ _ m, ih]
      rw [sum_Ico_eq_sum_range, Nat.add_sub_cancel_left, r _ 4]
      --> ⊢ … = ∑ p ∈ range 4, ∑ j ∈ range 256, ↑(want k ((16 * a + b) * 1024 + (p * 256 + j))) * D F ((16 * a + b) * 1024 + (p * 256 + j))
      refine sum_congr rfl fun p m => (h.sum (by simp) fun u v l => ?_).symm
      --> p : ℕ;  m : p ∈ range 4;  u v : ℕ;  l : u < 12 ∧ 12 * v + u < 256
      --> ⊢ ↑(want k ((16 * a + b) * 1024 + (p * 256 + (12 * v + u)))) * D F ((16 * a + b) * 1024 + (p * 256 + (12 * v + u))) = if Mo a b u v then … else 0
      rw [mem_range] at m
      --> m : p < 4
      have d : Cd ((16 * a + b) * 1024 + (p * 256 + (12 * v + u))) a b p u v := ⟨h.1, f, by omega⟩
      simp only [D, d.d, d.want, ← ite_and, and_iff_right_of_imp Wa.m]; /-> ⊢ ↑(ind (Wa a b k p u v)) * F p u v = if Wa a b k p u v then F p u v else 0 -/ simp [ind]
    --> i : ℕ;  p : i ∈ range (k + 1 - start k);  j : ℕ;  q : j ∈ range (cn (lv n * 8 + (start k + i)) % 64)
    --> ⊢ D F (code ((lv n * 8 + (start k + i)) * 64 + j)) = ↑(coef n ((lv n * 8 + (start k + i)) * 64 + j) % 1048576) * D A (code ((lv n * 8 + (start k + i)) * 64 + j)) + ↑(coef n ((lv n * 8 + (start k + i)) * 64 + j) / 1048576) * D B (code ((lv n * 8 + (start k + i)) * 64 + j))
    obtain ⟨x, y, e, r⟩ := h1 (w i (mem_range.1 p) j (mem_range.1 q))
    --> x y : ℕ;  e : coef n ((lv n * 8 + (start k + i)) * 64 + j) = x + y * 1048576 ∧ x < 128 ∧ y < 128
    refine r.trans ?_; congr 3 <;> omega
  --> i : ℕ;  p : i < k + 1 - start k;  j : ℕ;  q : j < cn (lv n * 8 + (start k + i)) % 64
  --> ⊢ coef n ((lv n * 8 + (start k + i)) * 64 + j) % 1048576 < 128 ∧ coef n ((lv n * 8 + (start k + i)) * 64 + j) / 1048576 < 128 ∧ item n (lv n * 8 + (start k + i)) j ≤ 18446744073709551615
  obtain ⟨x, y, e, -⟩ := h1 (w i p j q)
  --> x y : ℕ;  e : coef n ((lv n * 8 + (start k + i)) * 64 + j) = x + y * 1048576 ∧ x < 128 ∧ y < 128
  refine ⟨by omega, by omega, ?_⟩
  --> ⊢ item n (lv n * 8 + (start k + i)) j ≤ 18446744073709551615
  have := sum_eq_zero_iff.1 ((one_eq (n := n) (k := start k + i) (by omega) (ind <| MAX < ·)).symm.trans
    (sum_eq_zero fun j h => ind_eq_zero.2 ((H.out.2.2.2.2.2.2.1 _ (by omega)).2.2 j (mem_range.1 h)).2.not_gt)) j (mem_range.2 q)
  --> this : nz (fun x => ind (18446744073709551615 < x)) (item n (lv n * 8 + (start k + i)) j) = 0
  simp [nz] at this; /-> this : ¬item n (lv n * 8 + (start k + i)) j = 0 → item n (lv n * 8 + (start k + i)) j ≤ 18446744073709551615 -/ omega

end
end RSA
end

section -- S.Ident


/-! The coverage is the sum of the windows' values at the start, plus the time integral of their residuals. -/
namespace RSA
open Finset Classical Numerics Chance
noncomputable section
set_option maxHeartbeats 400000

def FS (S : Finset Tor) : Cf := fun x y => ((x, y) : Tor) ∈ S
def GG (u : Cf → ℤ) : ℝ := G RT (fun S => u (FS S)) univ
def Closed (f : Cf) : Prop := ∀ x y, ¬ f x y → ∃ i j, nr i x ∧ nr j y ∧ ∀ p q, nr i p → nr j q → ¬ f p q

theorem Closed.tr {f} (h : Closed f) : Closed (tr f) := fun x y n =>
  have ⟨i, j, a, b, c⟩ := h y x n
  ⟨j, i, b, a, fun p q u v => c q p v u⟩
theorem Closed.sh {f} (h : Closed f) (s t) : Closed (sh s t f) := fun x y n => by
  --> ⊢ ∃ i j, nr i x ∧ nr j y ∧ ∀ (p q : ℤ), nr i p → nr j q → ¬RSA.sh s t f p q
  obtain ⟨i, j, a, d, c⟩ := h _ _ n
  --> i j : ℤ;  a : nr i (x + s);  d : nr j (y + t);  c : ∀ (p q : ℤ), nr i p → nr j q → ¬f p q
  refine ⟨i - s, j - t, ?_, ?_, fun p q u v => c _ _ ?_ ?_⟩ <;> unfold nr at * <;> omega

theorem nr_cast {x y : ℤ} (h : nr x y) : nrT x y := by
  obtain rfl | rfl | rfl : y = x - 1 ∨ y = x ∨ y = x + 1 := by unfold nr at h; /-> h : x ≤ y + 1 ∧ y ≤ x + 1 -/ omega
  --> ⊢ nrT ↑x ↑(x - 1)
  all_goals simp [nrT]
theorem nrT_lift {z} {x : ℤ} (h : nrT z x) : ∃ i : ℤ, nr i x ∧ z = i := by
  rcases nrT_symm h with e | e | e
  --> e : z = ↑x - 1
  exacts [⟨x - 1, by unfold nr; omega, by simp [e]⟩, ⟨x, by simp [nr, e]⟩, ⟨x + 1, by unfold nr; omega, by simp [e]⟩]

def ClosedT (S : Finset Tor) : Prop := ∀ v ∉ S, ∃ z, RT z v ∧ ∀ u, RT z u → u ∉ S
theorem ClosedT.fs {S} (h : ClosedT S) : Closed (FS S) := fun x y n => by
  --> ⊢ ∃ i j, nr i x ∧ nr j y ∧ ∀ (p q : ℤ), nr i p → nr j q → ¬FS S p q
  obtain ⟨⟨u, v⟩, ⟨a, b⟩, c⟩ := h _ n
  --> u v : ZMod MM;  c : ∀ (u_1 : Tor), RT (u, v) u_1 → u_1 ∉ S;  a : nrT (u, v).1 (↑x, ↑y).1
  --> b : nrT (u, v).2 (↑x, ↑y).2
  obtain ⟨i, hi, rfl⟩ := nrT_lift a
  --> i : ℤ;  hi : nr i x;  c : ∀ (u : Tor), RT (↑i, v) u → u ∉ S;  a : nrT (↑i, v).1 (↑x, ↑y).1
  --> b : nrT (↑i, v).2 (↑x, ↑y).2
  obtain ⟨j, hj, rfl⟩ := nrT_lift b
  --> j : ℤ;  hj : nr j y;  c : ∀ (u : Tor), RT (↑i, ↑j) u → u ∉ S;  a : nrT (↑i, ↑j).1 (↑x, ↑y).1
  --> b : nrT (↑i, ↑j).2 (↑x, ↑y).2
  exact ⟨i, j, hi, hj, fun p q u v => c _ ⟨nr_cast u, nr_cast v⟩⟩

theorem GG_mono {u v : Cf → ℤ} (h : ∀ f, Closed f → u f ≤ v f) : GG u ≤ GG v :=
  G_mono RT ClosedT (fun S x c v n => by
    --> ⊢ ∃ z, RT z v ∧ ∀ (u : Tor), RT z u → u ∉ fire RT S x
    by_cases m : v ∈ S
    --> m : v ∈ S
    · exact ⟨x, by have := RT_refl x; grind [mem_fire], by simp +contextual⟩
    --> m : v ∉ S
    · exact (c v m).imp fun z h => ⟨h.1, fun u r => by simp [h.2 u r]⟩)
    (fun S c => Int.cast_le.2 (h _ c.fs)) _ (by simp [ClosedT])
theorem GG_add (u v : Cf → ℤ) : GG (fun f => u f + v f) = GG u + GG v := by simp [GG, G_add]
theorem GG_mul (c : ℤ) (u : Cf → ℤ) : GG (fun f => c * u f) = c * GG u := by simp [GG, G_smul]
theorem GG_zero : GG (fun _ => 0) = 0 := by simpa using GG_mul 0 0

theorem GG_inv (e : Tor ≃ Tor) (he : ∀ x y, RT (e x) (e y) ↔ RT x y) (t : Cf → Cf)
    (ht : ∀ (S : Finset Tor) (x y : ℤ), e (x, y) ∈ S ↔ t (FS S) x y) (u : Cf → ℤ) : GG (fun f => u (t f)) = GG u := by
  rw [GG, ← G_image RT RT e.symm (fun S => u (FS S)), image_univ_equiv, GG]
  --> ⊢ ∀ x ∈ univ, ∀ y ∈ univ, (e.symm x = e.symm y → x = y) ∧ (RT (e.symm x) (e.symm y) ↔ RT x y)
  · intro x _ y _; rw [← he]; /-> x : Tor;  a✝¹ : x ∈ univ;  y : Tor;  a✝ : y ∈ univ  ⊢ (e.symm x = e.symm y → x = y) ∧ (RT (e (e.symm x)) (e (e.symm y)) ↔ RT x y) -/ simp
  --> ⊢ ∀ (A : Finset Tor), Set.InjOn ⇑e.symm ↑A → ↑(u (FS (image (⇑e.symm) A))) = ↑(u (t (FS A)))
  · intro A _; congr 2; ext x y; /-> A : Finset Tor;  a✝ : Set.InjOn ⇑e.symm ↑A;  x y : ℤ  ⊢ FS (image (⇑e.symm) A) x y ↔ t (FS A) x y -/ simp [← ht, FS, Equiv.symm_apply_eq, -Prod.exists]
theorem GG_sh (i j) (u : Cf → ℤ) : GG (fun f => u (sh i j f)) = GG u :=
  GG_inv (Equiv.addRight (i, j)) (fun x y => by simp [RT, nrT, add_sub_right_comm, add_right_comm _ _ (1 : ZMod MM)]) _ (by simp [sh, FS]) u
theorem GG_tr (u : Cf → ℤ) : GG (fun f => u (tr f)) = GG u :=
  GG_inv (Equiv.prodComm _ _) (fun x y => and_comm) _ (by simp [tr, FS]) u
theorem GG_sum {ι : Type} (I : Finset ι) (u : ι → Cf → ℤ) : GG (fun f => ∑ i ∈ I, u i f) = ∑ i ∈ I, GG (u i) := by simp [GG, G_sum]

variable {a b u v : ℕ} {f g : Cf}

theorem Mo.vl (m : Mo a b u v) (k : kind a b u v ≠ 1) (f) : vl VV 1 a b u v f = VV a b f := by
  simp only [RSA.vl, m.nx k]; congr; ext; /-> x✝¹ x✝ : ℤ  ⊢ rm 1 a b u v f x✝¹ x✝ ↔ f x✝¹ x✝ -/ simp [rm]

theorem Mo.core (m : Mo a b u v) (f) : dl VV a b u v (core a b f) = dl VV a b u v f ∧ (dl VV a b u v f = 0 ∨
    ∃ x y, core a b f x y ∧ adj (sx a u - 2) (sx b v - 2) x y ∧ adj (ox a u - 2) (ox b v - 2) x y) := by
  by_cases t : ∃ x y, RSA.core (a - cut a u) (b - cut b v) (RSA.nx 1 a b u v f) x y ∧ adj (sx a u - 2) (sx b v - 2) (x + (1 - u : ℕ)) (y + (1 - v : ℕ))
  --> t : ∃ x y, RSA.core (a - cut a u) (b - cut b v) (RSA.nx 1 a b u v f) x y ∧ adj (↑(sx a u) - 2) (↑(sx b v) - 2) (x + ↑(1 - u)) (y + ↑(1 - v))
  · obtain ⟨x, y, h, n⟩ := t
    --> x y : ℤ;  h : RSA.core (a - cut a u) (b - cut b v) (RSA.nx 1 a b u v f) x y
    --> n : adj (↑(sx a u) - 2) (↑(sx b v) - 2) (x + ↑(1 - u)) (y + ↑(1 - v))
    have i := h.i
    --> i : inb (a - cut a u) (b - cut b v) x y
    have up {i j} (k) := @core.up a b f _ _ _ i j _ _ _ _ h (fun _ _ p => p.1) k (by have := m.x; omega) (by have := m.y; /-> i j : ℤ;  k : RSA.core (a - cut a u) (b - cut b v) (RSA.nx 1 a b u v f) i j;  this : Ax b v  ⊢ 0 ≤ ↑(1 - v) ∧ ↑(b - cut b v) + ↑(1 - v) ≤ ↑b ∧ (↑(1 - v) = 0 ∨ y + ↑(1 - v) ≤ 1) ∧ (↑(b - cut b v) + ↑(1 - v) = ↑b ∨ ↑b ≤ y + ↑(1 - v) + 2) -/ omega)
    --> up : ∀ {i j : ℤ}, RSA.core (a - cut a u) (b - cut b v) (RSA.nx 1 a b u v f) i j → RSA.core a b f (i + ↑(1 - u)) (j + ↑(1 - v))
    have e (p) : RSA.vl VV p a b u v (RSA.core a b f) = RSA.vl VV p a b u v f :=
      VV_core (core_eq (fun _ _ h => ⟨h.m.1.m, h.m.2⟩) fun _ _ h => ⟨up (h.le fun _ _ p => ⟨p.m.1, .inl rfl⟩), h.m.2⟩)
    exact ⟨by simp only [dl, e], .inr ⟨_, _, up h, n, by have := m.x; omega, by have := m.y; /-> this : Ax b v  ⊢ nr (↑(ox b v) - 2) (y + ↑(1 - v)) -/ omega⟩⟩
  --> t : ¬∃ x y, RSA.core (a - cut a u) (b - cut b v) (RSA.nx 1 a b u v f) x y ∧ adj (↑(sx a u) - 2) (↑(sx b v) - 2) (x + ↑(1 - u)) (y + ↑(1 - v))
  have e (g) (l : Le g f) : dl VV a b u v g = 0 := sub_eq_zero.2 (VV_core (core_eq (fun _ _ h => ⟨h.m.1, .inl rfl⟩)
    fun x y h => ⟨h.m.1, .inr fun n => t ⟨x, y, h.le fun _ _ p => ⟨l _ _ p.m.1, .inl rfl⟩, n⟩⟩))
  simp [e f fun _ _ => id, e _ fun _ _ => core.m]

def TT (a b u v : ℕ) (f : Cf) : ℤ := (64 * ind (Si a b u v f) - rt a b u v f) * dl VV a b u v f
def Tk (k a b : ℕ) (f : Cf) : ℤ := ms a b fun u v => ind (kind a b u v = k ∧ mx a b u v = 0) * TT a b u v f
def TA (a b u v : ℕ) (f : Cf) : ℤ := xa a b u v f * dl VV a b u v f
def TX (a b : ℕ) (f : Cf) : ℤ := ms a b fun u v => xs a b u v f * dl VV a b u v f
def gen (a b : ℕ) (f : Cf) : ℤ := ms a b fun u v => if kind a b u v ≠ 1 ∧ Si a b u v f then dl VV a b u v f else 0
def ev (a b u v : ℕ) (f : Cf) : ℤ := if kind a b u v = 3 ∧ Po a b u v (core a b f) ∧ Si a b u v f then dl VV a b u v f else 0
def Res (a b : ℕ) (f : Cf) : ℤ := 64 * MF ev a b f - hr (SS a b f).h * (SS a b f).d

theorem mv_ev : Mv ev := fun _ _ _ _ _ _ _ _ _ _ h => by simp only [ev, dl, h.e, h.vl sy_VV]

theorem GG_gen (l : a < 15 ∧ b < 15) : GG (gen a b) = -VV a b fun _ _ => True := by
  have M := MM_def
  --> M : MM = 13194139533312
  convert G_gen RT (fun S => VV a b (FS S)) univ using 1
  swap; rw [@VV_em a b (FS ∅) fun _ _ h => notMem_empty _ h.m]; unfold FS; /-> ⊢ -↑(VV a b fun x x_1 => True) = ↑0 - ↑(VV a b fun x y => (↑x, ↑y) ∈ univ) -/ simp
  --> ⊢ GG (gen a b) = G RT (fun S => ∑ x ∈ S, (↑(VV a b (FS (fire RT S x))) - ↑(VV a b (FS S)))) univ
  rw [GG]; congr 1; ext S; norm_cast
  --> S : Finset Tor  ⊢ gen a b (FS S) = ∑ x ∈ S, (VV a b (FS (fire RT S x)) - VV a b (FS S))
  have ag {f g : Cf} (h : ∀ x y, inb a b x y → (f x y ↔ g x y)) : VV a b f = VV a b g :=
    VV_core (core_eq (fun _ _ p => (h _ _ p.i).1 p.m) fun _ _ p => (h _ _ p.i).2 p.m)
  rw [gen, ms, ← sum_filter]
  --> ⊢ ∑ a_1 ∈ MS a b with kind a b a_1.1 a_1.2 ≠ 1 ∧ Si a b a_1.1 a_1.2 (FS S), dl VV a b a_1.1 a_1.2 (FS S) = …
  refine sum_of_injOn (fun p => (((sx a p.1 - 2 : ℤ), (sx b p.2 - 2 : ℤ)) : Tor)) (fun p hp q hq e => ?_) (fun _ h => (mem_filter.1 h).2.2)
    (fun z m n => sub_eq_zero.2 (ag fun x y i => ?_)) fun p hp => ?_
  --> p : ℕ × ℕ;  hp : p ∈ ↑({a_1 ∈ MS a b | kind a b a_1.1 a_1.2 ≠ 1 ∧ Si a b a_1.1 a_1.2 (FS S)})
  --> q : ℕ × ℕ;  hq : q ∈ ↑({a_1 ∈ MS a b | kind a b a_1.1 a_1.2 ≠ 1 ∧ Si a b a_1.1 a_1.2 (FS S)})
  --> e : (fun p => (↑(↑(sx a p.1) - 2), ↑(↑(sx b p.2) - 2))) p = (fun p => (↑(↑(sx a p.1) - 2), ↑(↑(sx b p.2) - 2))) q
  --> ⊢ p = q
  · simp only [mem_coe, mem_filter, mem_MS, Prod.ext_iff] at *
    --> hp : Mo a b p.1 p.2 ∧ kind a b p.1 p.2 ≠ 1 ∧ Si a b p.1 p.2 (FS S)
    --> hq : Mo a b q.1 q.2 ∧ kind a b q.1 q.2 ≠ 1 ∧ Si a b q.1 q.2 (FS S)
    --> e : ↑(↑(sx a p.1) - 2) = ↑(↑(sx a q.1) - 2) ∧ ↑(↑(sx b p.2) - 2) = ↑(↑(sx b q.2) - 2)
    --> ⊢ p.1 = q.1 ∧ p.2 = q.2
    simp only [hp.1.nx hp.2.1, hq.1.nx hq.2.1] at e
    --> e : ↑(↑p.1 - 2) = ↑(↑q.1 - 2) ∧ ↑(↑p.2 - 2) = ↑(↑q.2 - 2)
    have := hp.1.l; have := hq.1.l
    --> this✝ : cut a p.1 < a ∧ cut b p.2 < b ∧ p.1 ≤ a + 3 ∧ p.2 ≤ b + 3
    --> this : cut a q.1 < a ∧ cut b q.2 < b ∧ q.1 ≤ a + 3 ∧ q.2 ≤ b + 3
    rw [cast_eq, cast_eq] at e <;> omega
  --> z : Tor;  m : z ∈ S
  --> n : z ∉ (fun p => (↑(↑(sx a p.1) - 2), ↑(↑(sx b p.2) - 2))) '' ↑({a_1 ∈ MS a b | kind a b a_1.1 a_1.2 ≠ 1 ∧ Si a b a_1.1 a_1.2 (FS S)})
  --> x y : ℤ;  i : inb a b x y  ⊢ FS (fire RT S z) x y ↔ FS S x y
  · suffices ¬ RT z (x, y) by have := RT_refl z; simp only [FS, mem_fire]; /-> this✝ : ¬RT z (↑x, ↑y);  this : RT z z  ⊢ (↑x, ↑y) ∈ S ∧ (↑x, ↑y) ≠ z ∧ ¬RT z (↑x, ↑y) ↔ (↑x, ↑y) ∈ S -/ grind
    obtain ⟨z, w⟩ := z
    --> z w : ZMod MM;  m : (z, w) ∈ S
    --> n : (z, w) ∉ (fun p => (↑(↑(sx a p.1) - 2), ↑(↑(sx b p.2) - 2))) '' ↑({a_1 ∈ MS a b | kind a b a_1.1 a_1.2 ≠ 1 ∧ Si a b a_1.1 a_1.2 (FS S)})
    --> ⊢ ¬RT (z, w) (↑x, ↑y)
    rintro ⟨c, d⟩
    --> c : nrT (z, w).1 (↑x, ↑y).1;  d : nrT (z, w).2 (↑x, ↑y).2  ⊢ False
    obtain ⟨p, hp, rfl⟩ := nrT_lift c
    --> p : ℤ;  hp : nr p x;  m : (↑p, w) ∈ S
    --> n : (↑p, w) ∉ (fun p => (↑(↑(sx a p.1) - 2), ↑(↑(sx b p.2) - 2))) '' ↑({a_1 ∈ MS a b | kind a b a_1.1 a_1.2 ≠ 1 ∧ Si a b a_1.1 a_1.2 (FS S)})
    --> c : nrT (↑p, w).1 (↑x, ↑y).1;  d : nrT (↑p, w).2 (↑x, ↑y).2
    obtain ⟨q, hq, rfl⟩ := nrT_lift d
    --> q : ℤ;  hq : nr q y;  m : (↑p, ↑q) ∈ S;  n : (↑p, ↑q) ∉ …;  c : nrT (↑p, ↑q).1 (↑x, ↑y).1
    --> d : nrT (↑p, ↑q).2 (↑x, ↑y).2
    obtain ⟨u, v, rfl, rfl⟩ : ∃ u v : ℕ, p = u - 2 ∧ q = v - 2 := ⟨(p + 2).toNat, (q + 2).toNat, by omega⟩
    have c : cut a u = 0 ∧ cut b v = 0 := by simp (disch := omega) [cut.u, if_neg]
    have o : Mo a b u v := ⟨by omega⟩
    have k : kind a b u v ≠ 1 := by have := o.k; omega
    exact n ⟨(u, v), by simpa [o, k, Si, FS, o.nx k] using m, by simp only [o.nx k]⟩
  --> p : ℕ × ℕ;  hp : p ∈ {a_1 ∈ MS a b | kind a b a_1.1 a_1.2 ≠ 1 ∧ Si a b a_1.1 a_1.2 (FS S)}
  --> ⊢ dl VV a b p.1 p.2 (FS S) = VV a b (FS (fire RT S (↑(↑(sx a p.1) - 2), ↑(↑(sx b p.2) - 2)))) - VV a b (FS S)
  · rw [mem_filter, mem_MS] at hp
    --> hp : Mo a b p.1 p.2 ∧ kind a b p.1 p.2 ≠ 1 ∧ Si a b p.1 p.2 (FS S)
    have := hp.1.l
    --> this : cut a p.1 < a ∧ cut b p.2 < b ∧ p.1 ≤ a + 3 ∧ p.2 ≤ b + 3
    rw [dl, hp.1.vl hp.2.1]; simp only [vl, hp.1.nx hp.2.1, sub_left_inj]
    --> ⊢ VV a b (rm 0 a b p.1 p.2 (FS S)) = VV a b (FS (fire RT S (↑(↑p.1 - 2), ↑(↑p.2 - 2))))
    refine ag fun x y i => ?_
    --> x y : ℤ;  i : inb a b x y
    --> ⊢ rm 0 a b p.1 p.2 (FS S) x y ↔ FS (fire RT S (↑(↑p.1 - 2), ↑(↑p.2 - 2))) x y
    simp only [FS, mem_fire, rm, RT, Ne, Prod.ext_iff, hp.1.nx hp.2.1]
    --> ⊢ (↑x, ↑y) ∈ S ∧ (0 % 2 = 1 ∨ ¬adj (↑p.1 - 2) (↑p.2 - 2) x y) ↔ (↑x, ↑y) ∈ S ∧ ¬(↑x = ↑(↑p.1 - 2) ∧ ↑y = ↑(↑p.2 - 2)) ∧ ¬(nrT ↑(↑p.1 - 2) ↑x ∧ nrT ↑(↑p.2 - 2) ↑y)
    rw [cast_eq, cast_eq, cast_nr, cast_nr]
    --> ⊢ … ↔ (↑x, ↑y) ∈ S ∧ ¬(x = ↑p.1 - 2 ∧ y = ↑p.2 - 2) ∧ ¬(nr (↑p.1 - 2) x ∧ nr (↑p.2 - 2) y)
    · exact and_congr_right' (by omega)
    --> ⊢ ↑p.2 - 2 - y + 1 < ↑MM ∧ y - (↑p.2 - 2) + 1 < ↑MM
    all_goals omega

theorem Mo.touch (m : Mo a b u v) (h : Closed f) : dl VV a b u v f = 0 ∨ rt a b u v f = rt a b u v (RSA.core a b f) ∧
    (Si a b u v f → (kind a b u v < 2 ∧ Numerics.mx a b u v = 0 → Si a b u v (RSA.core a b f)) ∧ (kind a b u v = 3 → Po a b u v (RSA.core a b f))) := by
  refine (m.core f).2.imp_right fun ⟨x, y, p, n, o⟩ => ?_
  --> x✝ : ∃ x y, RSA.core a b f x y ∧ adj (↑(sx a u) - 2) (↑(sx b v) - 2) x y ∧ adj (↑(ox a u) - 2) (↑(ox b v) - 2) x y
  --> x y : ℤ;  p : RSA.core a b f x y;  n : adj (↑(sx a u) - 2) (↑(sx b v) - 2) x y
  --> o : adj (↑(ox a u) - 2) (↑(ox b v) - 2) x y
  --> ⊢ rt a b u v f = rt a b u v (RSA.core a b f) ∧ (Si a b u v f → (kind a b u v < 2 ∧ Numerics.mx a b u v = 0 → Si a b u v (RSA.core a b f)) ∧ (kind a b u v = 3 → Po a b u v (RSA.core a b f)))
  have X := m.x; have Y := m.y
  --> X : Ax a u;  Y : Ax b v
  have w : Ow a b u v f → Ow a b u v (RSA.core a b f) := fun q => p.cl q
  refine ⟨ite_congr (propext ⟨w, core.m⟩) (fun q => ?_) fun _ => rfl, fun s => ⟨fun k => p.cl s (by have := m.k; rw [mx.u] at k; /-> s : Si a b u v f;  k : kind a b u v < 2 ∧ min (cut a u + cut b v) (rng a u + rng b v) = 0;  this : (rng a u + rng b v = 0 ∧ kind a b u v = 0 ∧ cut a u + cut b v = 0 ∨ kind a b u v = 1 ∧ 0 < cut a u + cut b v) ∨ 0 < rng a u + rng b v ∧ cut a u + cut b v = 0 ∧ 2 ≤ kind a b u v ∧ kind a b u v + fam (a + rng a u) (b + rng b v) = 3  ⊢ inb a b (↑(sx a u) - 2) (↑(sx b v) - 2) ∧ adj x y (↑(sx a u) - 2) (↑(sx b v) - 2) -/ omega),
    fun k => or_iff_not_imp_left.2 fun e => ⟨x, y, p, n, fun i j r => ?_⟩⟩⟩
  --> q : Ow a b u v (RSA.core a b f)
  --> ⊢ (if kind a b u v = 0 then 64 else rd (feat a b u v f) % 128) = if kind a b u v = 0 then 64 else rd (feat a b u v (RSA.core a b f)) % 128
  · congr 3
    --> ⊢ feat a b u v f = feat a b u v (RSA.core a b f)
    exact sum_congr rfl fun j hj => sum_congr rfl fun i hi => m.ww hi hj fun e => congrArg ind (propext ⟨fun r => core.cl q r, core.m⟩)
  --> s : Si a b u v f;  k : kind a b u v = 3;  e : ¬Ow a b u v (RSA.core a b f);  i j : ℤ
  --> r : RSA.core a b f i j
  --> ⊢ ¬adj (3 * ↑(ox a u) - ↑(sx a u) - 4 - x) (3 * ↑(ox b v) - ↑(sx b v) - 4 - y) i j
  obtain ⟨c, d, h1, h2, h3⟩ := h _ _ (mt w e)
  --> c d : ℤ;  h1 : nr c (↑(ox a u) - 2);  h2 : nr d (↑(ox b v) - 2)
  --> h3 : ∀ (p q : ℤ), nr c p → nr d q → ¬f p q
  have g {x y} (w : f x y) : ¬ adj c d x y := fun k => h3 x y k.1 k.2 w
  have := g s; have := g p.m; have := g r.m; have := p.i; have := r.i
  --> this✝³ : ¬adj c d (↑(sx a u) - 2) (↑(sx b v) - 2);  this✝² : ¬adj c d x y;  this✝¹ : ¬adj c d i j
  --> this✝ : inb a b x y;  this : inb a b i j
  have : cut a u + cut b v = 0 := by have := m.k; omega
  clear h3 g; gr []

theorem Mo.xs (m : Mo a b u v) (f) : xs a b u v f * dl VV a b u v f = xs a b u v (RSA.core a b f) * dl VV a b u v f := by
  obtain h | ⟨x, y, p, n, o⟩ := (m.core f).2; /-> h : dl VV a b u v f = 0 -/ simp [h]
  --> x y : ℤ;  p : RSA.core a b f x y;  n : adj (↑(sx a u) - 2) (↑(sx b v) - 2) x y
  --> o : adj (↑(ox a u) - 2) (↑(ox b v) - 2) x y
  have k {a b u v f c} (m : Mo a b u v) (l : Le c f) (h : Ow a b u v f → ∀ x y, inb a b x y ∧ adj (ox a u - 2) (ox b v - 2) x y → f x y → c x y) : xf a b u v c = xf a b u v f := by
    have X := m.x; have Y := m.y; clear * - X Y l h
    --> X : Ax a u;  Y : Ax b v
    refine xk_eq fun e => ⟨congrArg ind (propext ⟨l _ _, fun q => h q _ _ (by omega) q⟩), fun q => ⟨?_, fun _ => ⟨?_, ?_⟩⟩⟩
    --> e : Xo a b u v;  q : ind (f (↑(ox a u) - 2) (↑(ox b v) - 2)) ≠ 0
    --> ⊢ ind (c (↑(sx a u) - 2) (↑(ox b v) - 2)) = ind (f (↑(sx a u) - 2) (↑(ox b v) - 2))
    all_goals exact congrArg ind (propext ⟨l _ _, h (not_not.1 (mt ind_eq_zero.2 q)) _ _ (by clear q; omega)⟩)
  have w (q : Ow a b u v f) : Ow a b u v (RSA.core a b f) := by have X := m.x; have Y := m.y; /-> X : Ax a u;  Y : Ax b v -/ exact p.cl q
  simp only [RSA.xs, xa, k m (fun _ _ => core.m) fun q x y i r => core.cl (w q) r, @k _ _ _ _ (RSA.tr f) (RSA.tr (RSA.core a b f)) m.tr (fun _ _ => core.m) fun q x y i r => core.cl (w q) r]

theorem Mo.bal (m : Mo a b u v) (h : Closed f) : 64 * (if kind a b u v ≠ 1 ∧ Si a b u v f then dl VV a b u v f else 0) + ind (kind a b u v = 1 ∧ Numerics.mx a b u v = 0) * TT a b u v f + RSA.xs a b u v f * dl VV a b u v f +
    (rk 0 a b u v (RSA.core a b f) + rk 2 a b u v (RSA.core a b f)) * VV a b f =
    ∑ p ∈ range 4, tm VV p a b u v (RSA.core a b f) + 64 * ev a b u v f + ind (kind a b u v = 2 ∧ Numerics.mx a b u v = 0) * TT a b u v f := by
  have x := m.mx; rw [m.xs]
  --> x : Numerics.mx a b u v = 0 ∨ kind a b u v = 1
  --> ⊢ … + RSA.xs a b u v (RSA.core a b f) * dl VV a b u v f + … = …
  have e := (m.core f).1
  --> e : dl VV a b u v (RSA.core a b f) = dl VV a b u v f
  have t := m.touch h
  --> t : dl VV a b u v f = 0 ∨ rt a b u v f = rt a b u v (RSA.core a b f) ∧ (Si a b u v f → (kind a b u v < 2 ∧ Numerics.mx a b u v = 0 → Si a b u v (RSA.core a b f)) ∧ (kind a b u v = 3 → Po a b u v (RSA.core a b f)))
  have v := (m.vl · (RSA.core a b f))
  --> m : Mo a b u v✝;  x : Numerics.mx a b u v✝ = 0 ∨ kind a b u v✝ = 1
  --> e : dl VV a b u v✝ (RSA.core a b f) = dl VV a b u v✝ f
  --> t : dl VV a b u v✝ f = 0 ∨ rt a b u v✝ f = rt a b u v✝ (RSA.core a b f) ∧ (Si a b u v✝ f → (kind a b u v✝ < 2 ∧ Numerics.mx a b u v✝ = 0 → Si a b u v✝ (RSA.core a b f)) ∧ (kind a b u v✝ = 3 → Po a b u v✝ (RSA.core a b f)))
  --> v : kind a b u v✝ ≠ 1 → RSA.vl VV 1 a b u v✝ (RSA.core a b f) = VV a b (RSA.core a b f)  ⊢ (long)
  rw [VV_core core_core] at v
  --> v : kind a b u v✝ ≠ 1 → RSA.vl VV 1 a b u v✝ (RSA.core a b f) = VV a b f  ⊢ (long)
  have s : Si a b u _ (RSA.core a b f) → Si a b u ‹ℕ› f := core.m
  --> s : Si a b u v✝ (RSA.core a b f) → Si a b u v✝ f  ⊢ (long)
  have z (k : kind a b u ‹ℕ› = 0) (f) : rt a b u ‹ℕ› f = 64 * ind (Si a b u ‹ℕ› f) := by
    clear * - m k; have := m.x; have := m.y; have := m.k; /-> v : ℕ;  m : Mo a b u v;  k : kind a b u v = 0;  this✝¹ : Ax a u;  this✝ : Ax b v;  this : (rng a u + rng b v = 0 ∧ kind a b u v = 0 ∧ cut a u + cut b v = 0 ∨ kind a b u v = 1 ∧ 0 < cut a u + cut b v) ∨ 0 < rng a u + rng b v ∧ cut a u + cut b v = 0 ∧ 2 ≤ kind a b u v ∧ kind a b u v + fam (a + rng a u) (b + rng b v) = 3  ⊢ rt a b u v f = 64 * ind (Si a b u v f) -/ gr [rt, Si, Ow, ind]
  have k : kind a b u ‹ℕ› < 4 := by have := m.k; /-> this : (rng a u + rng b v✝ = 0 ∧ kind a b u v✝ = 0 ∧ cut a u + cut b v✝ = 0 ∨ kind a b u v✝ = 1 ∧ 0 < cut a u + cut b v✝) ∨ 0 < rng a u + rng b v✝ ∧ cut a u + cut b v✝ = 0 ∧ 2 ≤ kind a b u v✝ ∧ kind a b u v✝ + fam (a + rng a u) (b + rng b v✝) = 3 -/ omega
  rw [dl] at e
  --> e : RSA.vl VV 0 a b u v✝ (RSA.core a b f) - RSA.vl VV 1 a b u v✝ (RSA.core a b f) = dl VV a b u v✝ f
  --> ⊢ (long)
  simp only [sum_range_succ, tm, tc, am, rk, TT, ev, vl_two, sg.u]
  by_cases n : Numerics.mx a b u ‹ℕ› = 0; swap; simp [n, x.resolve_left n, ← e]; /-> n : ¬Numerics.mx a b u v✝ = 0  ⊢ RSA.xs a b u v✝ (RSA.core a b f) * (RSA.vl VV 0 a b u v✝ (RSA.core a b f) - RSA.vl VV 1 a b u v✝ (RSA.core a b f)) = RSA.xs a b u v✝ (RSA.core a b f) * RSA.vl VV 0 a b u v✝ (RSA.core a b f) + -(RSA.xs a b u v✝ (RSA.core a b f) * RSA.vl VV 1 a b u v✝ (RSA.core a b f)) -/ ring
  --> n : Numerics.mx a b u v✝ = 0  ⊢ (long)
  clear x; simp only [n, and_true, if_true] at t ⊢
  --> t : dl VV a b u v✝ f = 0 ∨ … ∧ (Si a b u v✝ f → (kind a b u v✝ < 2 → Si a b u v✝ (RSA.core a b f)) ∧ …)
  --> ⊢ (long)
  interval_cases kind a b u _ <;> simp [z] <;> gr [ind]

theorem HH_eq (l : a < 15 ∧ b < 15) (f) : HH a b f % 256 = QQ a b f ∧ hn (HH a b f) = MF nm a b f ∧
    hr (HH a b f) = MF (rk 0) a b f + MF (rk 2) a b f ∧ MF (rk 0) a b f = 64 * MF nm a b f := by
  have q : QQ a b f ≤ 15 * 15 := (QQ_le ..).trans (Nat.mul_le_mul l.2 l.1)
  have k (k) : MF (rk k) a b f ≤ 18 * 18 * 128 := (sum_le_card_nsmul _ _ 128 (by gr [rk, rt])).trans
    (Nat.mul_le_mul_right _ ((card_filter_le ..).trans (by simpa using Nat.mul_le_mul ω(a + 4 ≤ 18) ω(b + 4 ≤ 18))))
  have e : MF hm a b f = MF (rk 0) a b f + P16 * MF (rk 2) a b f + P32 * MF (rk 3) a b f ∧ MF (rk 0) a b f = 64 * MF nm a b f := by
    simp only [MF, ms, mul_sum, ← sum_add_distrib]
    --> ⊢ ∑ x ∈ MS a b, hm a b x.1 x.2 f = ∑ x ∈ MS a b, (rk 0 a b x.1 x.2 f + 65536 * rk 2 a b x.1 x.2 f + 4294967296 * rk 3 a b x.1 x.2 f) ∧ ∑ x ∈ MS a b, rk 0 a b x.1 x.2 f = ∑ i ∈ MS a b, 64 * nm a b i.1 i.2 f
    refine ⟨sum_congr rfl fun _ _ => by simp only [hm, rk, hw.u]; split_ifs <;> omega, sum_congr rfl fun _ m => ?_⟩
    --> x✝ : ℕ × ℕ;  m : x✝ ∈ MS a b  ⊢ rk 0 a b x✝.1 x✝.2 f = 64 * nm a b x✝.1 x✝.2 f
    rw [mem_MS] at m; clear * - m; have := m.x; have := m.y; have := m.k; /-> m : Mo a b x✝.1 x✝.2;  this✝¹ : Ax a x✝.1;  this✝ : Ax b x✝.2;  this : (rng a x✝.1 + rng b x✝.2 = 0 ∧ kind a b x✝.1 x✝.2 = 0 ∧ cut a x✝.1 + cut b x✝.2 = 0 ∨ kind a b x✝.1 x✝.2 = 1 ∧ 0 < cut a x✝.1 + cut b x✝.2) ∨ 0 < rng a x✝.1 + rng b x✝.2 ∧ cut a x✝.1 + cut b x✝.2 = 0 ∧ 2 ≤ kind a b x✝.1 x✝.2 ∧ kind a b x✝.1 x✝.2 + fam (a + rng a x✝.1) (b + rng b x✝.2) = 3 -/ gr [rk, rt, nm, Si, Ow, ind]
  have := k 0; have := k 2
  --> this✝ : MF (rk 0) a b f ≤ 18 * 18 * 128;  this : MF (rk 2) a b f ≤ 18 * 18 * 128
  rw [hn.u, hr.u, HH]; /-> ⊢ (QQ a b f + 256 * MF hm a b f) % 256 = QQ a b f ∧ (QQ a b f + 256 * MF hm a b f) / 16384 % 1024 = MF nm a b f ∧ (QQ a b f + 256 * MF hm a b f) / 256 % 65536 + (QQ a b f + 256 * MF hm a b f) / 16777216 % 65536 = MF (rk 0) a b f + MF (rk 2) a b f ∧ MF (rk 0) a b f = 64 * MF nm a b f -/ omega

theorem num_pos (h : ¬ Em (core a b f)) : 0 < MF nm a b (core a b f) :=
  pos_of_ne_zero fun e => h fun _ _ p => (num_lt (g := fun _ _ => False) nofun p.i p id).ne_bot e

theorem balance (h : Closed f) (l : a < 15 ∧ b < 15) : Res a b f + Tk 2 a b f ≤ 64 * gen a b f + Tk 1 a b f + TX a b f + src a b * ind (f 0 0) := by
  have H := HH_eq l (core a b f)
  --> H : HH a b (core a b f) % 256 = QQ a b (core a b f) ∧ hn (HH a b (core a b f)) = MF nm a b (core a b f) ∧ hr (HH a b (core a b f)) = MF (rk 0) a b (core a b f) + MF (rk 2) a b (core a b f) ∧ MF (rk 0) a b (core a b f) = 64 * MF nm a b (core a b f)
  have e : 64 * gen a b f + Tk 1 a b f + TX a b f + hr (SS a b f).h * VV a b f = tot VV a b (core a b f) - src a b + 64 * MF ev a b f + Tk 2 a b f := by
    simp only [SS, Step, H.2.2.1, gen, Tk, TX, tot, add_sub_cancel_right, MF, ms, sum_comm (s := range 4), mul_sum, ← sum_add_distrib, Nat.cast_sum, sum_mul]
    exact sum_congr rfl fun _ m => (mem_MS.1 m).bal h
  suffices (SS a b f).v * hr (SS a b f).h ≤ tot VV a b (core a b f) - src a b + src a b * ind (f 0 0) by rw [VV_eq] at e; rw [Res]; /-> e : … + ↑(hr (SS a b f).h) * ((SS a b f).v + (SS a b f).d) = …;  this : (SS a b f).v * ↑(hr (SS a b f).h) ≤ tot VV a b (core a b f) - src a b + src a b * ↑(ind (f 0 0))  ⊢ 64 * MF ev a b f - ↑(hr (SS a b f).h) * (SS a b f).d + Tk 2 a b f ≤ … -/ linarith
  have s : src a b * ind (f 0 0) = src a b * ind (¬ Em (core a b f)) := by
    unfold src; split_ifs; swap; /-> h✝ : ¬(a = 1 ∧ b = 1)  ⊢ 0 * ↑(ind (f 0 0)) = 0 * ↑(ind ¬Em (core a b f)) -/ simp
    --> h✝ : a = 1 ∧ b = 1
    --> ⊢ (↑SIDE - 1) * 9007199254740992 * ↑(ind (f 0 0)) = (↑SIDE - 1) * 9007199254740992 * ↑(ind ¬Em (core a b f))
    congr 3; ext
    --> ⊢ f 0 0 ↔ ¬Em (core a b f)
    exact ⟨fun p e => e 0 0 ⟨fun i => .base ⟨by omega, p⟩ (by omega)⟩, not_imp_comm.1 fun n x y p => n (by have := p.i; /-> n : ¬f 0 0;  x y : ℤ;  p : core a b f x y;  this : inb a b x y  ⊢ f 0 0 -/ convert p.m <;> omega)⟩
  rw [s]; by_cases z : Em (core a b f)
  --> z : Em (core a b f)
  --> ⊢ (SS a b f).v * ↑(hr (SS a b f).h) ≤ tot VV a b (core a b f) - src a b + src a b * ↑(ind ¬Em (core a b f))
  · have := VV_eq a b f
    --> this : VV a b f = (SS a b f).v + (SS a b f).d
    simp only [VV_em z, d_em z, add_zero] at this
    --> this : 0 = (SS a b f).v
    simp [← this, tot, MF, ms, tm, tc, xs, xa, xf, xk.u, tr, am, rt_em z, Si, z]
  --> z : ¬Em (core a b f)
  --> ⊢ (SS a b f).v * ↑(hr (SS a b f).h) ≤ tot VV a b (core a b f) - src a b + src a b * ↑(ind ¬Em (core a b f))
  · simpa only [z, not_false_iff, ind_true, Nat.cast_one, mul_one, sub_add_cancel, SS, Step] using Int.ediv_mul_le _ (by have := num_pos z; /-> this : 0 < MF nm a b (core a b f)  ⊢ ↑(hr (HH a b (core a b f))) ≠ 0 -/ omega)

/-- A source move of one shape is a ring move of the next smaller one. -/
def σa (a u : ℕ) := a + rng a u - cut a u
def σu (a u : ℕ) := if u < 2 then 1 - u else u + 2 * rng a u - 2 * cut a u

theorem Mo.σ (m : Mo a b u v) : cut (σa a u) (σu a u) = rng a u ∧ rng (σa a u) (σu a u) = cut a u ∧ σa (σa a u) (σu a u) = a ∧ σu (σa a u) (σu a u) = u ∧
    σu a u ≤ σa a u + 3 ∧ σa a u + cut a u = a + rng a u := by
  have := m.x; /-> this : Ax a u -/ gr [σa, σu, = cut.u, = rng.u]
theorem Mo.σs (m : Mo a b u v) (r : rng a u = 0) : (sx a u : ℤ) = sx (σa a u) (σu a u) + (1 - u : ℕ) ∧ (ox a u : ℤ) = ox (σa a u) (σu a u) + (1 - u : ℕ) ∧
    1 - σu a u = 0 ∧ a - cut a u = σa a u ∧ ∀ i, Numerics.kap (σa a u) (σu a u) i = Numerics.kap a u i := by
  have := m.x; have := m.σ
  --> this✝ : Ax a u
  --> this : cut (σa a u) (σu a u) = rng a u ∧ rng (σa a u) (σu a u) = cut a u ∧ σa (σa a u) (σu a u) = a ∧ σu (σa a u) (σu a u) = u ∧ σu a u ≤ σa a u + 3 ∧ σa a u + cut a u = a + rng a u
  and_intros; /-> ⊢ ↑(sx a u) = ↑(sx (σa a u) (σu a u)) + ↑(1 - u) -/ iterate 4 gr [σu, = sx.u, = ox.u]
  --> ⊢ ∀ (i : ℕ), Numerics.kap (σa a u) (σu a u) i = Numerics.kap a u i
  intro i; rw [kap.u, kap.u]; /-> i : ℕ  ⊢ kap0 (σa a u - cut (σa a u) (σu a u)) (min (σu a u) (σa a u + 3 - σu a u) - 1) (if 2 * σu a u < σa a u + 3 then i else 2 - i) = kap0 (a - cut a u) (min u (a + 3 - u) - 1) (if 2 * u < a + 3 then i else 2 - i) -/ congr 1 <;> gr [σu, Nat.min_def]

variable [H : Fact Facts]

theorem fam_mono {c d} (l : a ≤ c ∧ b ≤ d) : fam c d ≤ fam a b := by
  have k (b) : Antitone (fam · b) := antitone_nat_of_succ_le fun a => by
    --> l : a✝ ≤ c ∧ b✝ ≤ d  ⊢ fam (a + 1) b ≤ fam a b
    rcases fam_le (a + 1) b with h | h; /-> h : fam (a + 1) b = 0 -/ exacts [by omega, H.out.2.1 a (by omega) b h.2.2]
  exact (k d l.1).trans (by simpa only [fam_tr a] using k a l.2)

theorem cancelA (a) : ∑ b ∈ Ico 1 15, fam a b * GG (MF TA a b) = 0 := by
  have k {b u v} (m : Mo a b u v) (h : xo a b u v ≠ 0) : Mo a (σa b v) u (σu b v) ∧ xo a (σa b v) u (σu b v) ≠ 0 ∧ σa b v ∈ Ico 1 15 := by
    have y := m.tr.σ; have := m.l; have := fam_le a (b + rng b v); rw [xo_ne, Xo] at h ⊢; simp only [y, mem_Ico]; exact ⟨⟨by omega⟩, by and_intros <;> omega⟩
  have s {b u v} (m : Mo a b u v) (h : xo a b u v ≠ 0) (r : rng b v = 0) : GG (TA a (σa b v) u (σu b v)) = (-1 : ℤ) * GG (TA a b u v) := by
    rw [← GG_mul, ← GG_sh 0 (1 - v : ℕ)]; congr 1; ext f
    --> f : Cf  ⊢ TA a (σa b v) u (σu b v) (sh 0 (↑(1 - v)) f) = -1 * TA a b u v f
    have y := m.tr.σs r; have c : cut a u = 1 ∧ cut b v = 1 ∧ rng a u = 0 := by have := xo_ne.1 h; have := m.x; /-> y : ↑(sx b v) = ↑(sx (σa b v) (σu b v)) + ↑(1 - v) ∧ ↑(ox b v) = ↑(ox (σa b v) (σu b v)) + ↑(1 - v) ∧ 1 - σu b v = 0 ∧ b - cut b v = σa b v ∧ ∀ (i : ℕ), kap (σa b v) (σu b v) i = kap b v i;  this✝ : Xo a b u v;  this : Ax a u -/ omega
    --> y : ↑(sx b v) = ↑(sx (σa b v) (σu b v)) + ↑(1 - v) ∧ ↑(ox b v) = ↑(ox (σa b v) (σu b v)) + ↑(1 - v) ∧ 1 - σu b v = 0 ∧ b - cut b v = σa b v ∧ ∀ (i : ℕ), kap (σa b v) (σu b v) i = kap b v i
    have n (p) : nx p a (σa b v) u (σu b v) (sh 0 (1 - v : ℕ) f) = nx p a b u v f := by ext; /-> x✝¹ x✝ : ℤ  ⊢ nx p a (σa b v) u (σu b v) (sh 0 (↑(1 - v)) f) x✝¹ x✝ ↔ nx p a b u v f x✝¹ x✝ -/ exact and_congr (by simp [sh, y]) (by omega)
    simp only [TA, xa, xf, dl, vl, n, y, m.tr.σ, r, h, (k m h).2.1, mx.u]; simp [c, sh]; ring_nf
  trans ∑ z ∈ (Ico 1 15).sigma (MS a) with xo a z.1 z.2.1 z.2.2 ≠ 0, GG (TA a z.1 z.2.1 z.2.2)
  --> ⊢ … = ∑ z ∈ (Ico 1 15).sigma (MS a) with xo a z.fst z.snd.1 z.snd.2 ≠ 0, GG (TA a z.fst z.snd.1 z.snd.2)
  · unfold MF ms; simp only [sum_filter, sum_sigma, GG_sum, mul_sum]; refine sum_congr rfl fun b _ => sum_congr rfl fun m _ => ?_
    --> b : ℕ;  x✝¹ : b ∈ Ico 1 15;  m : ℕ × ℕ;  x✝ : m ∈ MS a b
    --> ⊢ ↑(fam a b) * GG (TA a b m.1 m.2) = if xo a b m.1 m.2 ≠ 0 then GG (TA a b m.1 m.2) else 0
    split_ifs with h <;> try (unfold TA; simp [xa, xf, not_not.1 h, GG_zero]; done)
    --> h : xo a b m.1 m.2 ≠ 0  ⊢ ↑(fam a b) * GG (TA a b m.1 m.2) = GG (TA a b m.1 m.2)
    simp [show fam a b = 1 by have := xo_ne.1 h; have := @fam_mono a b _ a (b + rng b m.2); have := fam_le a b; /-> this✝¹ : Xo a b m.1 m.2;  this✝ : a ≤ a ∧ b ≤ b + rng b m.2 → fam a (b + rng b m.2) ≤ fam a b;  this : fam a b = 0 ∨ fam a b = 1 ∧ a < 15 ∧ b < 15 -/ omega]
  --> ⊢ ∑ z ∈ (Ico 1 15).sigma (MS a) with xo a z.fst z.snd.1 z.snd.2 ≠ 0, GG (TA a z.fst z.snd.1 z.snd.2) = 0
  refine sum_involution (fun z _ => ⟨σa z.1 z.2.2, z.2.1, σu z.1 z.2.2⟩) ?_ ?_ ?_ ?_
  --> ⊢ ∀ a_1 ∈ {z ∈ (Ico 1 15).sigma (MS a) | xo a z.fst z.snd.1 z.snd.2 ≠ 0}, GG (TA a a_1.fst a_1.snd.1 a_1.snd.2) + GG (TA a ⟨σa a_1.fst a_1.snd.2, (a_1.snd.1, σu a_1.fst a_1.snd.2)⟩.fst ⟨σa a_1.fst a_1.snd.2, (a_1.snd.1, σu a_1.fst a_1.snd.2)⟩.snd.1 ⟨σa a_1.fst a_1.snd.2, (a_1.snd.1, σu a_1.fst a_1.snd.2)⟩.snd.2) = 0
  all_goals rintro ⟨b, u, v⟩ h; simp only [mem_filter, mem_sigma, mem_MS] at h ⊢; obtain ⟨⟨-, m⟩, h⟩ := h; have y := m.tr.σ; have c := xo_ne.1 h; replace k := k m h
  --> b u v : ℕ;  h : xo a b u v ≠ 0;  m : Mo a b u v
  --> y : cut (σa b v) (σu b v) = rng b v ∧ rng (σa b v) (σu b v) = cut b v ∧ σa (σa b v) (σu b v) = b ∧ σu (σa b v) (σu b v) = v ∧ σu b v ≤ σa b v + 3 ∧ σa b v + cut b v = b + rng b v
  --> c : Xo a b u v;  k : Mo a (σa b v) u (σu b v) ∧ xo a (σa b v) u (σu b v) ≠ 0 ∧ σa b v ∈ Ico 1 15
  --> ⊢ GG (TA a b u v) + GG (TA a (σa b v) u (σu b v)) = 0
  · by_cases r : rng b v = 0; /-> r : rng b v = 0 -/ simp [s m h r]
    --> r : ¬rng b v = 0
    have := s k.1 k.2.1 (by omega); simp only [y] at this; /-> this : GG (TA a b u v) = ↑(-1) * GG (TA a (σa b v) u (σu b v)) -/ simp [this]
  --> b u v : ℕ;  h : xo a b u v ≠ 0;  m : Mo a b u v
  --> y : cut (σa b v) (σu b v) = rng b v ∧ rng (σa b v) (σu b v) = cut b v ∧ σa (σa b v) (σu b v) = b ∧ σu (σa b v) (σu b v) = v ∧ σu b v ≤ σa b v + 3 ∧ σa b v + cut b v = b + rng b v
  --> c : Xo a b u v;  k : Mo a (σa b v) u (σu b v) ∧ xo a (σa b v) u (σu b v) ≠ 0 ∧ σa b v ∈ Ico 1 15
  --> ⊢ GG (TA a b u v) ≠ 0 → ⟨σa b v, (u, σu b v)⟩ ≠ ⟨b, (u, v)⟩
  exacts [fun _ e => absurd (congrArg Sigma.fst e) (show σa b v ≠ b by clear * - y c; unfold Xo at c; lia), ⟨⟨k.2.2, k.1⟩, k.2.1⟩, by simp only [y]]

theorem cancelX : ∑ s ∈ Ico 1 15 ×ˢ Ico 1 15, fam s.1 s.2 * GG (TX s.1 s.2) = 0 := by
  have e (a b) : fam a b * GG (TX a b) = fam a b * GG (MF TA a b) + fam b a * GG (MF TA b a) := by
    rw [fam_tr a b, ← mul_add, ← GG_tr (MF TA b a), ← GG_add]; congr 2; ext f
    --> f : Cf  ⊢ TX a b f = MF TA a b f + MF TA b a (tr f)
    rw [MF, MF, ms_tr (a := a) (b := b) fun _ _ _ => rfl]; /-> ⊢ TX a b f = (ms a b fun u v => TA a b u v f) + ms a b fun x x_1 => TA b a x_1 x (tr f) -/ simp only [TX, TA, ms, xs, add_mul, sum_add_distrib, dl, same_tr.vl sy_VV]
  simp only [e, sum_add_distrib]; rw [sum_product, sum_product_right]; /-> ⊢ ∑ x ∈ Ico 1 15, ∑ y ∈ Ico 1 15, ↑(fam (x, y).1 (x, y).2) * GG (MF TA (x, y).1 (x, y).2) + ∑ y ∈ Ico 1 15, ∑ x ∈ Ico 1 15, ↑(fam (x, y).2 (x, y).1) * GG (MF TA (x, y).2 (x, y).1) = 0 -/ simp [cancelA]

theorem cancel : ∑ s ∈ Ico 1 15 ×ˢ Ico 1 15, fam s.1 s.2 * GG (Tk 1 s.1 s.2) = ∑ s ∈ Ico 1 15 ×ˢ Ico 1 15, fam s.1 s.2 * GG (Tk 2 s.1 s.2) := by
  have e (k) : ∃ I : Finset (Σ _ : ℕ × ℕ, ℕ × ℕ), (∀ a b u v, ⟨(a, b), u, v⟩ ∈ I ↔ Mo a b u v ∧ fam a b = 1 ∧ kind a b u v = k ∧ mx a b u v = 0) ∧
      ∑ s ∈ Ico 1 15 ×ˢ Ico 1 15, fam s.1 s.2 * GG (Tk k s.1 s.2) = ∑ z ∈ I, GG (TT z.1.1 z.1.2 z.2.1 z.2.2) := by
    refine ⟨((Ico 1 15 ×ˢ Ico 1 15).sigma fun s => MS s.1 s.2).filter fun z => fam z.1.1 z.1.2 = 1 ∧ kind z.1.1 z.1.2 z.2.1 z.2.2 = k ∧ mx z.1.1 z.1.2 z.2.1 z.2.2 = 0, fun a b u v => ?_, ?_⟩
    --> a b u v : ℕ
    --> ⊢ ⟨(a, b), (u, v)⟩ ∈ {z ∈ (Ico 1 15 ×ˢ Ico 1 15).sigma fun s => MS s.1 s.2 | fam z.fst.1 z.fst.2 = 1 ∧ kind z.fst.1 z.fst.2 z.snd.1 z.snd.2 = k ∧ mx z.fst.1 z.fst.2 z.snd.1 z.snd.2 = 0} ↔ …
    · have := fam_le a b; simp only [mem_filter, mem_sigma, mem_product, mem_Ico, mem_MS]; /-> this : fam a b = 0 ∨ fam a b = 1 ∧ a < 15 ∧ b < 15  ⊢ (((1 ≤ a ∧ a < 15) ∧ 1 ≤ b ∧ b < 15) ∧ Mo a b u v) ∧ … ↔ Mo a b u v ∧ fam a b = 1 ∧ kind a b u v = k ∧ mx a b u v = 0 -/ gr [→ Mo.l]
    --> ⊢ … = ∑ z ∈ (Ico 1 15 ×ˢ Ico 1 15).sigma fun s => MS s.1 s.2 with fam z.fst.1 z.fst.2 = 1 ∧ kind z.fst.1 z.fst.2 z.snd.1 z.snd.2 = k ∧ mx z.fst.1 z.fst.2 z.snd.1 z.snd.2 = 0, …
    rw [sum_filter, sum_sigma]; refine sum_congr rfl fun s _ => ?_
    --> s : ℕ × ℕ;  x✝ : s ∈ Ico 1 15 ×ˢ Ico 1 15
    --> ⊢ ↑(fam s.1 s.2) * GG (Tk k s.1 s.2) = ∑ s_1 ∈ MS s.1 s.2, if fam ⟨s, s_1⟩.fst.1 ⟨s, s_1⟩.fst.2 = 1 ∧ kind ⟨s, s_1⟩.fst.1 ⟨s, s_1⟩.fst.2 ⟨s, s_1⟩.snd.1 ⟨s, s_1⟩.snd.2 = k ∧ mx ⟨s, s_1⟩.fst.1 ⟨s, s_1⟩.fst.2 ⟨s, s_1⟩.snd.1 ⟨s, s_1⟩.snd.2 = 0 then GG (TT ⟨s, s_1⟩.fst.1 ⟨s, s_1⟩.fst.2 ⟨s, s_1⟩.snd.1 ⟨s, s_1⟩.snd.2) else 0
    unfold Tk ms; simp only [GG_sum, GG_mul]; /-> ⊢ ↑(fam s.1 s.2) * ∑ x ∈ MS s.1 s.2, ↑↑(ind (kind s.1 s.2 x.1 x.2 = k ∧ mx s.1 s.2 x.1 x.2 = 0)) * GG (TT s.1 s.2 x.1 x.2) = ∑ x ∈ MS s.1 s.2, if fam s.1 s.2 = 1 ∧ kind s.1 s.2 x.1 x.2 = k ∧ mx s.1 s.2 x.1 x.2 = 0 then GG (TT s.1 s.2 x.1 x.2) else 0 -/ rcases fam_le s.1 s.2 with h | h <;> simp [h, ind]
  --> e : ∀ (k : ℕ), ∃ I, (∀ (a b u v : ℕ), ⟨(a, b), (u, v)⟩ ∈ I ↔ Mo a b u v ∧ fam a b = 1 ∧ kind a b u v = k ∧ mx a b u v = 0) ∧ ∑ s ∈ Ico 1 15 ×ˢ Ico 1 15, ↑(fam s.1 s.2) * GG (Tk k s.1 s.2) = ∑ z ∈ I, GG (TT z.fst.1 z.fst.2 z.snd.1 z.snd.2)
  choose I i e using e
  --> I : ℕ → Finset ((_ : ℕ × ℕ) × ℕ × ℕ)
  --> i : ∀ (k a b u v : ℕ), ⟨(a, b), (u, v)⟩ ∈ I k ↔ Mo a b u v ∧ fam a b = 1 ∧ kind a b u v = k ∧ mx a b u v = 0
  --> e : ∀ (k : ℕ), … = ∑ z ∈ I k, …
  let σ : (Σ _ : ℕ × ℕ, ℕ × ℕ) → Σ _ : ℕ × ℕ, ℕ × ℕ := fun ⟨(a, b), u, v⟩ => ⟨(σa a u, σa b v), σu a u, σu b v⟩
  have k (k) (hk : k = 1 ∨ k = 2) : ∀ z ∈ I k, σ z ∈ I (3 - k) ∧ σ (σ z) = z := fun ⟨(a, b), u, v⟩ h => by
    --> k : ℕ;  hk : k = 1 ∨ k = 2;  x✝ : (_ : ℕ × ℕ) × ℕ × ℕ;  a b u v : ℕ;  h : ⟨(a, b), (u, v)⟩ ∈ I k
    --> ⊢ σ ⟨(a, b), (u, v)⟩ ∈ I (3 - k) ∧ σ (σ ⟨(a, b), (u, v)⟩) = ⟨(a, b), (u, v)⟩
    have ⟨m, p, q⟩ := (i ..).1 h
    --> m : Mo a b u v;  p : fam a b = 1;  q : kind a b u v = k ∧ mx a b u v = 0
    have x := m.σ; have y := m.tr.σ; have := m.l; have := m.k
    --> x : cut (σa a u) (σu a u) = rng a u ∧ rng (σa a u) (σu a u) = cut a u ∧ σa (σa a u) (σu a u) = a ∧ σu (σa a u) (σu a u) = u ∧ σu a u ≤ σa a u + 3 ∧ σa a u + cut a u = a + rng a u
    --> y : cut (σa b v) (σu b v) = rng b v ∧ rng (σa b v) (σu b v) = cut b v ∧ σa (σa b v) (σu b v) = b ∧ σu (σa b v) (σu b v) = v ∧ σu b v ≤ σa b v + 3 ∧ σa b v + cut b v = b + rng b v
    --> this✝ : cut a u < a ∧ cut b v < b ∧ u ≤ a + 3 ∧ v ≤ b + 3
    --> this : (rng a u + rng b v = 0 ∧ kind a b u v = 0 ∧ cut a u + cut b v = 0 ∨ kind a b u v = 1 ∧ 0 < cut a u + cut b v) ∨ 0 < rng a u + rng b v ∧ cut a u + cut b v = 0 ∧ 2 ≤ kind a b u v ∧ kind a b u v + fam (a + rng a u) (b + rng b v) = 3
    have n : Mo (σa a u) (σa b v) (σu a u) (σu b v) := ⟨by omega⟩
    refine ⟨(i ..).2 ⟨n, ?_⟩, by simp only [σ, x, y]⟩
    --> ⊢ fam (σa a u) (σa b v) = 1 ∧ kind (σa a u) (σa b v) (σu a u) (σu b v) = 3 - k ∧ mx (σa a u) (σa b v) (σu a u) (σu b v) = 0
    have := n.k; have := @fam_mono (σa a u) (σa b v) _ a b; have := fam_le (σa a u) (σa b v)
    --> this✝ : σa a u ≤ a ∧ σa b v ≤ b → fam a b ≤ fam (σa a u) (σa b v)
    --> this : fam (σa a u) (σa b v) = 0 ∨ fam (σa a u) (σa b v) = 1 ∧ σa a u < 15 ∧ σa b v < 15
    clear e i; rw [mx.u, Nat.min_eq_zero_iff] at q ⊢; /-> q : kind a b u v = k ∧ (cut a u + cut b v = 0 ∨ rng a u + rng b v = 0)  ⊢ fam (σa a u) (σa b v) = 1 ∧ … ∧ (cut (σa a u) (σu a u) + cut (σa b v) (σu b v) = 0 ∨ rng (σa a u) (σu a u) + rng (σa b v) (σu b v) = 0) -/ gr []
  rw [e, e]
  --> ⊢ ∑ z ∈ I 1, GG (TT z.fst.1 z.fst.2 z.snd.1 z.snd.2) = ∑ z ∈ I 2, GG (TT z.fst.1 z.fst.2 z.snd.1 z.snd.2)
  refine sum_nbij' σ σ (fun z h => (k 1 (by simp) z h).1) (fun z h => (k 2 (by simp) z h).1) (fun z h => (k 1 (by simp) z h).2)
    (fun z h => (k 2 (by simp) z h).2) fun ⟨(a, b), u, v⟩ h => ?_
  --> x✝ : (_ : ℕ × ℕ) × ℕ × ℕ;  a b u v : ℕ;  h : ⟨(a, b), (u, v)⟩ ∈ I 1
  --> ⊢ GG (TT ⟨(a, b), (u, v)⟩.fst.1 ⟨(a, b), (u, v)⟩.fst.2 ⟨(a, b), (u, v)⟩.snd.1 ⟨(a, b), (u, v)⟩.snd.2) = GG (TT (σ ⟨(a, b), (u, v)⟩).fst.1 (σ ⟨(a, b), (u, v)⟩).fst.2 (σ ⟨(a, b), (u, v)⟩).snd.1 (σ ⟨(a, b), (u, v)⟩).snd.2)
  have ⟨m, p, q⟩ := (i ..).1 h
  --> m : Mo a b u v;  p : fam a b = 1;  q : kind a b u v = 1 ∧ mx a b u v = 0
  have r : rng a u = 0 ∧ rng b v = 0 := by have := m.k; rw [mx.u] at q; /-> q : kind a b u v = 1 ∧ min (cut a u + cut b v) (rng a u + rng b v) = 0;  this : (rng a u + rng b v = 0 ∧ kind a b u v = 0 ∧ cut a u + cut b v = 0 ∨ kind a b u v = 1 ∧ 0 < cut a u + cut b v) ∨ 0 < rng a u + rng b v ∧ cut a u + cut b v = 0 ∧ 2 ≤ kind a b u v ∧ kind a b u v + fam (a + rng a u) (b + rng b v) = 3 -/ omega
  symm; rw [← GG_sh (1 - u : ℕ) (1 - v : ℕ)]; congr 1; ext f
  --> f : Cf
  --> ⊢ TT (σ ⟨(a, b), (u, v)⟩).fst.1 (σ ⟨(a, b), (u, v)⟩).fst.2 (σ ⟨(a, b), (u, v)⟩).snd.1 (σ ⟨(a, b), (u, v)⟩).snd.2 (sh (↑(1 - u)) (↑(1 - v)) f) = TT ⟨(a, b), (u, v)⟩.fst.1 ⟨(a, b), (u, v)⟩.fst.2 ⟨(a, b), (u, v)⟩.snd.1 ⟨(a, b), (u, v)⟩.snd.2 f
  have k := ((i ..).1 (k 1 (by simp) _ h).1).2.2
  --> k : kind (σa a u) (σa b v) (σu a u) (σu b v) = 3 - 1 ∧ mx (σa a u) (σa b v) (σu a u) (σu b v) = 0
  have x := m.σs r.1; have y := m.tr.σs r.2
  --> x : ↑(sx a u) = ↑(sx (σa a u) (σu a u)) + ↑(1 - u) ∧ ↑(ox a u) = ↑(ox (σa a u) (σu a u)) + ↑(1 - u) ∧ 1 - σu a u = 0 ∧ a - cut a u = σa a u ∧ ∀ (i : ℕ), kap (σa a u) (σu a u) i = kap a u i
  --> y : ↑(sx b v) = ↑(sx (σa b v) (σu b v)) + ↑(1 - v) ∧ ↑(ox b v) = ↑(ox (σa b v) (σu b v)) + ↑(1 - v) ∧ 1 - σu b v = 0 ∧ b - cut b v = σa b v ∧ ∀ (i : ℕ), kap (σa b v) (σu b v) i = kap b v i
  have n (p) : nx p (σa a u) (σa b v) (σu a u) (σu b v) (sh (1 - u : ℕ) (1 - v : ℕ) f) = nx p a b u v f := by
    ext; /-> x✝¹ x✝ : ℤ  ⊢ nx p (σa a u) (σa b v) (σu a u) (σu b v) (sh (↑(1 - u)) (↑(1 - v)) f) x✝¹ x✝ ↔ nx p a b u v f x✝¹ x✝ -/ exact and_congr (by simp [sh, x, y]) (by omega)
  simp [σ, TT, Si, rt, Ow, feat, dl, vl, n, k, q, x, y, m.σ, m.tr.σ, r, sh, sub_add_eq_add_sub, add_right_comm]

theorem GG_ind : GG (fun f => ind (f 0 0)) = rho := by
  have : hh RT univ = ∑ p : Tor, GG fun f => ind (sh p.1.val p.2.val f 0 0) := by
    simp only [GG, ← G_sum, hh]; congr 1; ext S; /-> S : Finset Tor  ⊢ ↑(#S) = ∑ i, ↑↑(ind (sh (↑i.1.val) (↑i.2.val) (FS S) 0 0)) -/ simp [sh, FS, ind]
  simp only [GG_sh _ _ fun f => ind (f 0 0)] at this
  --> this : hh RT univ = ∑ x, GG fun f => ↑(ind (f 0 0))
  simp [rho, this, ← pow_two, NeZero.ne]

theorem family : ∑ s ∈ Ico 1 15 ×ˢ Ico 1 15, fam s.1 s.2 * (GG (Res s.1 s.2) + 64 * VV s.1 s.2 fun _ _ => True) ≤ (SIDE - 1) * P53 * rho := by
  refine le_of_add_le_add_right ((add_le_add le_rfl cancel.le).trans ?_)
  --> ⊢ … + ∑ s ∈ Ico 1 15 ×ˢ Ico 1 15, ↑(fam s.1 s.2) * GG (Tk 2 s.1 s.2) ≤ … + ∑ s ∈ Ico 1 15 ×ˢ Ico 1 15, ↑(fam s.1 s.2) * GG (Tk 1 s.1 s.2)
  rw [← sum_add_distrib]
  --> ⊢ ∑ x ∈ Ico 1 15 ×ˢ Ico 1 15, (↑(fam x.1 x.2) * (GG (Res x.1 x.2) + 64 * ↑(VV x.1 x.2 fun x x_1 => True)) + ↑(fam x.1 x.2) * GG (Tk 2 x.1 x.2)) ≤ …
  trans ∑ s ∈ Ico 1 15 ×ˢ Ico 1 15, (fam s.1 s.2 * (src s.1 s.2 * rho) + fam s.1 s.2 * GG (Tk 1 s.1 s.2) + fam s.1 s.2 * GG (TX s.1 s.2))
  --> ⊢ … ≤ ∑ s ∈ Ico 1 15 ×ˢ Ico 1 15, (↑(fam s.1 s.2) * (↑(src s.1 s.2) * rho) + ↑(fam s.1 s.2) * GG (Tk 1 s.1 s.2) + ↑(fam s.1 s.2) * GG (TX s.1 s.2))
  · refine sum_le_sum fun s _ => ?_
    --> s : ℕ × ℕ;  x✝ : s ∈ Ico 1 15 ×ˢ Ico 1 15
    --> ⊢ ↑(fam s.1 s.2) * (GG (Res s.1 s.2) + 64 * ↑(VV s.1 s.2 fun x x_1 => True)) + ↑(fam s.1 s.2) * GG (Tk 2 s.1 s.2) ≤ … + ↑(fam s.1 s.2) * GG (TX s.1 s.2)
    obtain h | ⟨h, l⟩ := fam_le s.1 s.2 <;> simp [h]
    --> h : fam s.1 s.2 = 1;  l : s.1 < 15 ∧ s.2 < 15
    --> ⊢ GG (Res s.1 s.2) + … + GG (Tk 2 s.1 s.2) ≤ ↑(src s.1 s.2) * rho + GG (Tk 1 s.1 s.2) + GG (TX s.1 s.2)
    have h := GG_mono fun f h => balance h l
    --> h : (GG fun f => Res s.1 s.2 f + Tk 2 s.1 s.2 f) ≤ GG fun f => 64 * gen s.1 s.2 f + Tk 1 s.1 s.2 f + TX s.1 s.2 f + src s.1 s.2 * ↑(ind (f 0 0))
    simp only [GG_add, GG_mul, GG_gen l, GG_ind, Int.cast_ofNat] at h; /-> h : GG (Res s.1 s.2) + GG (Tk 2 s.1 s.2) ≤ 64 * -↑(VV s.1 s.2 fun x x_1 => True) + GG (Tk 1 s.1 s.2) + GG (TX s.1 s.2) + ↑(src s.1 s.2) * rho -/ linarith
  --> ⊢ ∑ s ∈ Ico 1 15 ×ˢ Ico 1 15, (↑(fam s.1 s.2) * (↑(src s.1 s.2) * rho) + ↑(fam s.1 s.2) * GG (Tk 1 s.1 s.2) + ↑(fam s.1 s.2) * GG (TX s.1 s.2)) ≤ …
  rw [sum_add_distrib, cancelX, sum_add_distrib, sum_eq_single (1, 1)] <;> simp +contextual [src, H.out.1]

end
end RSA
end

section -- S.Est


/-! An estimator of the time integral of a residual: its mean, and a bound that always holds. -/
namespace RSA
open Finset Classical Numerics Chance
noncomputable section
set_option maxHeartbeats 400000

variable {a b w h N : ℕ} {f : Cf} (o : Fin N ≃ Tor)

def St.n (s : St) := hn s.h * (qq s.e % 512 + 1)
def St.p (s : St) (r : ℤ) := ((-r - 128 * cap s.l).toNat * hn s.h + s.N - 1) / s.N
/-- Moves the part of `r` that is over the cap to the placements that skip levels. -/
def St.sp (s : St) (r : ℤ) (k : ℕ) : ℤ := r + (s.p r * s.N / hn s.h : ℕ) - (s.p r * k : ℕ)
def est (a b u : ℕ) (f : Cf) (x y : ℤ) : ℤ := if u % 512 ≤ qq (SS a b f).e % 512 then (SS a b f).sp (Res a b f / (SS a b f).n) (SK a b (core a b f) x y) else 0

theorem St.ge (s : St) {r : ℤ} (h : -(128 * s.c : ℕ) ≤ r) (k) : -(128 * (cap s.l + k) : ℕ) ≤ s.sp r k := by
  have e : (-r - 128 * cap s.l).toNat ≤ 128 * (s.N / hn s.h) := by rw [St.c.u, boost.u] at h; have := fun j => Nat.div_le_div_right (c := hn s.h) (min_le_right j s.N); /-> h : -↑(128 * if min (lack (cap s.l) s.h s.x (worst s.h s.x) s.e) s.N = 0 then cap s.l else cap s.l + min (lack (cap s.l) s.h s.x (worst s.h s.x) s.e) s.N / hn s.h) ≤ r;  this : ∀ (j : ℕ), min j s.N / hn s.h ≤ s.N / hn s.h -/ grind
  suffices s.p r ≤ 128 ∧ (-r - 128 * cap s.l).toNat ≤ s.p r * s.N / hn s.h by have := Nat.mul_le_mul_right k this.1; unfold sp; /-> this✝ : s.p r ≤ 128 ∧ (-r - 128 * ↑(cap s.l)).toNat ≤ s.p r * s.N / hn s.h;  this : s.p r * k ≤ 128 * k  ⊢ -↑(128 * (cap s.l + k)) ≤ r + ↑(s.p r * s.N / hn s.h) - ↑(s.p r * k) -/ omega
  unfold p; generalize Int.toNat _ = x, hn s.h = n, s.N = N at e ⊢
  --> x n N : ℕ;  e : x ≤ 128 * (N / n)  ⊢ (x * n + N - 1) / N ≤ 128 ∧ x ≤ (x * n + N - 1) / N * N / n
  obtain rfl | p := N.eq_zero_or_pos; /-> e : x ≤ 128 * (0 / n)  ⊢ (x * n + 0 - 1) / 0 ≤ 128 ∧ x ≤ (x * n + 0 - 1) / 0 * 0 / n -/ simpa using e
  --> p : N > 0
  have := Nat.div_mul_le_self N n
  --> this : N / n * n ≤ N
  rw [← Nat.ceilDiv_eq_add_pred_div, ceilDiv_le_iff_le_mul p]; refine ⟨by nlinarith, ?_⟩
  --> ⊢ x ≤ x * n ⌈/⌉ N * N / n
  obtain rfl | q := n.eq_zero_or_pos; /-> e : x ≤ 128 * (N / 0);  this : N / 0 * 0 ≤ N  ⊢ x ≤ x * 0 ⌈/⌉ N * N / 0 -/ simpa using e
  --> q : n > 0
  rw [Nat.le_div_iff_mul_le q, mul_comm _ N]; /-> ⊢ x * n ≤ N * (x * n ⌈/⌉ N) -/ exact le_smul_ceilDiv p

theorem St.le (s : St) (o : s.on) (p : 0 < hr s.h) : ∃ k : ℤ, s.d = k * P16 ∧ k ≤ ((s.x / 64 % P31 - s.h / P40 * P20) / hr s.h : ℕ) ∧
    512 * (k * hr s.h + worst s.h s.x) ≤ (s.n * s.c : ℕ) := by
  refine ⟨(s.k - 400) * s.w, by rw [St.d.u, if_pos o], ?_⟩
  --> ⊢ (s.k - 400) * ↑s.w ≤ … ∧ 512 * ((s.k - 400) * ↑s.w * ↑(hr s.h) + ↑(worst s.h s.x)) ≤ ↑(s.n * s.c)
  have := Int.mul_le_of_le_ediv (by rw [St.w.u]; positivity) (St.k.u s).le
  --> this : s.k * ↑(s.w * hr s.h) ≤ ↑(room s.c s.h s.x (worst s.h s.x) s.e + 400 * (s.w * hr s.h)) - ↑(worst s.h s.x + s.h / 1099511627776 * 1048576)
  rw [room.u, ← St.n] at this
  --> this : s.k * ↑(s.w * hr s.h) ≤ ↑(min (s.x / 64 % 2147483648 + worst s.h s.x) (s.n * s.c / 512 + s.h / 1099511627776 * 1048576) + 400 * (s.w * hr s.h)) - …
  rw [Int.natCast_div, Int.le_ediv_iff_mul_le (by omega), sub_mul, sub_mul, mul_assoc s.k, mul_assoc 400, ← Nat.cast_mul]; /-> ⊢ s.k * ↑(s.w * hr s.h) - 400 * ↑(s.w * hr s.h) ≤ ↑… ∧ 512 * (s.k * ↑(s.w * hr s.h) - 400 * ↑(s.w * hr s.h) + ↑(worst s.h s.x)) ≤ ↑(s.n * s.c) -/ omega

theorem frontier_lt (l : a < 15 ∧ b < 15) : #{m ∈ MS a b | kind a b m.1 m.2 = 3 ∧ Po a b m.1 m.2 f} < 64 := by
  refine (card_le_card (t := {1, a + 2} ×ˢ Icc 1 (b + 2) ∪ Icc 2 (a + 1) ×ˢ {1, b + 2}) fun m h => ?_).trans_lt ?_
  --> m : ℕ × ℕ;  h : m ∈ {m ∈ MS a b | kind a b m.1 m.2 = 3 ∧ Po a b m.1 m.2 f}
  --> ⊢ m ∈ {1, a + 2} ×ˢ Icc 1 (b + 2) ∪ Icc 2 (a + 1) ×ˢ {1, b + 2}
  · simp only [mem_filter, mem_MS] at h
    --> h : Mo a b m.1 m.2 ∧ kind a b m.1 m.2 = 3 ∧ Po a b m.1 m.2 f
    have := h.1.x; have := h.1.y; have := h.1.k; simp; /-> this✝¹ : Ax a m.1;  this✝ : Ax b m.2;  this : (rng a m.1 + rng b m.2 = 0 ∧ kind a b m.1 m.2 = 0 ∧ cut a m.1 + cut b m.2 = 0 ∨ kind a b m.1 m.2 = 1 ∧ 0 < cut a m.1 + cut b m.2) ∨ 0 < rng a m.1 + rng b m.2 ∧ cut a m.1 + cut b m.2 = 0 ∧ 2 ≤ kind a b m.1 m.2 ∧ kind a b m.1 m.2 + fam (a + rng a m.1) (b + rng b m.2) = 3  ⊢ (m.1 = 1 ∨ m.1 = a + 2) ∧ 1 ≤ m.2 ∧ m.2 ≤ b + 2 ∨ (2 ≤ m.1 ∧ m.1 ≤ a + 1) ∧ (m.2 = 1 ∨ m.2 = b + 2) -/ omega
  --> ⊢ #({1, a + 2} ×ˢ Icc 1 (b + 2) ∪ Icc 2 (a + 1) ×ˢ {1, b + 2}) < 64
  · grw [card_union_le]; simp; /-> ⊢ 2 * (b + 2) + a * 2 < 64 -/ omega

/-- The sites that are available just before `(x, y)` is tried. -/
def Av (x y : ℤ) : Cf := FS (snap RT o (x, y))
def Pl : Cf := fun x y => Av o x y x y
def τ (x y : ℤ) : ℕ := o.symm (x, y)

theorem Av_iff (x y u v) : Av o x y u v ↔ ∀ i, nr i u → ∀ j, nr j v → τ o i j < τ o x y → ¬ Pl o i j := by
  refine (mem_snap _ _ RT_refl ..).trans ⟨fun h i a j b l p => h _ l p ⟨nr_cast a, nr_cast b⟩, ?_⟩
  --> ⊢ (∀ (i : ℤ), …) → ∀ (z : Tor), o.symm z < o.symm (↑x, ↑y) → z ∈ snap RT o z → ¬RT z (↑u, ↑v)
  rintro h ⟨i, j⟩ l p ⟨a, b⟩
  --> h : ∀ (i : ℤ), nr i u → ∀ (j : ℤ), nr j v → τ o i j < τ o x y → ¬Pl o i j;  i j : ZMod MM
  --> l : o.symm (i, j) < o.symm (↑x, ↑y);  p : (i, j) ∈ snap RT o (i, j);  a : nrT (i, j).1 (↑u, ↑v).1
  --> b : nrT (i, j).2 (↑u, ↑v).2  ⊢ False
  obtain ⟨i, hi, rfl⟩ := nrT_lift a
  --> i : ℤ;  hi : nr i u;  l : o.symm (↑i, j) < o.symm (↑x, ↑y);  p : (↑i, j) ∈ snap RT o (↑i, j)
  --> a : nrT (↑i, j).1 (↑u, ↑v).1;  b : nrT (↑i, j).2 (↑u, ↑v).2
  obtain ⟨j, hj, rfl⟩ := nrT_lift b
  --> j : ℤ;  hj : nr j v;  l : o.symm (↑i, ↑j) < o.symm (↑x, ↑y);  p : (↑i, ↑j) ∈ snap RT o (↑i, ↑j)
  --> a : nrT (↑i, ↑j).1 (↑u, ↑v).1;  b : nrT (↑i, ↑j).2 (↑u, ↑v).2
  exact h i hi j hj l p

/-- Site `p` of the simulated region, on the torus and as seen from anchor `w`. -/
def gl {γ : Type} (F : ℤ → ℤ → γ) (p : ℕ) := F (p % 16 + 1003) (p / 16 + 1002)
def lx (w p : ℕ) : ℤ := if w < 512 then p % 16 - w % 16 - 2 else p / 16 - w % 512 / 16 - 2
def ly (w p : ℕ) : ℤ := if w < 512 then p / 16 - w % 512 / 16 - 2 else p % 16 - w % 16 - 2
def vw (w : ℕ) (f : Cf) : Cf := (if w < 512 then id else tr) (sh (w % 16 + 1005) (w % 512 / 16 + 1004) f)
abbrev An (a b w h : ℕ) := h ≤ 32 ∧ (w < 512 ∧ w % 16 + a ≤ 12 ∧ w % 512 / 16 + b + 4 ≤ h ∨ w / 512 = 1 ∧ w % 16 + b ≤ 12 ∧ w % 512 / 16 + a + 4 ≤ h)
def XP (a b w u p : ℕ) (f : Cf) := if core a b f (lx w p) (ly w p) then est a b (u + 83 * p) f (lx w p) (ly w p) else 0
def XX (a b w u : ℕ) := ∑ p ∈ range 512, XP a b w u p (vw w (gl (Av o) p))

theorem lxy (w p) : w < 512 ∧ lx w p = p % 16 - w % 16 - 2 ∧ ly w p = p / 16 - w % 512 / 16 - 2 ∨
    512 ≤ w ∧ ly w p = p % 16 - w % 16 - 2 ∧ lx w p = p / 16 - w % 512 / 16 - 2 := by unfold lx ly; split_ifs <;> omega
theorem An.ex (A : An a b w h) {x y} (i : inb (a + 4) (b + 4) (x + 2) (y + 2)) : ∃ p < 16 * h, lx w p = x ∧ ly w p = y := by
  unfold lx ly; split_ifs
  --> h✝ : w < 512  ⊢ ∃ p < 16 * h, ↑p % 16 - ↑w % 16 - 2 = x ∧ ↑p / 16 - ↑w % 512 / 16 - 2 = y
  exacts [⟨(w % 512 + x + 16 * y + 34).toNat, by omega⟩, ⟨(w % 512 + y + 16 * x + 34).toNat, by omega⟩]
theorem vw_gl (w p) : vw w f (lx w p) (ly w p) ↔ gl f p := by unfold vw lx ly; /-> ⊢ (if w < 512 then id else tr) (sh (↑w % 16 + 1005) (↑w % 512 / 16 + 1004) f) (if w < 512 then ↑p % 16 - ↑w % 16 - 2 else ↑p / 16 - ↑w % 512 / 16 - 2) (if w < 512 then ↑p / 16 - ↑w % 512 / 16 - 2 else ↑p % 16 - ↑w % 16 - 2) ↔ gl f p -/ split_ifs <;> simp only [id, tr, sh, gl] <;> ring_nf
theorem An.av (A : An a b w h) {x y} (i : inb (a + 2) (b + 2) (x + 1) (y + 1)) (q) :
    vw w (gl (Av o) q) x y ↔ ∀ p < 16 * h, gl (Pl o) p → gl (τ o) p < gl (τ o) q → ¬ adj (lx w p) (ly w p) x y := by
  unfold vw lx ly gl
  --> ⊢ (if w < 512 then id else tr) (sh (↑w % 16 + 1005) (↑w % 512 / 16 + 1004) (Av o (↑q % 16 + 1003) (↑q / 16 + 1002))) x y ↔ ∀ p < 16 * h, Pl o (↑p % 16 + 1003) (↑p / 16 + 1002) → τ o (↑p % 16 + 1003) (↑p / 16 + 1002) < τ o (↑q % 16 + 1003) (↑q / 16 + 1002) → ¬adj (if w < 512 then ↑p % 16 - ↑w % 16 - 2 else ↑p / 16 - ↑w % 512 / 16 - 2) (if w < 512 then ↑p / 16 - ↑w % 512 / 16 - 2 else ↑p % 16 - ↑w % 16 - 2) x y
  split_ifs <;> refine (Av_iff ..).trans ⟨fun k p _ r l n => k _ (by omega) _ (by omega) l r, fun k i m j n l r => ?_⟩
  --> h✝ : w < 512
  --> k : ∀ p < 16 * h, Pl o (↑p % 16 + 1003) (↑p / 16 + 1002) → τ o (↑p % 16 + 1003) (↑p / 16 + 1002) < τ o (↑q % 16 + 1003) (↑q / 16 + 1002) → ¬adj (↑p % 16 - ↑w % 16 - 2) (↑p / 16 - ↑w % 512 / 16 - 2) x y
  --> i : ℤ;  m : nr i (x + (↑w % 16 + 1005));  j : ℤ;  n : nr j (y + (↑w % 512 / 16 + 1004))
  --> l : τ o i j < τ o (↑q % 16 + 1003) (↑q / 16 + 1002);  r : Pl o i j  ⊢ False
  all_goals
    obtain ⟨p, e, rfl, rfl⟩ : ∃ p < 16 * h, i = p % 16 + 1003 ∧ j = p / 16 + 1002 := ⟨(i - 1003 + 16 * (j - 1002)).toNat, by omega⟩
    exact k p e r l (by omega)
theorem tt_inj {p q} (l : p < 512 ∧ q < 512) (e : gl (τ o) p = gl (τ o) q) : p = q := by
  have e := o.symm.injective (Fin.ext e); have := MM_def
  --> e : (↑(↑p % 16 + 1003), ↑(↑p / 16 + 1002)) = (↑(↑q % 16 + 1003), ↑(↑q / 16 + 1002))
  --> this : MM = 13194139533312
  rw [Prod.ext_iff, cast_eq, cast_eq] at e <;> omega

theorem An.card (A : An a b w h) : #{p ∈ range 512 | core a b f (lx w p) (ly w p)} = MF nm a b (core a b f) := by
  simp only [MF, ms, nm, ← ind_ite, ← card_filter]
  --> ⊢ … = #({i ∈ MS a b | kind a b i.1 i.2 = 0 ∧ Si a b i.1 i.2 (core a b f)})
  have k (u v) : kind a b u v = 0 ∧ Si a b u v (core a b f) ↔ core a b f (u - 2) (v - 2) :=
    (and_congr_right fun e => by simp only [Si, (@mo_iff a b u v).2 (by omega) |>.nx (by omega)]).trans (and_iff_right_of_imp fun p => inner (by have := p.i; /-> u v : ℕ;  p : core a b f (↑u - 2) (↑v - 2);  this : inb a b (↑u - 2) (↑v - 2)  ⊢ 2 ≤ u ∧ u ≤ a + 1 ∧ 2 ≤ v ∧ v ≤ b + 1 -/ omega))
  have m (u v) : Mo a b u v ∧ kind a b u v = 0 ∧ Si a b u v (core a b f) ↔ _ := (and_iff_right_of_imp fun h => mo_iff.2 (by omega)).trans (k u v)
  --> m : ∀ (u v : ℕ), Mo a b u v ∧ kind a b u v = 0 ∧ Si a b u v (core a b f) ↔ core a b f (↑u - 2) (↑v - 2)
  refine card_bij (fun p _ => ((lx w p + 2).toNat, (ly w p + 2).toNat)) ?_ ?_ ?_ <;> simp only [mem_filter, mem_MS, m, mem_range, Prod.ext_iff]
  --> ⊢ ∀ (a_1 : ℕ), a_1 < 512 ∧ core a b f (lx w a_1) (ly w a_1) → core a b f (↑(lx w a_1 + 2).toNat - 2) (↑(ly w a_1 + 2).toNat - 2)
  · exact fun p ⟨_, h⟩ => by have := h.i; /-> A : An a b w h✝;  p : ℕ;  x✝ : p < 512 ∧ core a b f (lx w p) (ly w p);  left✝ : p < 512;  h : core a b f (lx w p) (ly w p);  this : inb a b (lx w p) (ly w p)  ⊢ core a b f (↑(lx w p + 2).toNat - 2) (↑(ly w p + 2).toNat - 2) -/ convert h <;> omega
  --> ⊢ ∀ (a₁ : ℕ), a₁ < 512 ∧ core a b f (lx w a₁) (ly w a₁) → ∀ (a₂ : ℕ), a₂ < 512 ∧ core a b f (lx w a₂) (ly w a₂) → (lx w a₁ + 2).toNat = (lx w a₂ + 2).toNat ∧ (ly w a₁ + 2).toNat = (ly w a₂ + 2).toNat → a₁ = a₂
  · exact fun p h q k e => by have := h.2.i; have := k.2.i; have := lxy w p; have := lxy w q; omega
  --> ⊢ ∀ (b_1 : ℕ × ℕ), core a b f (↑b_1.1 - 2) (↑b_1.2 - 2) → ∃ a_2, ∃ (_ : a_2 < 512 ∧ core a b f (lx w a_2) (ly w a_2)), (lx w a_2 + 2).toNat = b_1.1 ∧ (ly w a_2 + 2).toNat = b_1.2
  · intro m h; have := h.i
    --> A : An a b w h✝;  m : ℕ × ℕ;  h : core a b f (↑m.1 - 2) (↑m.2 - 2)
    --> this : inb a b (↑m.1 - 2) (↑m.2 - 2)
    --> ⊢ ∃ a_1, ∃ (_ : a_1 < 512 ∧ core a b f (lx w a_1) (ly w a_1)), (lx w a_1 + 2).toNat = m.1 ∧ (ly w a_1 + 2).toNat = m.2
    obtain ⟨p, l, e⟩ := A.ex (x := m.1 - 2) (y := m.2 - 2) (by omega)
    --> p : ℕ;  l : p < 16 * h✝;  e : lx w p = ↑m.1 - 2 ∧ ly w p = ↑m.2 - 2
    exact ⟨p, ⟨by omega, by simpa only [e]⟩, by omega⟩

theorem An.nn (A : An a b w h) : ∑ p ∈ range 512 with core a b f (lx w p) (ly w p), SK a b (core a b f) (lx w p) (ly w p) = (SS a b f).N := by
  rw [show (SS a b f).N = NN a b (core a b f) by simp only [SS, Step], NN, ← sum_product']
  --> ⊢ … = ∑ x ∈ range b ×ˢ range a, SK a b (core a b f) ↑x.2 ↑x.1
  refine sum_of_injOn (fun p => ((ly w p).toNat, (lx w p).toNat)) (fun p h q k e => ?_) (fun p h => ?_) (fun m _ h => if_neg fun c => h ?_) fun p h => ?_
  --> A : An a b w h✝;  p : ℕ;  h : p ∈ ↑({p ∈ range 512 | core a b f (lx w p) (ly w p)});  q : ℕ
  --> k : q ∈ ↑({p ∈ range 512 | core a b f (lx w p) (ly w p)})
  --> e : (fun p => ((ly w p).toNat, (lx w p).toNat)) p = (fun p => ((ly w p).toNat, (lx w p).toNat)) q
  --> ⊢ p = q
  all_goals try have := (mem_filter.1 h).2.i
  --> this : inb a b (lx w p) (ly w p)
  · have := (mem_filter.1 k).2.i; have := lxy w p; have := lxy w q; rw [Prod.mk.injEq] at e; omega
  --> this : inb a b (lx w p) (ly w p)
  --> ⊢ (fun p => ((ly w p).toNat, (lx w p).toNat)) p ∈ ↑(range b ×ˢ range a)
  · simp only [mem_coe, mem_product, mem_range]; /-> ⊢ (ly w p).toNat < b ∧ (lx w p).toNat < a -/ omega
  --> A : An a b w h✝;  m : ℕ × ℕ;  x✝ : m ∈ range b ×ˢ range a
  --> h : m ∉ (fun p => ((ly w p).toNat, (lx w p).toNat)) '' ↑({p ∈ range 512 | core a b f (lx w p) (ly w p)})
  --> c : core a b f ↑m.2 ↑m.1
  --> ⊢ m ∈ (fun p => ((ly w p).toNat, (lx w p).toNat)) '' ↑({p ∈ range 512 | core a b f (lx w p) (ly w p)})
  · have ⟨p, l, e⟩ := A.ex (x := m.2) (y := m.1) (by have := c.i; /-> this : inb a b ↑m.2 ↑m.1  ⊢ inb (a + 4) (b + 4) (↑m.2 + 2) (↑m.1 + 2) -/ omega)
    --> p : ℕ;  l : p < 16 * h✝;  e : lx w p = ↑m.2 ∧ ly w p = ↑m.1
    exact ⟨p, by simp [e, c]; /-> ⊢ p < 512 -/ omega⟩
  --> h : p ∈ {p ∈ range 512 | core a b f (lx w p) (ly w p)};  this : inb a b (lx w p) (ly w p)
  --> ⊢ SK a b (core a b f) (lx w p) (ly w p) = SK a b (core a b f) ↑((ly w p).toNat, (lx w p).toNat).2 ↑((ly w p).toNat, (lx w p).toNat).1
  · congr <;> dsimp only <;> omega

variable [H : Fact Facts]

theorem Res_off (h : ¬ (SS a b f).on) : Res a b f = 0 := by
  rw [Res, St.d.u, if_neg h, MF, ms, sum_eq_zero]; /-> ⊢ 64 * 0 - ↑(hr (SS a b f).h) * 0 = 0 -/ simp
  --> ⊢ ∀ x ∈ MS a b, ev a b x.1 x.2 f = 0
  refine fun m i => if_neg fun ⟨k, p, _⟩ => h ⟨?_, (num_pos (by gr [Po, Ow])).ne'⟩
  --> m : ℕ × ℕ;  i : m ∈ MS a b
  --> x✝ : kind a b m.1 m.2 = 3 ∧ Po a b m.1 m.2 (core a b f) ∧ Si a b m.1 m.2 f;  k : kind a b m.1 m.2 = 3
  --> p : Po a b m.1 m.2 (core a b f);  right✝ : Si a b m.1 m.2 f  ⊢ fam (a + 1) (b + 1) ≠ 1
  rw [mem_MS] at i
  --> i : Mo a b m.1 m.2
  have := @fam_mono (a + rng a m.1) (b + rng b m.2) _ (a + 1) (b + 1) (by have := i.x; have := i.y; omega); have := i.k; /-> this✝ : fam (a + 1) (b + 1) ≤ fam (a + rng a m.1) (b + rng b m.2);  this : (rng a m.1 + rng b m.2 = 0 ∧ kind a b m.1 m.2 = 0 ∧ cut a m.1 + cut b m.2 = 0 ∨ kind a b m.1 m.2 = 1 ∧ 0 < cut a m.1 + cut b m.2) ∨ 0 < rng a m.1 + rng b m.2 ∧ cut a m.1 + cut b m.2 = 0 ∧ 2 ≤ kind a b m.1 m.2 ∧ kind a b m.1 m.2 + fam (a + rng a m.1) (b + rng b m.2) = 3 -/ omega

theorem Res_ge (l : a < 15 ∧ b < 15) (f) : -(128 * (SS a b f).c : ℕ) * (SS a b f).n ≤ Res a b f := by
  by_cases o : (SS a b f).on
  swap; rw [Res_off o, neg_mul, neg_nonpos]; /-> o : ¬(SS a b f).on  ⊢ 0 ≤ ↑(128 * (SS a b f).c) * ↑(SS a b f).n -/ positivity
  --> o : (SS a b f).on
  obtain ⟨k, e, h1, h2⟩ := St.le _ o (by have := o.2; have := HH_eq l (core a b f); dsimp only [SS, Step]; /-> this✝ : MF nm a b (core a b f) ≠ 0;  this : HH a b (core a b f) % 256 = QQ a b (core a b f) ∧ hn (HH a b (core a b f)) = MF nm a b (core a b f) ∧ hr (HH a b (core a b f)) = MF (rk 0) a b (core a b f) + MF (rk 2) a b (core a b f) ∧ MF (rk 0) a b (core a b f) = 64 * MF nm a b (core a b f)  ⊢ 0 < hr (HH a b (core a b f)) -/ omega)
  --> k : ℤ;  e : (SS a b f).d = k * 65536
  --> h1 : k ≤ ↑(((SS a b f).x / 64 % 2147483648 - (SS a b f).h / 1099511627776 * 1048576) / hr (SS a b f).h)
  --> h2 : 512 * (k * ↑(hr (SS a b f).h) + ↑(worst (SS a b f).h (SS a b f).x)) ≤ ↑((SS a b f).n * (SS a b f).c)
  suffices -(worst (SS a b f).h (SS a b f).x * 1024) ≤ MF ev a b f by rw [Res, e]; push_cast at h2 ⊢; /-> this : -(↑(worst (SS a b f).h (SS a b f).x) * 1024) ≤ MF ev a b f;  h2 : 512 * (k * ↑(hr (SS a b f).h) + ↑(worst (SS a b f).h (SS a b f).x)) ≤ ↑(SS a b f).n * ↑(SS a b f).c  ⊢ -(128 * ↑(SS a b f).c) * ↑(SS a b f).n ≤ 64 * MF ev a b f - ↑(hr (SS a b f).h) * (k * 65536) -/ linarith
  rw [worst.u]; clear h2
  --> ⊢ -(↑(64 * ((SS a b f).x / 137438953472 + (SS a b f).x % 64 * (((SS a b f).x / 64 % 2147483648 - (SS a b f).h / 1099511627776 * 1048576) / hr (SS a b f).h + 1))) * 1024) ≤ MF ev a b f
  generalize (_ / hr _ : ℕ) = D at *
  --> D : ℕ;  h1 : k ≤ ↑D
  --> ⊢ -(↑(64 * ((SS a b f).x / 137438953472 + (SS a b f).x % 64 * (D + 1))) * 1024) ≤ MF ev a b f
  have c := frontier_lt (f := core a b f) l
  --> c : #({m ∈ MS a b | kind a b m.1 m.2 = 3 ∧ Po a b m.1 m.2 (core a b f)}) < 64
  have v := VV_eq a b f
  --> v : VV a b f = (SS a b f).v + (SS a b f).d
  rw [St.x.u]; generalize z : (SS a b f).v / P16 = w
  --> w : ℤ;  z : (SS a b f).v / 65536 = w
  --> ⊢ -(↑(64 * ((SS a b f).X w / 137438953472 + (SS a b f).X w % 64 * (D + 1))) * 1024) ≤ MF ev a b f
  simp only [SS, Step, MF, ms, xm, ev, ← and_assoc, ite_and (_ ∧ _), ← sum_filter (s := MS a b)]
  have m (m) (h : m ∈ {m ∈ MS a b | kind a b m.1 m.2 = 3 ∧ Po a b m.1 m.2 (core a b f)}) :
      -(((w - vl VV 0 a b m.1 m.2 (core a b f) / P16).toNat + (D + 1)) * P16 : ℕ) ≤ if Si a b m.1 m.2 f then dl VV a b m.1 m.2 f else 0 := by
    rw [mem_filter, mem_MS] at h
    --> h : Mo a b m.1 m.2 ∧ kind a b m.1 m.2 = 3 ∧ Po a b m.1 m.2 (core a b f)
    rw [← (h.1.core f).1, dl, h.1.vl (by omega), VV_core core_core]; /-> ⊢ … ≤ if Si a b m.1 m.2 f then vl VV 0 a b m.1 m.2 (core a b f) - VV a b f else 0 -/ split_ifs <;> omega
  refine le_trans ?_ (sum_le_sum m); clear m
  generalize D + 1 = D
  --> h1 : k ≤ ↑D✝  ⊢ (long)
  simp only [sum_neg_distrib, ← Nat.cast_sum, sum_add_distrib, mul_right_comm _ 64, ← sum_mul, sum_const, smul_eq_mul]
  generalize Finset.card _ = n at *
  --> n : ℕ;  c : n < 64  ⊢ (long)
  rw [show (_ + _) % 64 = n by omega]; omega

theorem est_ge (l : a < 15 ∧ b < 15) (u) {x y} (p : core a b f x y) :
    -(128 * ∑ k ∈ Ioc (LV a b (del (core a b f) x y)) (LV a b f), cap (ky a b + k) : ℕ) ≤ est a b u f x y := by
  unfold est; split_ifs; swap; /-> h✝ : ¬u % 512 ≤ qq (SS a b f).e % 512  ⊢ -↑(128 * ∑ k ∈ Ioc (LV a b (del (core a b f) x y)) (LV a b f), cap (ky a b + k)) ≤ 0 -/ omega
  --> h✝ : u % 512 ≤ qq (SS a b f).e % 512
  --> ⊢ … ≤ (SS a b f).sp (Res a b f / ↑(SS a b f).n) (SK a b (core a b f) x y)
  have := QQ_lt (g := core a b (del (core a b f) x y)) p.i p fun _ _ => core.m
  --> this : QQ a b (core a b (del (core a b f) x y)) + 4 ≤ QQ a b (core a b f)
  refine le_trans ?_ (St.ge _ ?_ _)
  --> ⊢ … ≤ -↑(128 * (cap (SS a b f).l + SK a b (core a b f) x y))
  · rw [Ioc_eq_cons_Ioo (by unfold LV; omega), sum_cons, SK, if_pos p]; /-> ⊢ -↑(128 * (cap (ky a b + LV a b f) + ∑ x ∈ Ioo (LV a b (del (core a b f) x y)) (LV a b f), cap (ky a b + x))) ≤ -↑(128 * (cap (SS a b f).l + ∑ k ∈ Ioo (LV a b (del (core a b f) x y)) (LV a b (core a b f)), cap (ky a b + k))) -/ simp only [SS, Step, LV, core_core, le_rfl]
  --> ⊢ -↑(128 * (SS a b f).c) ≤ Res a b f / ↑(SS a b f).n
  obtain z | z := (SS a b f).n.eq_zero_or_pos
  --> z : (SS a b f).n = 0
  exacts [by simp [z], Int.le_ediv_of_mul_le (by omega) (Res_ge l f)]

theorem An.sum (A : An a b w h) (l : a < 15 ∧ b < 15) (c f) : ∑ u ∈ range 512, ∑ p ∈ range 512, XP a b w (u + c) p f ≤ Res a b f := by
  have e (c Q) (w : ℤ) : ∑ u ∈ range 512, (if (u + c) % 512 ≤ Q % 512 then w else 0) = (Q % 512 + 1) • w := by
    rw [← sum_filter, sum_const, card_nbij' (t := range (Q % 512 + 1)) (fun u => (u + c) % 512) fun u => (u + 511 * c) % 512, card_range]
    --> ⊢ Set.MapsTo (fun u => (u + c) % 512) ↑({a ∈ range 512 | (a + c) % 512 ≤ Q % 512}) ↑(range (Q % 512 + 1))
    all_goals intro u; simp <;> omega
  rw [sum_comm]; simp only [XP, sum_ite_irrel, sum_const_zero, est, add_assoc, e]
  --> ⊢ (∑ x ∈ range 512, if core a b f (lx w x) (ly w x) then (qq (SS a b f).e % 512 + 1) • (SS a b f).sp (Res a b f / ↑(SS a b f).n) (SK a b (core a b f) (lx w x) (ly w x)) else 0) ≤ Res a b f
  rw [← sum_filter, ← smul_sum]; simp only [St.sp, sum_sub_distrib, ← Nat.cast_sum, ← mul_sum, A.nn, sum_const]
  --> ⊢ (qq (SS a b f).e % 512 + 1) • (#({a_1 ∈ range 512 | core a b f (lx w a_1) (ly w a_1)}) • (Res a b f / ↑(SS a b f).n + ↑((SS a b f).p (Res a b f / ↑(SS a b f).n) * (SS a b f).N / hn (SS a b f).h)) - ↑((SS a b f).p (Res a b f / ↑(SS a b f).n) * (SS a b f).N)) ≤ Res a b f
  rw [A.card, show MF nm a b (core a b f) = hn (SS a b f).h from (HH_eq l _).2.1.symm, smul_add]
  --> ⊢ (qq (SS a b f).e % 512 + 1) • (hn (SS a b f).h • (Res a b f / ↑(SS a b f).n) + hn (SS a b f).h • … - …) ≤ Res a b f
  grw [show ∀ n k : ℕ, n • ((k / n : ℕ) : ℤ) ≤ k from fun n k => by rw [nsmul_eq_mul]; /-> n k : ℕ  ⊢ ↑n * ↑(k / n) ≤ ↑k -/ exact_mod_cast Nat.mul_div_le k n]
  --> ⊢ (qq (SS a b f).e % 512 + 1) • (… + … - ↑((SS a b f).p (Res a b f / ↑(SS a b f).n) * (SS a b f).N)) ≤ Res a b f
  rw [add_sub_cancel_right, smul_smul, nsmul_eq_mul, mul_comm _ (hn _)]
  --> ⊢ ↑(hn (SS a b f).h * (qq (SS a b f).e % 512 + 1)) * (Res a b f / ↑(SS a b f).n) ≤ Res a b f
  by_cases z : (SS a b f).on
  --> z : (SS a b f).on
  · exact Int.mul_ediv_self_le (by have : hn (SS a b f).h ≠ 0 := (HH_eq l _).2.1.trans_ne z.2; /-> ⊢ ↑(hn (SS a b f).h * (qq (SS a b f).e % 512 + 1)) ≠ 0 -/ positivity)
  --> z : ¬(SS a b f).on
  · simp [Res_off z]

include o in
theorem An.mean (A : An a b w h) (l : a < 15 ∧ b < 15) (c) : ∑ o : Fin N ≃ Tor, ∑ u ∈ range 512, (XX o a b w (u + c) : ℝ) ≤ N.factorial * GG (Res a b) := by
  have e (u : Cf → ℤ) : GG (fun f => u (vw w f)) = GG u := by unfold vw; split_ifs; /-> h✝ : w < 512  ⊢ (GG fun f => u (id (sh (↑w % 16 + 1005) (↑w % 512 / 16 + 1004) f))) = GG u -/ exacts [GG_sh .., (GG_sh _ _ fun f => u (tr f)).trans (GG_tr u)]
  grw [← GG_mono fun f _ => A.sum l c f, ← e]
  --> ⊢ … ≤ ↑N.factorial * GG fun f => ∑ u ∈ range 512, ∑ p ∈ range 512, XP a b w (u + c) p (vw w f)
  simp only [XX, GG, Int.cast_sum, G_sum, mul_sum, sum_comm (s := univ)]
  --> ⊢ ∑ x ∈ range 512, ∑ y ∈ range 512, ∑ x_1, ↑(XP a b w (x + c) y (vw w (gl (Av x_1) y))) ≤ ∑ x ∈ range 512, ∑ i ∈ range 512, ↑N.factorial * G RT (fun S => ↑(XP a b w (x + c) i (vw w (FS S)))) univ
  gcongr with u _ p
  --> u : ℕ;  a✝¹ : u ∈ range 512;  p : ℕ;  a✝ : p ∈ range 512
  --> ⊢ ∑ x, ↑(XP a b w (u + c) p (vw w (gl (Av x) p))) ≤ ↑N.factorial * G RT (fun S => ↑(XP a b w (u + c) p (vw w (FS S)))) univ
  have k (S) (h : gl (fun x y => ((x, y) : Tor)) p ∉ S) : XP a b w (u + c) p (vw w (FS S)) = 0 := if_neg fun q => h ((@vw_gl (FS S) w p).1 q.m)
  convert (total_equiv RT (fun S z => if z = gl (fun x y => ((x, y) : Tor)) p then XP a b w (u + c) p (vw w (FS S)) else 0) N o).le
  --> a✝ : x✝ ∈ univ
  --> ⊢ ↑(XP a b w (u + c) p (vw w (gl (Av x✝) p))) = total RT (fun S z => if z = gl (fun x y => (↑x, ↑y)) p then ↑(XP a b w (u + c) p (vw w (FS S))) else 0) univ ⇑x✝
  · rw [total_snap, Fintype.sum_eq_single _ fun p hp => by rw [if_neg hp, ite_self], if_pos rfl]
    --> ⊢ … = if gl (fun x y => (↑x, ↑y)) p ∈ snap RT x✝ (gl (fun x y => (↑x, ↑y)) p) then ↑(XP a b w (u + c) p (vw w (FS (snap RT x✝ (gl (fun x y => (↑x, ↑y)) p))))) else 0
    split_ifs with h; /-> A : An a b w h✝;  h : gl (fun x y => (↑x, ↑y)) p ∈ snap RT x✝ (gl (fun x y => (↑x, ↑y)) p)  ⊢ ↑(XP a b w (u + c) p (vw w (gl (Av x✝) p))) = ↑(XP a b w (u + c) p (vw w (FS (snap RT x✝ (gl (fun x y => (↑x, ↑y)) p))))) -/ exacts [rfl, Int.cast_eq_zero.2 (k _ h)]
  --> x✝ : Finset Tor
  --> ⊢ ↑(XP a b w (u + c) p (vw w (FS x✝))) = ∑ x ∈ x✝, if x = gl (fun x y => (↑x, ↑y)) p then ↑(XP a b w (u + c) p (vw w (FS x✝))) else 0
  · simp +contextual [k]

theorem An.ge (A : An a b w h) (l : a < 15 ∧ b < 15) (u) : -(128 * ∑ k ∈ range 64, cap (ky a b + k) : ℕ) ≤ XX o a b w u := by
  let C p := core a b (vw w (gl (Av o) p))
  simp only [XX, XP, ← sum_filter]
  --> ⊢ … ≤ ∑ a_1 ∈ range 512 with core a b (vw w (gl (Av o) a_1)) (lx w a_1) (ly w a_1), est a b (u + 83 * a_1) (vw w (gl (Av o) a_1)) (lx w a_1) (ly w a_1)
  refine le_trans ?_ (sum_le_sum fun p h => est_ge l _ (mem_filter.1 h).2)
  --> ⊢ … ≤ ∑ i ∈ range 512 with core a b (vw w (gl (Av o) i)) (lx w i) (ly w i), -↑(128 * ∑ k ∈ Ioc (LV a b (del (core a b (vw w (gl (Av o) i))) (lx w i) (ly w i))) (LV a b (vw w (gl (Av o) i))), cap (ky a b + k))
  have k (p q) (r : C p (lx w p) (ly w p)) (t : gl (τ o) p < gl (τ o) q) : LV a b (vw w (gl (Av o) q)) ≤ LV a b (del (C p) (lx w p) (ly w p)) := by
    have e {x y} (s : C q x y) := A.av o (x := x) (y := y) (by have := s.i; /-> x y : ℤ;  s : C q x y;  this : inb a b x y  ⊢ inb (a + 2) (b + 2) (x + 1) (y + 1) -/ omega)
    --> e : ∀ {x y : ℤ}, C q x y → ∀ (q : ℕ), vw w (gl (Av o) q) x y ↔ ∀ p < 16 * h, gl (Pl o) p → gl (τ o) p < gl (τ o) q → ¬adj (lx w p) (ly w p) x y
    refine Nat.div_le_div_right (sum_le_sum fun j _ => sum_le_sum fun i _ => (show ∀ p q, (p → q) → ind p ≤ ind q by gr [ind]) _ _ fun ⟨x, y, s, n⟩ => ⟨x, y, ?_, n⟩)
    --> j : ℕ;  x✝² : j ∈ range (b + 1);  i : ℕ;  x✝¹ : i ∈ range (a + 1)
    --> x✝ : Pq (core a b (vw w (gl (Av o) q))) i j;  x y : ℤ;  s : core a b (vw w (gl (Av o) q)) x y
    --> n : x ≤ ↑i ∧ ↑i ≤ x + 1 ∧ y ≤ ↑j ∧ ↑j ≤ y + 1  ⊢ core a b (del (C p) (lx w p) (ly w p)) x y
    exact s.le fun x y s => ⟨s.le fun _ _ s => (e s p).2 fun _ a b c => (e s q).1 s.m _ a b (c.trans t),
      (e s q).1 s.m p (by have := r.i; have := lxy w p; omega) ((@vw_gl (gl (Av o) p) w p).1 r.m) t⟩
  rw [sum_neg_distrib, neg_le_neg_iff, ← Nat.cast_sum, Nat.cast_le, ← mul_sum, ← sum_biUnion fun p hp q hq n => disjoint_left.2 fun j x y => n ?_]
  --> ⊢ 128 * ∑ x ∈ {a_1 ∈ range 512 | core a b (vw w (gl (Av o) a_1)) (lx w a_1) (ly w a_1)}.biUnion fun i => …, cap (ky a b + x) ≤ 128 * ∑ k ∈ range 64, cap (ky a b + k)
  · gcongr; /-> ⊢ (… …) ⊆ range 64 -/ exact biUnion_subset.2 fun p _ j h => mem_range.2 ((mem_Ioc.1 h).2.trans_lt (Nat.div_lt_of_lt_mul (show QQ a b (C p) < _ by have := HH_eq l (C p); /-> this : HH a b (C p) % 256 = QQ a b (C p) ∧ hn (HH a b (C p)) = MF nm a b (C p) ∧ hr (HH a b (C p)) = MF (rk 0) a b (C p) + MF (rk 2) a b (C p) ∧ MF (rk 0) a b (C p) = 64 * MF nm a b (C p) -/ omega)))
  --> p : ℕ;  hp : p ∈ ↑({a_1 ∈ range 512 | core a b (vw w (gl (Av o) a_1)) (lx w a_1) (ly w a_1)});  q : ℕ
  --> hq : q ∈ ↑({a_1 ∈ range 512 | core a b (vw w (gl (Av o) a_1)) (lx w a_1) (ly w a_1)});  n : p ≠ q
  --> j : ℕ
  --> x : j ∈ Ioc (LV a b (del (core a b (vw w (gl (Av o) p))) (lx w p) (ly w p))) (LV a b (vw w (gl (Av o) p)))
  --> y : j ∈ Ioc (LV a b (del (core a b (vw w (gl (Av o) q))) (lx w q) (ly w q))) (LV a b (vw w (gl (Av o) q)))
  --> ⊢ p = q
  simp only [mem_coe, mem_filter, mem_range, mem_Ioc, C] at hp hq x y k
  --> k : ∀ (p q : ℕ), core a b (vw w (gl (Av o) p)) (lx w p) (ly w p) → gl (τ o) p < gl (τ o) q → LV a b (vw w (gl (Av o) q)) ≤ LV a b (del (core a b (vw w (gl (Av o) p))) (lx w p) (ly w p))
  --> hp : p < 512 ∧ core a b (vw w (gl (Av o) p)) (lx w p) (ly w p)
  --> hq : q < 512 ∧ core a b (vw w (gl (Av o) q)) (lx w q) (ly w q)
  --> x : LV a b (del (core a b (vw w (gl (Av o) p))) (lx w p) (ly w p)) < j ∧ j ≤ LV a b (vw w (gl (Av o) p))
  --> y : LV a b (del (core a b (vw w (gl (Av o) q))) (lx w q) (ly w q)) < j ∧ j ≤ LV a b (vw w (gl (Av o) q))
  have := k p q hp.2; have := k q p hq.2
  --> this✝ : gl (τ o) p < gl (τ o) q → LV a b (vw w (gl (Av o) q)) ≤ LV a b (del (core a b (vw w (gl (Av o) p))) (lx w p) (ly w p))
  --> this : gl (τ o) q < gl (τ o) p → LV a b (vw w (gl (Av o) p)) ≤ LV a b (del (core a b (vw w (gl (Av o) q))) (lx w q) (ly w q))
  exact tt_inj o ⟨hp.1, hq.1⟩ (by omega)

end
end RSA
end

section -- S.Item




/-! What the items of the lists look up. -/
namespace RSA
open Finset Classical Numerics Chance
noncomputable section
set_option maxHeartbeats 400000

variable {a b t z w i j k l m n g p u v r : ℕ} {f c : Cf} {L : ℕ → ℕ}

theorem Mo.po (m : Mo a b u v) (k : kind a b u v = 3) (l : Le c (inb a b)) (F : ℕ → Prop) (e : ∀ i < 5, F i ↔ ∃ x y, c x y ∧ Zo a u i x ∧ Zo b v i y) :
    Po a b u v c ↔ F 2 ∨ F 1 ∧ ¬ F 4 ∨ F 3 ∧ ¬ F 0 := by
  obtain ⟨Z, z⟩ : ∃ Z : ℕ → Cf, ∀ i x y, Zo a u i x ∧ Zo b v i y ↔ Z i x y := ⟨_, fun _ _ _ => .rfl⟩
  have o : Ax a u ∧ Ax b v ∧ 0 < rng a u + rng b v ∧ cut a u + cut b v = 0 := ⟨m.x, m.y, by have := m.k; /-> this : (rng a u + rng b v = 0 ∧ kind a b u v = 0 ∧ cut a u + cut b v = 0 ∨ kind a b u v = 1 ∧ 0 < cut a u + cut b v) ∨ 0 < rng a u + rng b v ∧ cut a u + cut b v = 0 ∧ 2 ≤ kind a b u v ∧ kind a b u v + fam (a + rng a u) (b + rng b v) = 3  ⊢ 0 < rng a u + rng b v ∧ cut a u + cut b v = 0 -/ omega⟩
  have h0 (x y) : Z 2 x y ↔ x = ox a u - 2 ∧ y = ox b v - 2 := by rw [← z]; clear * -; /-> ⊢ Zo a u 2 x ∧ Zo b v 2 y ↔ x = ↑(ox a u) - 2 ∧ y = ↑(ox b v) - 2 -/ gr []
  have h1 {x y} (p : c x y) : adj (sx a u - 2) (sx b v - 2) x y ↔ Z 2 x y ∨ Z 1 x y ∨ Z 3 x y := by simp only [← z]; have := l _ _ p; clear * - o this; /-> this : inb a b x y  ⊢ … ↔ Zo a u 2 x ∧ Zo b v 2 y ∨ Zo a u 1 x ∧ Zo b v 1 y ∨ Zo a u 3 x ∧ Zo b v 3 y -/ gr []
  have h2 {x y n} (p : c x y) (q : Z n x y) (h : ¬ Z 2 x y) (e : n = 1 ∨ n = 3) :
      (∀ i j, c i j → ¬ adj (3 * ox a u - sx a u - 4 - x) (3 * ox b v - sx b v - 4 - y) i j) ↔ ∀ i j, c i j → ¬ Z (6 - 2 * n) i j :=
    forall₃_congr fun i j p => by simp only [← z] at q h ⊢; have := l _ _ p; clear * - o this q h e; /-> x y : ℤ;  n : ℕ;  e : n = 1 ∨ n = 3;  i j : ℤ;  q : Zo a u n x ∧ Zo b v n y;  h : ¬(Zo a u 2 x ∧ Zo b v 2 y);  this : inb a b i j  ⊢ ¬adj (3 * ↑(ox a u) - ↑(sx a u) - 4 - x) (3 * ↑(ox b v) - ↑(sx b v) - 4 - y) i j ↔ ¬(Zo a u (6 - 2 * n) i ∧ Zo b v (6 - 2 * n) j) -/ gr []
  rw [Po, show F 2 ↔ Ow a b u v c by simp [e, z, h0, Ow], or_iff_not_imp_left, or_iff_not_imp_left (a := Ow ..)]
  --> ⊢ (¬Ow a b u v c → ∃ x y, c x y ∧ adj (↑(sx a u) - 2) (↑(sx b v) - 2) x y ∧ ∀ (i j : ℤ), c i j → ¬adj (3 * ↑(ox a u) - ↑(sx a u) - 4 - x) (3 * ↑(ox b v) - ↑(sx b v) - 4 - y) i j) ↔ ¬Ow a b u v c → F 1 ∧ ¬F 4 ∨ F 3 ∧ ¬F 0
  refine forall_congr' fun w => ?_
  --> w : ¬Ow a b u v c  ⊢ (∃ x y, …) ↔ F 1 ∧ ¬F 4 ∨ F 3 ∧ ¬F 0
  replace w {x y} (p : c x y) : ¬ Z 2 x y := by rw [h0]; rintro ⟨rfl, rfl⟩; /-> p : c (↑(ox a u) - 2) (↑(ox b v) - 2)  ⊢ False -/ exact w p
  simp (disch := omega) only [e, z, not_exists, not_and (a := c ..)]
  --> ⊢ … ↔ ((∃ x y, c x y ∧ Z 1 x y) ∧ ∀ (x x_1 : ℤ), c x x_1 → ¬Z 4 x x_1) ∨ (∃ x y, c x y ∧ Z 3 x y) ∧ ∀ (x x_1 : ℤ), c x x_1 → ¬Z 0 x x_1
  refine ⟨fun ⟨x, y, p, n, r⟩ => (((h1 p).1 n).resolve_left (w p)).imp ?_ ?_, (·.elim ?_ ?_)⟩
  --> x✝ : ∃ x y, c x y ∧ adj (↑(sx a u) - 2) (↑(sx b v) - 2) x y ∧ ∀ (i j : ℤ), c i j → ¬adj (3 * ↑(ox a u) - ↑(sx a u) - 4 - x) (3 * ↑(ox b v) - ↑(sx b v) - 4 - y) i j
  --> x y : ℤ;  p : c x y;  n : adj (↑(sx a u) - 2) (↑(sx b v) - 2) x y
  --> r : ∀ (i j : ℤ), c i j → ¬adj (3 * ↑(ox a u) - ↑(sx a u) - 4 - x) (3 * ↑(ox b v) - ↑(sx b v) - 4 - y) i j
  --> ⊢ Z 1 x y → (∃ x y, c x y ∧ Z 1 x y) ∧ ∀ (x x_1 : ℤ), c x x_1 → ¬Z 4 x x_1
  iterate 2 exact fun q => ⟨⟨x, y, p, q⟩, (h2 p q (w p) (by simp)).1 r⟩
  --> x✝ : ((∃ x y, c x y ∧ Z 1 x y) ∧ ∀ (x x_1 : ℤ), c x x_1 → ¬Z 4 x x_1) ∨ (∃ x y, c x y ∧ Z 3 x y) ∧ ∀ (x x_1 : ℤ), c x x_1 → ¬Z 0 x x_1
  --> ⊢ … → ∃ x y, c x y ∧ adj (↑(sx a u) - 2) (↑(sx b v) - 2) x y ∧ ∀ (i j : ℤ), c i j → ¬adj (3 * ↑(ox a u) - ↑(sx a u) - 4 - x) (3 * ↑(ox b v) - ↑(sx b v) - 4 - y) i j
  all_goals exact fun ⟨⟨x, y, p, q⟩, r⟩ => ⟨x, y, p, (h1 p).2 (by simp [q]), (h2 p q (w p) (by simp)).2 r⟩

theorem pst_eq (w) (l : z < 32) : let F i := w.testBit i ∨ z.testBit i
    pst (w * 256 + z) = ind (w.testBit 2 ∨ w.testBit 1 ∧ ¬ F 4 ∨ w.testBit 3 ∧ ¬ F 0) + 2 * ind (F 2 ∨ F 1 ∧ ¬ F 4 ∨ F 3 ∧ ¬ F 0) +
    4 * ind (F 2 ∨ F 1 ∧ ¬ w.testBit 4 ∨ F 3 ∧ ¬ w.testBit 0) := by
  simp [pst.u, ps.u, or8.u, byte ω(z < 256), bit_eq, enc_bit, ind_ite, -Nat.testBit_zero, -Nat.mul_add_mod_self_right, or_iff_not_imp_left]

theorem fld (z) (h : (z * n + i) * m ≤ w ∧ w < (z * n + i + 1) * m ∧ i < n) : w / m % n = i := by rw [Nat.div_eq_of_lt_le h.1 h.2.1, Nat.mul_add_mod_of_lt h.2.2]
abbrev fc (c b u v : ℕ) := c / 256 * 256 + (u + 12 * (b + 3 - v))

theorem At.izl (h : At a b k r p u v) : izl r = slt (fc (code r) b u v) + 256 * md (code r) ∧ (md (code r) = 0 ∧ hb b v = b - cut b v ∧ hb b (b + 3 - v) = b - cut b v ∨
    cut b v = 1 ∧ (b - cut b v) % 2 = 1 ∧ (md (code r) = 1 ∧ hb b v = b - cut b v - 2 ∧ hb b (b + 3 - v) = b - cut b v ∨
    md (code r) = 2 ∧ hb b v = b - cut b v ∧ hb b (b + 3 - v) = b - cut b v - 2)) :=
  ⟨by simp only [izl.u, h.d], by simp only [md.u, h.d]; have := h.w.m.l; gr [= cut.u]⟩
theorem addr_eq (h : w / P42 = t / P42 ∧ w % P32 / P22 = rank t) : addr w z = addr t z := by simp only [addr.u, cell.u, rank.u w, h]
theorem rt_lt (a b u v f) : rt a b u v f < 128 := by unfold rt; /-> ⊢ (if Ow a b u v f then if kind a b u v = 0 then 64 else rd (feat a b u v f) % 128 else 0) < 128 -/ split_ifs <;> omega

/-- The core `c` has the halves `2 * n` and `i`. -/
structure Cx (g : ℕ) (L : ℕ → ℕ) (a b : ℕ) (c : Cf) (n i t z : ℕ) : Prop extends Hs g a b where
  G : Good g L
  T : Vb a b c t
  Z : Vb a b (flp b c) z
  co : core a b c = c
  id : idn t = 2 * n ∧ idn z = i

variable [H : Fact Facts]

theorem Rp.vb (h : Rp a b b f t) (v : 2 ≤ idn t) : Vb a b f t := h.elim (fun h => by have := (low h.1).1; omega) fun h => ⟨h.1, h.2⟩
theorem Rp.ext (h : Rp a b (b - 2) f t) (g : Vb a b (flp b f) z) (o : b % 2 = 1) : Rp a b b f (Numerics.xt (idn t * 256 + crow (z % P17) % 256)) := by
  rw [ω(b - 2 = 2 * (b / 2) - 1)] at h
  --> h : Rp a b (2 * (b / 2) - 1) f t
  convert h.xt ⟨by omega, g.l.2⟩ fun x => ?_; /-> ⊢ b = 2 * (b / 2) + 1 -/ omega
  --> x : ℤ
  --> ⊢ (core a b f x ↑(b / 2) → rb (crow (z % 131072)) x) ∧ (rb (crow (z % 131072)) x → f x ↑(b / 2))
  rw [g.crow (by omega), ω((b / 2 : ℕ) = (b - 1 - ((b - 1) / 2 : ℕ) : ℤ))]
  --> ⊢ (core a b f x (↑b - 1 - ↑((b - 1) / 2)) → cm z x ↑((b - 1) / 2)) ∧ (cm z x ↑((b - 1) / 2) → f x (↑b - 1 - ↑((b - 1) / 2)))
  exact ⟨fun p => g.s.1 (by rwa [core_flp]) (by omega), g.s.2 _ _⟩

variable (C : Cx g L a b c n i t z)
include C

theorem Cx.inb {x y} (p : c x y) : inb a b x y := (C.co.symm ▸ p : core a b c x y).i
theorem Cx.mv : idn t / 2 = n ∧ (∀ y, mv (n * 208 + slt y) = MV t y) ∧ ∀ y, mv (i * 104 % P32 + slt y) = MV z y := by
  have := C.id; have := C.Z.half.2.1; have := H.out.1.1
  --> this✝¹ : idn t = 2 * n ∧ idn z = i;  this✝ : idn z < 2 * par 0;  this : par 0 ≤ 2097152
  simp only [MV, ω(idn t / 2 = n ∧ n * 208 = idn t * 104 ∧ i * 104 % P32 = idn z * 104), implies_true, and_self]

theorem Cx.amp (d : Cd r a b p u v) (m : Mo a b u v) (l : 2 * px b v p ≤ b + 3 ∧ (p < 2 → rng a u + rng b v = 0)) : amp n r = am p a b u v c := by
  have k (x y) {i : ℕ} (h : RSA.inb a b x y ∧ 2 * y < b ∧ i = x + 8 * y) : bit (mask (2 * n)) i = ind (c x y) := by
    rw [cf_bit x y (by have := C.l; omega), ← C.id.1]; /-> ⊢ ind (cf (mask (idn t)) x y) = ind (c x y) -/ exact congrArg ind (propext ⟨C.T.s.2 _ _, fun p => C.T.s.1 (C.co.symm ▸ p) h.2.1⟩)
  have := m.x; have := m.y
  --> this✝ : Ax a u;  this : Ax b v
  simp only [amp.u, rate.u, ipos.u, d.d, am, px.u] at l ⊢
  --> l : (2 * if p < 2 then sx b v else ox b v) ≤ b + 3 ∧ (p < 2 → rng a u + rng b v = 0)
  --> ⊢ (if bit (mask (2 * n)) (((if p < 2 then sx a u else ox a u) + 8 * if p < 2 then sx b v else ox b v) - 18) = 0 then 0 else if p < 2 ∨ kind a b u v = 0 then 64 else rd (∑ x ∈ range 9, bit (mask (2 * n)) (((if p < 2 then sx a u else ox a u) + 8 * if p < 2 then sx b v else ox b v) + x % 3 + 8 * (x / 3) - 27) * iw (r * 9 + x)) % 128) = if p < 2 then 64 * ind (Si a b u v c) else rt a b u v c
  by_cases o : p < 2 <;> simp only [o, if_true, if_false, true_or, false_or] at l ⊢
  --> o : p < 2;  l : 2 * sx b v ≤ b + 3 ∧ (True → rng a u + rng b v = 0)
  --> ⊢ (if bit (mask (2 * n)) (sx a u + 8 * sx b v - 18) = 0 then 0 else 64) = 64 * ind (Si a b u v c)
  · rw [k (sx a u - 2) (sx b v - 2) (by have := m.k; have := l.2 ⟨⟩; omega)]; rw [Si, ind]; /-> ⊢ (if (if c (↑(sx a u) - 2) (↑(sx b v) - 2) then 1 else 0) = 0 then 0 else 64) = 64 * if c (↑(sx a u) - 2) (↑(sx b v) - 2) then 1 else 0 -/ split <;> simp_all
  --> o : ¬p < 2;  l : 2 * ox b v ≤ b + 3 ∧ (False → rng a u + rng b v = 0)
  --> ⊢ (if bit (mask (2 * n)) (ox a u + 8 * ox b v - 18) = 0 then 0 else if kind a b u v = 0 then 64 else rd (∑ x ∈ range 9, bit (mask (2 * n)) (ox a u + 8 * ox b v + x % 3 + 8 * (x / 3) - 27) * iw (r * 9 + x)) % 128) = rt a b u v c
  replace l := l.1
  --> l : 2 * ox b v ≤ b + 3
  rw [k (ox a u - 2) (ox b v - 2) (by omega), show ∀ F : ℕ → ℕ, ∑ k ∈ range 9, F k = ∑ j ∈ range 3, ∑ i ∈ range 3, F (j * 3 + i) by simp [sum_range_succ, add_assoc]]
  --> ⊢ (if ind (c (↑(ox a u) - 2) (↑(ox b v) - 2)) = 0 then 0 else if kind a b u v = 0 then 64 else rd (∑ j ∈ range 3, ∑ i ∈ range 3, bit (mask (2 * n)) (ox a u + 8 * ox b v + (j * 3 + i) % 3 + 8 * ((j * 3 + i) / 3) - 27) * iw (r * 9 + (j * 3 + i))) % 128) = rt a b u v c
  simp only [ind_eq_zero, ite_not, rt, Ow]; congr 4
  --> ⊢ ∑ j ∈ range 3, … = feat a b u v c
  refine sum_congr rfl fun j hj => sum_congr rfl fun i hi => .trans ?_ (m.ww hi hj fun e => k (i := ox a u + 8 * ox b v + i + 8 * j - 27) _ _ (by omega))
  --> C : Cx g L a b c n i✝ t z;  j : ℕ;  hj : j ∈ range 3;  hi : i ∈ range 3
  --> ⊢ … = bit (mask (2 * n)) (ox a u + 8 * ox b v + i + 8 * j - 27) * ww (kap a u i) (kap b v j)
  rw [mem_range] at hi hj
  --> hj : j < 3;  hi : i < 3
  simp only [iw.u, ω((r * 9 + (j * 3 + i)) / 9 = r ∧ (r * 9 + (j * 3 + i)) % 9 = j * 3 + i), ω((j * 3 + i) % 3 = i ∧ (j * 3 + i) / 3 = j), d.d]

theorem Cx.extra (m : Mo a b u v) (l : 2 * sx b v ≤ b + 3 ∧ p < 2) :
    ∃ x y : ℕ, extra (mask (2 * n)) a b u v p = x + y * P20 ∧ x < 63 ∧ y < 63 ∧ (1 - 2 * p) * xs a b u v c = x - y := by
  have k {x y} {i : ℕ} (h : RSA.inb a b x y ∧ 2 * y < b ∧ i = x + 8 * y) : bit (mask (2 * n)) i = ind (c x y) := by
    rw [cf_bit x y (by have := C.l; omega), ← C.id.1]; exact congrArg ind (propext ⟨C.T.s.2 _ _, fun p => C.T.s.1 (C.co.symm ▸ p) h.2.1⟩)
  have e : xv (fun x y => bit (mask (2 * n)) (x + 8 * y - 18)) a b u v = xf a b u v c ∧ xv (fun y x => bit (mask (2 * n)) (x + 8 * y - 18)) b a v u = xf b a v u (RSA.tr c) := by
    have := m.x; have := m.y
    --> this✝ : Ax a u;  this : Ax b v
    constructor <;> rw [xv.u] <;> refine xk_eq fun e => ⟨?_, fun q => ⟨?_, fun _ => ⟨?_, ?_⟩⟩⟩ <;> exact k (by and_intros <;> omega)
  have s (a b u v f) : xf a b u v f < 63 := by clear * -; rw [xf, xk.u]; /-> ⊢ (if xo a b u v = 0 then 31 else if ind (f (↑(ox a u) - 2) (↑(ox b v) - 2)) = 0 then 31 else (rd (8192 * (a - 1) + 512 * (b - cut b v) + 1 + 8 * ind (f (↑(sx a u) - 2) (↑(ox b v) - 2)) + if 3 < b - cut b v then 4 * ind (f (↑(ox a u) - 2) (2 * ↑(ox b v) - ↑(sx b v) - 2)) + 16 * ind (f (↑(sx a u) - 2) (2 * ↑(ox b v) - ↑(sx b v) - 2)) else 0) + 31) % 63) < 63 -/ split_ifs <;> omega
  simp only [extra.u, e, xs, xa, mx_tr a b]; have x := s a b u v c; have y := s b a v u (RSA.tr c); replace l := l.2; clear * - x y l
  --> x : xf a b u v c < 63;  y : xf b a v u (tr c) < 63;  l : p < 2
  --> ⊢ ∃ x y, (if p = min (mx a b u v) 1 then 62 - (xf a b u v c + xf b a v u (tr c)) + (xf a b u v c + xf b a v u (tr c) - 62) * 1048576 else xf a b u v c + xf b a v u (tr c) - 62 + (62 - (xf a b u v c + xf b a v u (tr c))) * 1048576) = x + y * 1048576 ∧ x < 63 ∧ y < 63 ∧ (1 - 2 * ↑p) * ((if mx a b u v = 0 then -1 else 1) * (↑(xf a b u v c) - 31) + (if mx a b u v = 0 then -1 else 1) * (↑(xf b a v u (tr c)) - 31)) = ↑x - ↑y
  interval_cases p <;> split <;> exact ⟨_, _, rfl, by split_ifs <;> omega⟩

theorem Cx.cof (h : At a b k r p u v) (l : k < 4) : ∃ x y : ℕ, (coef n r = x + y * P20 ∧ x < 128 ∧ y < 128) ∧ tc p a b u v c = x - y := by
  have w := h.w
  --> w : Wa a b k p u v
  obtain ⟨x, y, e, q⟩ : ∃ x y : ℕ, (if edg (code r) ≠ 0 ∧ p < 2 then Numerics.extra (mask (2 * n)) a b u v p else 0) = x + y * P20 ∧
      x + am p a b u v c < 128 ∧ y + am p a b u v c < 128 ∧ (if p < 2 then (1 - 2 * p) * xs a b u v c else 0) = x - y := by
    have := rt_lt a b u v c; have := ind_le (Si a b u v c)
    --> this✝ : rt a b u v c < 128;  this : ind (Si a b u v c) ≤ 1
    split
    --> h✝ : edg (code r) ≠ 0 ∧ p < 2  ⊢ ∃ x y, … = x + y * 1048576 ∧ …
    · have ⟨x, y, _⟩ := C.extra (p := p) w.m (by have := w.1; rw [px.u, if_pos (by omega)] at this; /-> this : 2 * sx b v ≤ b + 2 + k % 2  ⊢ 2 * sx b v ≤ b + 3 ∧ p < 2 -/ omega)
      --> x y : ℕ
      --> h✝ : Numerics.extra (mask (2 * n)) a b u v p = x + y * 1048576 ∧ x < 63 ∧ y < 63 ∧ (1 - 2 * ↑p) * xs a b u v c = ↑x - ↑y
      exact ⟨x, y, by simp only [am, if_pos ω(p < 2)]; /-> ⊢ … ∧ x + 64 * ind (Si a b u v c) < 128 ∧ y + 64 * ind (Si a b u v c) < 128 ∧ (1 - 2 * ↑p) * xs a b u v c = ↑x - ↑y -/ omega⟩
    --> h✝ : ¬(edg (code r) ≠ 0 ∧ p < 2)  ⊢ ∃ x y, 0 = x + y * 1048576 ∧ …
    rename_i e; refine ⟨0, 0, rfl, ?_⟩; unfold am; split_ifs with o; swap; /-> e : ¬(edg (code r) ≠ 0 ∧ p < 2);  o : ¬p < 2  ⊢ 0 + rt a b u v c < 128 ∧ 0 + rt a b u v c < 128 ∧ 0 = ↑0 - ↑0 -/ omega
    --> e : ¬(edg (code r) ≠ 0 ∧ p < 2);  o : p < 2
    --> ⊢ 0 + 64 * ind (Si a b u v c) < 128 ∧ 0 + 64 * ind (Si a b u v c) < 128 ∧ (1 - 2 * ↑p) * xs a b u v c = ↑0 - ↑0
    have z : xo a b u v = 0 ∧ xo b a v u = 0 := by simp only [edg.u, h.d, mx.u, Ne, Nat.min_eq_zero_iff] at e; clear * - e o; /-> e : ¬(¬(if ¬(cut a u + cut b v = 0 ∨ rng a u + rng b v = 0) then 2 else if cut a u + cut b v = 2 then 1 else 0) = 0 ∧ p < 2) -/ gr [= xo.u]
    simp [xs, xa, xf, z]; /-> ⊢ 64 * ind (Si a b u v c) < 128 -/ omega
  simp only [coef.u, h.i, if_pos l, h.d, e, tc, if_neg ω(sg (kind a b u v) p ≠ 0), show edg (code r) = 2 ↔ mx a b u v ≠ 0 by simp only [edg.u, h.d]; clear * -; gr [], ite_not]
  --> ⊢ ∃ x_1 y_1, ((if mx a b u v = 0 then Numerics.amp n (code r) * if sg (kind a b u v) p = 1 then 1 else 1048576 else 0) + (x + y * 1048576) = x_1 + y_1 * 1048576 ∧ x_1 < 128 ∧ y_1 < 128) ∧ ((if mx a b u v = 0 then (if sg (kind a b u v) p = 1 then 1 else -1) * ↑(am p a b u v c) else 0) + if p < 2 then (1 - 2 * ↑p) * xs a b u v c else 0) = ↑x_1 - ↑y_1
  clear e; generalize ite (p < 2) _ (0 : ℤ) = s at q ⊢
  --> s : ℤ;  q : x + am p a b u v c < 128 ∧ y + am p a b u v c < 128 ∧ s = ↑x - ↑y
  --> ⊢ ∃ x_1 y_1, … ∧ … + s = ↑x_1 - ↑y_1
  by_cases o : mx a b u v = 0; swap; /-> o : ¬mx a b u v = 0 -/ exact ⟨x, y, by simp only [if_neg o]; /-> ⊢ (0 + (x + y * 1048576) = x + y * 1048576 ∧ x < 128 ∧ y < 128) ∧ 0 + s = ↑x - ↑y -/ omega⟩
  --> o : mx a b u v = 0
  simp only [if_pos o, C.amp h.1 w.m (by have := w.m.k; rw [mx.u, Nat.min_eq_zero_iff] at o; clear * - w l o this; /-> o : cut a u + cut b v = 0 ∨ rng a u + rng b v = 0;  this : (rng a u + rng b v = 0 ∧ kind a b u v = 0 ∧ cut a u + cut b v = 0 ∨ kind a b u v = 1 ∧ 0 < cut a u + cut b v) ∨ 0 < rng a u + rng b v ∧ cut a u + cut b v = 0 ∧ 2 ≤ kind a b u v ∧ kind a b u v + fam (a + rng a u) (b + rng b v) = 3  ⊢ 2 * px b v p ≤ b + 3 ∧ (p < 2 → rng a u + rng b v = 0) -/ gr [= sg.u])]
  --> ⊢ ∃ x_1 y_1, ((am p a b u v c * …) + (x + y * 1048576) = x_1 + y_1 * 1048576 ∧ x_1 < 128 ∧ y_1 < 128) ∧ … + s = ↑x_1 - ↑y_1
  split_ifs; /-> h✝ : sg (kind a b u v) p = 1  ⊢ ∃ x_1 y_1, (am p a b u v c * 1 + (x + y * 1048576) = x_1 + y_1 * 1048576 ∧ x_1 < 128 ∧ y_1 < 128) ∧ 1 * ↑(am p a b u v c) + s = ↑x_1 - ↑y_1 -/ exacts [⟨x + am p a b u v c, y, by omega⟩, ⟨x, y + am p a b u v c, by omega⟩]

omit C H in
theorem Mo.nxf (m : Mo a b u v) : cut b (b + 3 - v) = cut b v ∧ ∀ p f, RSA.nx p a b u (b + 3 - v) (RSA.flp b f) = RSA.flp (b - cut b v) (RSA.nx p a b u v f) := by
  have e := ax_mir m.l.2.2.2 m.tr.pos; have := m.y
  --> e : cut b (b + 3 - v) = cut b v ∧ rng b (b + 3 - v) = rng b v ∧ ↑(sx b (b + 3 - v)) = ↑b + 3 - ↑(sx b v) ∧ ↑(ox b (b + 3 - v)) = ↑b + 3 - ↑(ox b v)
  --> this : Ax b v
  exact ⟨e.1, fun p f => by ext; /-> p : ℕ;  f : Cf;  x✝¹ x✝ : ℤ  ⊢ RSA.nx p a b u (b + 3 - v) (RSA.flp b f) x✝¹ x✝ ↔ RSA.flp (b - cut b v) (RSA.nx p a b u v f) x✝¹ x✝ -/ exact and_congr (by rw [RSA.flp]; congr! 1; omega) (by omega)⟩

theorem Cx.rp (h : At a b k r p u v) : Rp (a - cut a u) (b - cut b v) (hb b v) (nx p a b u v c) (MV t (code r)) ∧
    Rp (a - cut a u) (b - cut b v) (hb b (b + 3 - v)) (flp (b - cut b v) (nx p a b u v c)) (MV z (fc (code r) b u v)) :=
  ⟨C.T.rp.mv h.1 h.w.m (by simp [C.co, Le]), by simpa only [h.w.m.nxf] using C.Z.rp.mv h.flp h.w.m.flp (by simp [core_flp, C.co, Le])⟩

theorem Cx.same {r' p' u' v'} (h : At a b k r p u v) (h' : At a b k r' p' u' v') (o : dest n r' ≠ 1) (e : Ky n r r') : vl VV p a b u v c = vl VV p' a b u' v' c := by
  have s (i) (l : i < 14) : ds (fc (code r) b u v * 16 + i) = ds (fc (code r') b u' v' * 16 + i) ∧ md (code r) = md (code r') := by
    have x := h.flp.slt h.w.m.flp; have y := h'.flp.slt h'.w.m.flp
    --> x : slt (code r / 256 * 256 + (u + 12 * (b + 3 - v))) < 104 ∧ ∀ i < 14, ds (uns ((16 * a + b) * 104 + slt (code r / 256 * 256 + (u + 12 * (b + 3 - v)))) * 16 + i) = ds ((code r / 256 * 256 + (u + 12 * (b + 3 - v))) * 16 + i)
    --> y : slt (code r' / 256 * 256 + (u' + 12 * (b + 3 - v'))) < 104 ∧ ∀ i < 14, ds (uns ((16 * a + b) * 104 + slt (code r' / 256 * 256 + (u' + 12 * (b + 3 - v')))) * 16 + i) = ds ((code r' / 256 * 256 + (u' + 12 * (b + 3 - v'))) * 16 + i)
    have : slt (fc (code r) b u v) = slt (fc (code r') b u' v') ∧ md (code r) = md (code r') := by have := h.izl.1; have := h'.izl.1; unfold fc at *; /-> this✝ : izl r = slt (code r / 256 * 256 + (u + 12 * (b + 3 - v))) + 256 * md (code r);  this : izl r' = slt (code r' / 256 * 256 + (u' + 12 * (b + 3 - v'))) + 256 * md (code r')  ⊢ slt (code r / 256 * 256 + (u + 12 * (b + 3 - v))) = slt (code r' / 256 * 256 + (u' + 12 * (b + 3 - v'))) ∧ md (code r) = md (code r') -/ omega
    exact ⟨by rw [← x.2 i l, ← y.2 i l, this.1], this.2⟩
  have d : a - cut a u = a - cut a u' ∧ b - cut b v = b - cut b v' := by
    have := s 11 (by simp); rw [(h.flp.ds h.w.m.flp).2.1, (h'.flp.ds h'.w.m.flp).2.1] at this
    --> this : 16 * (a - cut a u) + hb b (b + 3 - v) = 16 * (a - cut a u') + hb b (b + 3 - v') ∧ md (code r) = md (code r')
    have := h.izl.2; have := h'.izl.2; have := h.l; omega
  have k {r p u v} (h : At a b k r p u v) (o : dest n r ≠ 1) : vl VV p a b u v c =
      if dest n r = 0 then 0 else VV (a - cut a u) (b - cut b v) (glue (b - cut b v) (cf (mask (dest n r))) (cf (inp z (fc (code r) b u v)))) := by
    rw [dest.u, C.mv.2.1] at o ⊢
    --> o : idn (MV t (code r)) ≠ 1
    --> ⊢ vl VV p a b u v c = if idn (MV t (code r)) = 0 then 0 else VV (a - cut a u) (b - cut b v) (glue (b - cut b v) (cf (mask (idn (MV t (code r))))) (cf (inp z (fc (code r) b u v))))
    obtain ⟨e, z⟩ | ⟨v, s⟩ := (C.rp h).1
    --> C : Cx g L a b c n i t z✝;  e : MV t (code r) % 131072 < 2 ∧ rank (MV t (code r)) = 0
    --> z : MV t (code r) % 131072 = 0 → Em (core (a - cut a u) (b - cut b v) (nx p a b u v c))
    --> ⊢ vl VV p a b u v c = if idn (MV t (code r)) = 0 then 0 else VV (a - cut a u) (b - cut b v) (glue (b - cut b v) (cf (mask (idn (MV t (code r))))) (cf (inp z✝ (fc (code r) b u v))))
    · have := (low e).1; rw [if_pos (by omega)]; /-> this : idn (MV t (code r)) = MV t (code r) % 131072  ⊢ vl VV p a b u v c = 0 -/ exact VV_em (z (by omega))
    --> h✝ : At a b k r✝ p✝ u✝ v✝¹
    --> s✝ : ∀ i < 14, ds (fc (code r✝) b u✝ v✝¹ * 16 + i) = ds (fc (code r') b u' v' * 16 + i) ∧ md (code r✝) = md (code r')
    --> d : a - cut a u✝ = a - cut a u' ∧ b - cut b v✝¹ = b - cut b v';  h : At a b k r p u v✝
    --> v : Va (a - cut a u) (hb b v✝) (MV t (code r))
    --> s : Btw (a - cut a u) (b - cut b v✝) (hb b v✝) (nx p a b u v✝ c) (cm (MV t (code r)))
    --> ⊢ vl VV p a b u v✝ c = if idn (MV t (code r)) = 0 then 0 else VV (a - cut a u) (b - cut b v✝) (glue (b - cut b v✝) (cf (mask (idn (MV t (code r))))) (cf (inp z (fc (code r) b u v✝))))
    have := C.Z.s.inp h.flp h.w.m.flp (by rw [core_flp, C.co]; /-> ⊢ Le (core (a - cut a u) (b - cut b (b + 3 - v✝)) (nx p a b u (b + 3 - v✝) (flp b c))) (sh (↑(1 - u)) (↑(1 - (b + 3 - v✝))) (flp b c)) -/ exact fun _ _ p => p.m.1)
    --> this : Btw (a - cut a u) (b - cut b (b + 3 - v✝)) (hb b (b + 3 - v✝)) (nx p a b u (b + 3 - v✝) (flp b c)) (cf (inp z (code r / 256 * 256 + (u + 12 * (b + 3 - v✝)))))
    simp only [h.w.m.nxf] at this
    --> this : Btw (a - cut a u) (b - cut b v✝) (hb b (b + 3 - v✝)) (flp (b - cut b v✝) (nx p a b u v✝ c)) …
    rw [if_neg (by have := v.half.1; omega)]; /-> ⊢ vl VV p a b u v✝ c = … -/ exact VV_core (s.glue this (by have := h.izl.2; /-> this : md (code r) = 0 ∧ hb b v✝ = b - cut b v✝ ∧ hb b (b + 3 - v✝) = b - cut b v✝ ∨ cut b v✝ = 1 ∧ (b - cut b v✝) % 2 = 1 ∧ (md (code r) = 1 ∧ hb b v✝ = b - cut b v✝ - 2 ∧ hb b (b + 3 - v✝) = b - cut b v✝ ∨ md (code r) = 2 ∧ hb b v✝ = b - cut b v✝ ∧ hb b (b + 3 - v✝) = b - cut b v✝ - 2)  ⊢ b - cut b v✝ ≤ (hb b v✝ + 1) / 2 + (hb b (b + 3 - v✝) + 1) / 2 -/ omega))
  simp (disch := omega) only [k h, k h', e, d, inp, s]

theorem Cx.lin (h : At a b k r p u v) (l : k < 4 ∧ j < 1024 ∧ 2 ≤ dest n r) (e : w = keyw n r + j * 1024) (M : (m = 0 → b % 2 = 1) ∧ (m = 1 → 4 < b)) :
    w / 1024 % 1024 = j ∧ Vl (lin L m (i * 104) w) ((j + 512) * P47 + (j - 512) * vl VV p a b u v c) := by
  have ⟨T, Z⟩ := C.rp h
  --> T : Rp (a - cut a u) (b - cut b v) (hb b v) (nx p a b u v c) (MV t (code r))
  --> Z : Rp (a - cut a u) (b - cut b v) (hb b (b + 3 - v)) (flp (b - cut b v) (nx p a b u v c)) (MV z (fc (code r) b u v))
  have ⟨x, y⟩ := h.izl
  --> x : izl r = slt (fc (code r) b u v) + 256 * md (code r)
  --> y : md (code r) = 0 ∧ hb b v = b - cut b v ∧ hb b (b + 3 - v) = b - cut b v ∨ cut b v = 1 ∧ (b - cut b v) % 2 = 1 ∧ (md (code r) = 1 ∧ hb b v = b - cut b v - 2 ∧ hb b (b + 3 - v) = b - cut b v ∨ md (code r) = 2 ∧ hb b v = b - cut b v ∧ hb b (b + 3 - v) = b - cut b v - 2)
  simp only [keyw.u, dest.u, C.mv, h.i, if_pos l.1] at e l
  --> e : w = izl r + rank (MV t (code r)) * 4194304 + (crow (MV t (code r) % 131072) % 256 * 4294967296 + (if izl r / 256 = 1 then idn (MV t (code r)) else MV t (code r) / 4398046511104) * 4398046511104) + j * 1024
  --> l : k < 4 ∧ j < 1024 ∧ 2 ≤ idn (MV t (code r))
  have W : Wd (MV t (code r)) := mv_wd _
  have q : slt (fc (code r) b u v) < 104 := (h.flp.slt h.w.m.flp).1
  generalize MV t (code r) = t', fc (code r) b u v = y' at *
  --> t' y' : ℕ;  T : Rp (a - cut a u) (b - cut b v) (hb b v) (nx p a b u v c) t'
  --> Z : Rp (a - cut a u) (b - cut b v) (hb b (b + 3 - v)) (flp (b - cut b v) (nx p a b u v c)) (MV z y')
  --> x : izl r = slt y' + 256 * md (code r)
  --> e : w = izl r + rank t' * 4194304 + (crow (t' % 131072) % 256 * 4294967296 + (if izl r / 256 = 1 then idn t' else t' / 4398046511104) * 4398046511104) + j * 1024
  --> l : k < 4 ∧ j < 1024 ∧ 2 ≤ idn t';  W : Wd t';  q : slt y' < 104
  rw [ω(izl r / 256 = md (code r)), x] at e
  --> e : w = slt y' + 256 * md (code r) + rank t' * 4194304 + (… + (if md (code r) = 1 then idn t' else t' / 4398046511104) * 4398046511104) + j * 1024
  have d : w % 256 = slt y' ∧ w / 256 % 2 = md (code r) % 2 ∧ w / 512 % 2 = md (code r) / 2 ∧ w / 1024 % 1024 = j ∧ w / P32 % 256 = crow (t' % P17) % 256 ∧
      w / P42 = (if md (code r) = 1 then idn t' else t' / P42) ∧ w % P32 / P22 = rank t' := by
    have := And.intro (rank_lt t') ω(md (code r) < 3); clear * - this e q l; /-> this : rank t' < 1024 ∧ md (code r) < 3 -/ and_intros <;> omega
  replace M : md (code r) ≤ m := by simp only [md.u, h.d]; have := h.w.1; have y := h.w.m.y; clear * - this y M; /-> this : 2 * px b v p ≤ b + 2 + k % 2;  y : Ax b v  ⊢ (if b % 2 = 1 then 0 else if v = 0 then 1 else 2 * cut b v) ≤ m -/ gr [= px.u]
  simp only [lin.u, d, C.mv, true_and, or_iff_right_of_imp ω(m = 0 → md (code r) % 2 = 0), or_iff_right_of_imp ω(m < 2 → md (code r) / 2 = 0)]; clear e M
  generalize e : L _ = Y
  --> Y : ℕ
  --> e : L (addr (if md (code r) % 2 = 0 then w else xt (… * 256 + crow (MV z y' % 131072) % 256)) (if md (code r) / 2 = 0 then MV z y' else xt (idn (MV z y') * 256 + crow (t' % 131072) % 256))) = Y
  --> ⊢ Vl (if Y ≤ 18446744073709551615 then j * (Y / 65536) + (144115188075855872 - Y / 65536 * 512) else 18446744073709551615 + 1) …
  have : Ent (a - cut a u) (b - cut b v) (nx p a b u v c) Y := by
    have s : Hs g (a - cut a u) b := by have := h.w.m.l.1; rw [cut.u] at this ⊢; split_ifs at this ⊢; /-> h✝ : u = 0 ∨ u = a + 3;  this : 1 < a  ⊢ Hs g (a - 1) b -/ exacts [C.all.2.1 this, C.1]
    replace s : Hs g (a - cut a u) (b - cut b v) := by have := h.w.m.l.2.1; rw [cut.u b] at this ⊢; split_ifs at this ⊢; /-> h✝ : v = 0 ∨ v = b + 3;  this : 1 < b  ⊢ Hs g (a - cut a u) (b - 1) -/ exacts [s.all.2.2 this, s]
    replace d := d.2.2.2.2.2
    --> d : (w / 4398046511104 = if md (code r) = 1 then idn t' else t' / 4398046511104) ∧ w % 4294967296 / 4194304 = rank t'
    subst e; obtain y | ⟨-, o, y | y⟩ := y <;> simp [y] at T Z d ⊢
    --> y : md (code r) = 0 ∧ hb b v = b - cut b v ∧ hb b (b + 3 - v) = b - cut b v
    --> T : Rp (a - cut a u) (b - cut b v) (b - cut b v) (nx p a b u v c) t'
    --> Z : Rp (a - cut a u) (b - cut b v) (b - cut b v) (flp (b - cut b v) (nx p a b u v c)) (MV z y')
    --> d : w / 4398046511104 = t' / 4398046511104 ∧ w % 4294967296 / 4194304 = rank t'
    --> ⊢ Ent (a - cut a u) (b - cut b v) (nx p a b u v c) (L (addr w (MV z y')))
    · rw [addr_eq d]; /-> ⊢ Ent (a - cut a u) (b - cut b v) (nx p a b u v c) (L (addr t' (MV z y'))) -/ exact C.G s ⟨W, Z, fun _ => T⟩
    --> o : (b - cut b v) % 2 = 1
    --> y : md (code r) = 1 ∧ hb b v = b - cut b v - 2 ∧ hb b (b + 3 - v) = b - cut b v
    --> T : Rp (a - cut a u) (b - cut b v) (b - cut b v - 2) (nx p a b u v c) t'
    --> Z : Rp (a - cut a u) (b - cut b v) (b - cut b v) (flp (b - cut b v) (nx p a b u v c)) (MV z y')
    --> d : w / 4398046511104 = idn t' ∧ w % 4294967296 / 4194304 = rank t'
    --> ⊢ Ent (a - cut a u) (b - cut b v) (nx p a b u v c) (L (addr (xt (idn t' * 256 + crow (MV z y' % 131072) % 256)) (MV z y')))
    · exact C.G s ⟨(xt_cln _).1, Z, fun v => T.ext (Z.vb v.half.1) o⟩
    --> o : (b - cut b v) % 2 = 1
    --> y : md (code r) = 2 ∧ hb b v = b - cut b v ∧ hb b (b + 3 - v) = b - cut b v - 2
    --> T : Rp (a - cut a u) (b - cut b v) (b - cut b v) (nx p a b u v c) t'
    --> Z : Rp (a - cut a u) (b - cut b v) (b - cut b v - 2) (flp (b - cut b v) (nx p a b u v c)) (MV z y')
    --> d : w / 4398046511104 = t' / 4398046511104 ∧ w % 4294967296 / 4194304 = rank t'
    --> ⊢ Ent (a - cut a u) (b - cut b v) (nx p a b u v c) (L (addr w (xt (idn (MV z y') * 256 + crow (t' % 131072) % 256))))
    · rw [addr_eq d]; /-> ⊢ Ent (a - cut a u) (b - cut b v) (nx p a b u v c) (L (addr t' …)) -/ exact C.G s ⟨W, Z.ext (by simpa using T.vb l.2.2) o, fun _ => T⟩
  clear * - this; intro; split_ifs at * with l; swap; /-> l : ¬Y ≤ 18446744073709551615;  a✝ : 18446744073709551615 + 1 ≤ 18446744073709551615  ⊢ ↑(18446744073709551615 + 1) = (↑j + 512) * 140737488355328 + (↑j - 512) * vl VV p a b u v c -/ omega
  --> l : Y ≤ 18446744073709551615
  --> a✝ : j * (Y / 65536) + (144115188075855872 - Y / 65536 * 512) ≤ 18446744073709551615
  --> ⊢ ↑(j * (Y / 65536) + …) = (↑j + 512) * 140737488355328 + (↑j - 512) * vl VV p a b u v c
  rw [Nat.cast_add, Nat.cast_sub (by omega), Nat.cast_mul, Nat.cast_mul, (this l).1, vl]; push_cast; /-> ⊢ ↑j * (VV (a - cut a u) (b - cut b v) (nx p a b u v c) + 140737488355328) + (144115188075855872 - (VV (a - cut a u) (b - cut b v) (nx p a b u v c) + 140737488355328) * 512) = (↑j + 512) * 140737488355328 + (↑j - 512) * VV (a - cut a u) (b - cut b v) (nx p a b u v c) -/ ring

theorem Cx.flags (h : At a b k r p u v) (l : kind a b u v = 3 ∧ p = 2) : let o := MV t (code r) / P32 % 32 * 256
    (pst (o + izm r) < 4 → ¬ Po a b u v c) ∧ (pst (o + izm r) % 2 = 1 → Po a b u v c) ∧ (pst (o + MV z (fc (code r) b u v) / P17 % 32) / 2 % 2 = 1 ↔ Po a b u v c) := by
  have m := h.w.m
  --> m : Mo a b u v
  have h1 (i q) := ((C.T.mv h.1 m).2 l i q).1
  --> h1 : ∀ i < 5, (MV t (code r) / 4294967296 % 32).testBit i = true ↔ ∃ x y, cm t x y ∧ Zo a u i x ∧ Zo b v i y
  have h2 (i q) := ((C.Z.mv h.flp m.flp).2 ⟨by have := m.k; have := m.flp.k; simp only [ax_mir m.l.2.2.2 m.tr.pos] at this; omega, l.2⟩ i q).2
  --> h2 : ∀ i < 5, (MV z (code r / 256 * 256 + (u + 12 * (b + 3 - v))) / 131072 % 32).testBit i = true ↔ ∃ x y, cm z x y ∧ Zo a u i x ∧ Zo b (b + 3 - v) (4 - i) y
  have x := pst_eq (MV t (code r) / P32 % 32) ((izm.u r).trans_lt (enc_lt ..))
  have y := pst_eq (MV t (code r) / P32 % 32) ω(MV z (fc (code r) b u v) / P17 % 32 < 32)
  generalize MV t (code r) / P32 % 32 = o, MV z (fc (code r) b u v) / P17 % 32 = w at *
  --> o w : ℕ;  h1 : ∀ i < 5, o.testBit i = true ↔ ∃ x y, cm t x y ∧ Zo a u i x ∧ Zo b v i y
  --> h2 : ∀ i < 5, w.testBit i = true ↔ ∃ x y, cm z x y ∧ Zo a u i x ∧ Zo b (b + 3 - v) (4 - i) y
  --> x : have F := fun i => o.testBit i = true ∨ (izm r).testBit i = true; pst (o * 256 + izm r) = ind (o.testBit 2 = true ∨ o.testBit 1 = true ∧ ¬F 4 ∨ o.testBit 3 = true ∧ ¬F 0) + 2 * ind (F 2 ∨ F 1 ∧ ¬F 4 ∨ F 3 ∧ ¬F 0) + 4 * ind (F 2 ∨ F 1 ∧ ¬o.testBit 4 = true ∨ F 3 ∧ ¬o.testBit 0 = true)
  --> y : have F := fun i => o.testBit i = true ∨ w.testBit i = true; pst (o * 256 + w) = ind (o.testBit 2 = true ∨ o.testBit 1 = true ∧ ¬F 4 ∨ o.testBit 3 = true ∧ ¬F 0) + 2 * ind (F 2 ∨ F 1 ∧ ¬F 4 ∨ F 3 ∧ ¬F 0) + 4 * ind (F 2 ∨ F 1 ∧ ¬o.testBit 4 = true ∨ F 3 ∧ ¬o.testBit 0 = true)
  --> ⊢ let o := o * 256; … ∧ … ∧ (pst (o + w) / 2 % 2 = 1 ↔ Po a b u v c)
  have e (i) (q : i < 5) : o.testBit i ∨ w.testBit i ↔ ∃ x y, c x y ∧ Zo a u i x ∧ Zo b v i y := by
    have e (y) : Zo b (b + 3 - v) (4 - i) y ↔ Zo b v i (b - 1 - y) := by have := ax_mir m.l.2.2.2 m.tr.pos; clear * - this q; /-> this : cut b (b + 3 - v) = cut b v ∧ rng b (b + 3 - v) = rng b v ∧ ↑(sx b (b + 3 - v)) = ↑b + 3 - ↑(sx b v) ∧ ↑(ox b (b + 3 - v)) = ↑b + 3 - ↑(ox b v) -/ gr []
    simp only [h1 i q, h2 i q, e]
    --> ⊢ ((∃ x y, cm t x y ∧ Zo a u i x ∧ Zo b v i y) ∨ ∃ x y, cm z x y ∧ Zo a u i x ∧ Zo b v i (↑b - 1 - y)) ↔ …
    exact ⟨(·.elim (fun ⟨x, y, p, q⟩ => ⟨x, y, C.T.s.2 _ _ p, q⟩) fun ⟨x, y, p, q⟩ => ⟨x, _, C.Z.s.2 _ _ p, q⟩), fun ⟨x, y, p, q⟩ => (lt_or_ge (2 * y) b).imp
      (fun l => ⟨x, y, C.T.s.1 (C.co.symm ▸ p) l, q⟩) fun l => ⟨x, b - 1 - y, C.Z.s.1 (by simpa [core_flp, C.co, flp]) (by omega), by rwa [sub_sub_cancel]⟩⟩
  have s (i) (q : i < 5) (p : w.testBit i) : o.testBit i ∨ (izm r).testBit i := by
    obtain ⟨x, y, p, n⟩ := (e i q).1 (.inr p)
    --> C : Cx g L a b c n✝ i✝ t z;  h : At a b k r p✝¹ u v;  l : kind a b u v = 3 ∧ p✝¹ = 2;  x y : ℤ
    --> p : c x y;  n : Zo a u i x ∧ Zo b v i y
    refine (lt_or_ge (2 * y) b).imp (fun l => (h1 i q).2 ⟨x, y, C.T.s.1 (C.co.symm ▸ p) l, n⟩) fun l => ?_
    --> l : ↑b ≤ 2 * y  ⊢ (izm r).testBit i = true
    simp only [izm.u, enc_bit, h.d, h.i, h.e, Ne, sum_eq_zero_iff, mem_range]
    --> ⊢ i < 5 ∧ ¬∀ i_1 < b / 2, zone b v i (i_1 + (b + 1) / 2 + 2) = 0
    have := C.inb p
    --> this : RSA.inb a b x y
    exact ⟨q, fun e => (zone_ne ..).2 (by convert n.2; omega) (e (y.toNat - (b + 1) / 2) (by omega))⟩
  rw [m.po l.1 (fun _ _ => C.inb) _ e]; simp only [x, y, ← ind_ite]
  simp only [Nat.forall_lt_succ_right] at s; clear * - s; gr []

theorem Cx.fr (h : At a b k r p u v) (l : 4 ≤ k) : coef n r = 0 ∧ ¬ Po a b u v c ∨ coef n r = rt a b u v c + P20 ∧ ∀ x y w, x < 4096 ∧ y < 32 →
    w = keyw n r + (if k < 6 then x else 0) * 1024 + y * P37 → let Z := Numerics.mv (i * 104 % P32 + w % 256)
    (w / 1024 % 4096 = (if k < 6 then x else 12 * v + u) ∧ w / P37 % 32 = y) ∧ (w / 256 % 2 = 0 ∨ pst (w / P32 % 32 * 256 + Z / P17 % 32) / 2 % 2 = 1 ↔ Po a b u v c) ∧
    (L (addr w Z) ≤ MAX → (L (addr w Z) / P16 : ℕ) = vl VV p a b u v c + P47) := by
  have W := h.w
  --> W : Wa a b k p u v
  have ⟨h1, h2, h3⟩ := C.flags h (by omega)
  --> h1 : pst (MV t (code r) / 4294967296 % 32 * 256 + izm r) < 4 → ¬Po a b u v c
  --> h2 : pst (MV t (code r) / 4294967296 % 32 * 256 + izm r) % 2 = 1 → Po a b u v c
  --> h3 : pst (MV t (code r) / 4294967296 % 32 * 256 + MV z (fc (code r) b u v) / 131072 % 32) / 2 % 2 = 1 ↔ Po a b u v c
  simp only [coef.u, keyw.u, h.i, if_neg l.not_gt, C.mv, C.amp h.1 W.m (by omega), am, if_neg ω(¬ p < 2)]
  split; /-> h✝ : pst (MV t (code r) / 4294967296 % 32 * 256 + izm r) < 4  ⊢ (long) -/ exact .inl ⟨rfl, h1 ‹_›⟩
  --> h✝ : ¬pst (MV t (code r) / 4294967296 % 32 * 256 + izm r) < 4  ⊢ (long)
  refine .inr ⟨rfl, fun x y w o e => ?_⟩
  --> x y w : ℕ;  o : x < 4096 ∧ y < 32
  --> e : w = izl r + rank (MV t (code r)) * 4194304 + (MV t (code r) / 4398046511104 * 4398046511104 + (1 - pst (MV t (code r) / 4294967296 % 32 * 256 + izm r) % 2) * (256 + MV t (code r) / 4294967296 % 32 * 4294967296) + if k < 6 then 0 else code r % 256 * 1024) + (if k < 6 then x else 0) * 1024 + y * 137438953472
  --> ⊢ … ∧ (w / 256 % 2 = 0 ∨ pst (w / 4294967296 % 32 * 256 + Numerics.mv (i * 104 % 4294967296 + w % 256) / 131072 % 32) / 2 % 2 = 1 ↔ Po a b u v c) ∧ (L (addr w (Numerics.mv (i * 104 % 4294967296 + w % 256))) ≤ 18446744073709551615 → ↑(L (addr w (Numerics.mv (i * 104 % 4294967296 + w % 256))) / 65536) = vl VV p a b u v c + 140737488355328)
  have ⟨s, m⟩ := h.izl
  --> s : izl r = slt (fc (code r) b u v) + 256 * md (code r)
  --> m : md (code r) = 0 ∧ hb b v = b - cut b v ∧ hb b (b + 3 - v) = b - cut b v ∨ cut b v = 1 ∧ (b - cut b v) % 2 = 1 ∧ (md (code r) = 1 ∧ hb b v = b - cut b v - 2 ∧ hb b (b + 3 - v) = b - cut b v ∨ md (code r) = 2 ∧ hb b v = b - cut b v ∧ hb b (b + 3 - v) = b - cut b v - 2)
  have K : cut a u = 0 ∧ cut b v = 0 := by have := W.m.k; omega
  replace m := m.resolve_right (by omega)
  --> m : md (code r) = 0 ∧ hb b v = b - cut b v ∧ hb b (b + 3 - v) = b - cut b v
  have ⟨T, Z⟩ := C.rp h
  --> T : Rp (a - cut a u) (b - cut b v) (hb b v) (nx p a b u v c) (MV t (code r))
  --> Z : Rp (a - cut a u) (b - cut b v) (hb b (b + 3 - v)) (flp (b - cut b v) (nx p a b u v c)) (MV z (fc (code r) b u v))
  simp only [m, K, vl, Nat.sub_zero] at T Z s ⊢
  --> T : Rp a b b (nx p a b u v c) (MV t (code r))
  --> Z : Rp a b b (flp b (nx p a b u v c)) (MV z (fc (code r) b u v))
  --> s : izl r = slt (fc (code r) b u v) + 256 * 0
  --> ⊢ … ∧ … ∧ (… → … = VV a b (nx p a b u v c) + 140737488355328)
  have : slt (fc (code r) b u v) < 104 ∧ _ := ⟨(h.flp.slt W.m.flp).1, And.intro h.q (rank_lt (MV t (code r)))⟩
  --> this : slt (fc (code r) b u v) < 104 ∧ (code r = (16 * a + b) * 1024 + p * 256 + 12 * v + u ∧ p < 4 ∧ u < 12 ∧ 12 * v + u < 256) ∧ rank (MV t (code r)) < 1024
  have d : (w / 1024 % 4096 = (if k < 6 then x else 12 * v + u) ∧ w / P37 % 32 = y) ∧ w % 256 = slt (fc (code r) b u v) ∧
      (w / P42 = MV t (code r) / P42 ∧ w % P32 / P22 = rank (MV t (code r))) ∧
      (pst (MV t (code r) / P32 % 32 * 256 + izm r) % 2 = 1 ∧ w / 256 % 2 = 0 ∨ w / 256 % 2 = 1 ∧ w / P32 % 32 = MV t (code r) / P32 % 32) := by
    clear * - this e s o; rw [ω(code r % 256 = 12 * v + u)] at e
    --> e : w = … + (… + if k < 6 then 0 else (12 * v + u) * 1024) + (if k < 6 then x else 0) * 1024 + y * 137438953472
    have := ω(MV t (code r) / P32 % 32 < 32)
    --> this : MV t (code r) / 4294967296 % 32 < 32
    generalize pst (_ + izm r) = P at *
    --> P : ℕ;  e : w = … + (… + (1 - P % 2) * … + …) + (if k < 6 then x else 0) * 1024 + y * 137438953472
    --> ⊢ … ∧ w % 256 = slt (fc (code r) b u v) ∧ … ∧ (P % 2 = 1 ∧ w / 256 % 2 = 0 ∨ …)
    generalize MV t (code r) / P32 % 32 = F, MV t (code r) / P42 = R at *
    --> F R : ℕ;  this : F < 32
    --> e : w = … + (R * 4398046511104 + (1 - P % 2) * (256 + F * 4294967296) + …) + (if k < 6 then x else 0) * 1024 + y * 137438953472
    --> ⊢ … ∧ w % 256 = slt (fc (code r) b u v) ∧ (w / 4398046511104 = R ∧ …) ∧ (P % 2 = 1 ∧ w / 256 % 2 = 0 ∨ w / 256 % 2 = 1 ∧ w / 4294967296 % 32 = F)
    rcases P.mod_two_eq_zero_or_one with h | h <;> simp only [h, Nat.reduceSub] at e <;> refine ⟨?_, ?_, ?_, ?_⟩
    on_goal 4 => right
    on_goal 8 => left
    --> h : P % 2 = 0
    --> e : w = … + (R * 4398046511104 + 1 * (256 + F * 4294967296) + …) + (if k < 6 then x else 0) * 1024 + y * 137438953472
    --> ⊢ (w / 1024 % 4096 = if k < 6 then x else 12 * v + u) ∧ w / 137438953472 % 32 = y
    all_goals split at e <;> rename_i c <;> (try simp only [c, if_true, if_false]) <;> and_intros <;> first | omega | exact fld R (by omega) | exact fld (R * 32 + y) (by omega)
  rw [d.2.1, C.mv.2.2, addr_eq d.2.2.1]
  --> ⊢ … ∧ (w / 256 % 2 = 0 ∨ pst (w / 4294967296 % 32 * 256 + MV z (fc (code r) b u v) / 131072 % 32) / 2 % 2 = 1 ↔ Po a b u v c) ∧ (L (addr (MV t (code r)) (MV z (fc (code r) b u v))) ≤ 18446744073709551615 → ↑(L (addr (MV t (code r)) (MV z (fc (code r) b u v))) / 65536) = …)
  refine ⟨d.1, ?_, fun l => (C.G C.1 ⟨mv_wd _, Z, fun _ => T⟩ l).1⟩
  --> ⊢ … ↔ Po a b u v c
  obtain d | d := d.2.2.2
  --> d : pst (MV t (code r) / 4294967296 % 32 * 256 + izm r) % 2 = 1 ∧ w / 256 % 2 = 0
  exacts [iff_of_true (.inl d.2) (h2 d.1), by rw [d.1, d.2, h3]; /-> d : w / 256 % 2 = 1 ∧ w / 4294967296 % 32 = MV t (code r) / 4294967296 % 32  ⊢ 1 = 0 ∨ Po a b u v c ↔ Po a b u v c -/ simp]

end
end RSA
end

section -- S.Step


/-! The table holds the window functions. -/
namespace RSA
open Finset Classical Numerics Chance
noncomputable section
set_option maxHeartbeats 400000

variable {a b t z w i j m n g v : ℕ} {f c : Cf} {L A : ℕ → ℕ} {γ : Type} [AddCommMonoid γ] {F : ℕ → ℕ → Fn γ}

theorem xq_eq (l : z < 256 ∧ a ≤ 8) (i : Le c (inb a b)) (e : ∀ x, rb w x ∨ rb z x ↔ c x (j - 1) ∨ c x j) : xq (w * 256 + z) = QR a c j := by
  rw [xq.u, QR, sum_subset (range_mono ω(a + 1 ≤ 9)) fun k _ h => ind_eq_zero.2 fun ⟨x, y, p, q⟩ => h (mem_range.2 (by have := i _ _ p; /-> k : ℕ;  x✝¹ : k ∈ range 9;  h : k ∉ range (a + 1);  x✝ : Pq c k j;  x y : ℤ;  p : c x y;  q : x ≤ ↑k ∧ ↑k ≤ x + 1 ∧ y ≤ ↑j ∧ ↑j ≤ y + 1;  this : inb a b x y  ⊢ k < a + 1 -/ omega))]
  --> ⊢ ∑ i ∈ range 9, min (bit (or8 (w * 256 + z)) (i - 1) + bit (or8 (w * 256 + z)) i) 1 = ∑ x ∈ range 9, ind (Pq c x j)
  refine sum_congr rfl fun k _ => ?_
  --> k : ℕ;  x✝ : k ∈ range 9
  --> ⊢ min (bit (or8 (w * 256 + z)) (k - 1) + bit (or8 (w * 256 + z)) k) 1 = ind (Pq c k j)
  have t (k : ℕ) : (or8 (w * 256 + z)).testBit k ↔ ∃ y, c k y ∧ y ≤ j ∧ j ≤ y + 1 := by
    simp only [fun y : ℤ => ω(y ≤ j ∧ j ≤ y + 1 ↔ y = j - 1 ∨ y = j), and_or_left, exists_or, exists_eq_right, ← e, ← rb_or l.1]
    --> ⊢ (or8 (w * 256 + z)).testBit k = true ↔ rb (or8 (w * 256 + z)) ↑k
    exact ⟨fun h => (rb_at (tb_lt h bytes.2.1)).2 h, (·.2)⟩
  have : Pq c k j ↔ (or8 (w * 256 + z)).testBit (k - 1) ∨ (or8 (w * 256 + z)).testBit k := by
    rw [t, t]; refine ⟨fun ⟨x, y, p, q⟩ => ?_, by rintro (⟨y, p, q⟩ | ⟨y, p, q⟩) <;> exact ⟨_, y, p, by omega⟩⟩
    --> x✝ : Pq c k j;  x y : ℤ;  p : c x y;  q : x ≤ ↑k ∧ ↑k ≤ x + 1 ∧ y ≤ ↑j ∧ ↑j ≤ y + 1
    --> ⊢ (∃ y, c (↑(k - 1)) y ∧ y ≤ ↑j ∧ ↑j ≤ y + 1) ∨ ∃ y, c (↑k) y ∧ y ≤ ↑j ∧ ↑j ≤ y + 1
    have := i _ _ p; /-> this : inb a b x y -/ apply ω(x = (k - 1 : ℕ) ∨ x = k).imp <;> exact fun e => ⟨y, e ▸ p, q.2.2⟩
  simp only [this, bit_eq, ← ind_ite]; clear * -; /-> ⊢ min ((if (or8 (w * 256 + z)).testBit (k - 1) = true then 1 else 0) + if (or8 (w * 256 + z)).testBit k = true then 1 else 0) 1 = if (or8 (w * 256 + z)).testBit (k - 1) = true ∨ (or8 (w * 256 + z)).testBit k = true then 1 else 0 -/ split_ifs <;> simp_all
theorem QQ_split : QQ a b c = ∑ j ∈ range ((b + 1) / 2), QR a c j + ∑ j ∈ range ((b + 1) / 2), QR a (flp b c) j + if b % 2 = 0 then QR a c ((b + 1) / 2) else 0 := by
  have k (j) (h : j ∈ range ((b + 1) / 2)) : QR a (flp b c) j = QR a c (b - j) := sum_congr rfl fun i _ => congrArg ind (propext (exists_congr fun x =>
    (Equiv.subLeft (b - 1 : ℤ)).exists_congr fun y => and_congr_right' (by rw [mem_range] at h; rw [Equiv.subLeft_apply]; /-> j : ℕ;  h : j < (b + 1) / 2;  i : ℕ;  x✝ : i ∈ range (a + 1);  x y : ℤ  ⊢ x ≤ ↑i ∧ ↑i ≤ x + 1 ∧ y ≤ ↑j ∧ ↑j ≤ y + 1 ↔ x ≤ ↑i ∧ ↑i ≤ x + 1 ∧ ↑b - 1 - y ≤ ↑(b - j) ∧ ↑(b - j) ≤ ↑b - 1 - y + 1 -/ omega)))
  rw [sum_congr rfl k, QQ, ← sum_range_add_sum_Ico _ ω((b + 1) / 2 ≤ b + 1), add_assoc, range_eq_Ico, sum_Ico_reflect _ _ (by omega)]
  --> ⊢ ∑ k ∈ Ico 0 ((b + 1) / 2), QR a c k + ∑ k ∈ Ico ((b + 1) / 2) (b + 1), QR a c k = ∑ j ∈ Ico 0 ((b + 1) / 2), QR a c j + (∑ j ∈ Ico (b + 1 - (b + 1) / 2) (b + 1 - 0), QR a c j + …)
  congr 1; split_ifs
  --> h✝ : b % 2 = 0  ⊢ … = ∑ k ∈ …, QR a c k + QR a c ((b + 1) / 2)
  · rw [sum_eq_sum_Ico_succ_bot (by omega), add_comm]; congr 3; /-> ⊢ (b + 1) / 2 + 1 = b + 1 - (b + 1) / 2 -/ omega
  --> h✝ : ¬b % 2 = 0
  --> ⊢ ∑ k ∈ Ico ((b + 1) / 2) (b + 1), QR a c k = ∑ k ∈ Ico (b + 1 - (b + 1) / 2) (b + 1 - 0), QR a c k + 0
  · rw [add_zero]; congr 2; /-> ⊢ (b + 1) / 2 = b + 1 - (b + 1) / 2 -/ omega
theorem Mv.mr (h : Mv F) (p t z) : MF F a b f = hs F p 1 a b (mr t a f) + hs F p 0 a b (mr z a (flp b f)) := by
  rw [h.split p]; unfold RSA.mr; /-> ⊢ hs F p 1 a b f + hs F p 0 a b (flp b f) = hs F p 1 a b (if t % 2 = 0 then f else RSA.mir a f) + hs F p 0 a b (if z % 2 = 0 then flp b f else RSA.mir a (flp b f)) -/ split_ifs <;> simp only [h.mir]
theorem Closed.flp (h : Closed f) (b) : Closed (flp b f) := fun x y n =>
  have ⟨i, j, a, d, c⟩ := h _ _ n
  ⟨i, b - 1 - j, a, by omega, fun p q u v => c _ _ u (by omega)⟩
theorem Closed.mr (h : Closed f) (p a) : Closed (mr p a f) := by unfold RSA.mr; split_ifs; /-> h✝ : p % 2 = 0  ⊢ Closed f -/ exacts [h, (h.tr.flp a).tr]

theorem St.fini (s : St) (o : s.on) (e : v = s.v + P47) (h : Vl z s.x) (y : w = fini a i j s.l s.h v z)
    (N : ∀ n, Vl (spare (a % 16) a i j s.l n) (min n s.N : ℕ)) (l : w ≤ MAX) :
    (w / P16 : ℕ) = s.v + s.d + P47 ∧ w / 512 % 128 = s.e ∧ (w % 512 : ℕ) = s.k := by
  replace N (n) : Vl (if n = 0 then 0 else spare (a % 16) a i j s.l n) (min n s.N : ℕ) := by split_ifs with h; /-> h : n = 0  ⊢ Vl 0 ↑(min n s.N) -/ exacts [by simp [Vl, h], N n]
  simp only [fini.u] at y; replace N := N (lack (cap s.l) s.h z (worst s.h z) (mag s.l s.h z (worst s.h z)))
  --> N : Vl (if lack (cap s.l) s.h z (worst s.h z) (mag s.l s.h z (worst s.h z)) = 0 then 0 else spare (a % 16) a i j s.l (lack (cap s.l) s.h z (worst s.h z) (mag s.l s.h z (worst s.h z)))) ↑(min (lack (cap s.l) s.h z (worst s.h z) (mag s.l s.h z (worst s.h z))) s.N)
  generalize ite (lack _ _ _ _ _ = 0) 0 _ = m at y N
  --> m : ℕ;  N : Vl m ↑(min (lack (cap s.l) s.h z (worst s.h z) (mag s.l s.h z (worst s.h z))) s.N)
  split_ifs at y with c; swap; /-> y : w = 18446744073709551615 + 1 -/ omega
  obtain rfl := Nat.cast_injective (h c.1)
  --> h : Vl s.x ↑s.x
  --> N : Vl m ↑(min (lack (cap s.l) s.h s.x (worst s.h s.x) (mag s.l s.h s.x (worst s.h s.x))) s.N)
  obtain rfl := Nat.cast_injective (N c.2.2.2.2)
  --> N : Vl … ↑(min (lack (cap s.l) s.h s.x (worst s.h s.x) (mag s.l s.h s.x (worst s.h s.x))) s.N)
  rw [← St.e.u, ← St.w.u, ← St.c.u] at c y
  --> y : w = (v + (room s.c s.h s.x (worst s.h s.x) s.e + 400 * (s.w * hr s.h) - (worst s.h s.x + s.h / 1099511627776 * 1048576)) / (s.w * hr s.h) * s.w * 65536 - 400 * s.w * 65536) * 65536 + s.e * 512 + (room s.c s.h s.x (worst s.h s.x) s.e + 400 * (s.w * hr s.h) - (worst s.h s.x + s.h / 1099511627776 * 1048576)) / (s.w * hr s.h)
  have k := St.k.u s
  --> k : s.k = (↑(room s.c s.h s.x (worst s.h s.x) s.e + 400 * (s.w * hr s.h)) - ↑(worst s.h s.x + s.h / 1099511627776 * 1048576)) / ↑(s.w * hr s.h)
  have : s.e < 128 := by rw [St.e.u, mag.u]; /-> ⊢ lg (min ((worst s.h s.x + s.x / 64 % 2147483648 - s.h / 1099511627776 * 1048576) / (hn s.h * th s.l)) 1048576) % 128 < 128 -/ omega
  rw [← Nat.cast_sub c.2.1, ← Int.natCast_div] at k
  --> k : s.k = ↑((… + 400 * (s.w * hr s.h) - …) / (s.w * hr s.h))
  generalize _ / (s.w * _) = n at c y k
  --> n : ℕ
  --> c : s.x ≤ 18446744073709551615 ∧ worst s.h s.x + s.h / 1099511627776 * 1048576 ≤ room s.c s.h s.x (worst s.h s.x) s.e + 400 * (s.w * hr s.h) ∧ n < 512 ∧ 400 * s.w * 65536 ≤ v + n * s.w * 65536 ∧ min (lack (cap s.l) s.h s.x (worst s.h s.x) s.e) s.N ≤ 18446744073709551615
  --> y : w = (v + n * s.w * 65536 - 400 * s.w * 65536) * 65536 + s.e * 512 + n;  k : s.k = ↑n
  rw [St.d.u, if_pos o, k, sub_mul, ← Nat.cast_mul]; replace c := c.2.2; /-> c : n < 512 ∧ 400 * s.w * 65536 ≤ v + n * s.w * 65536 ∧ min (lack (cap s.l) s.h s.x (worst s.h s.x) s.e) s.N ≤ 18446744073709551615  ⊢ ↑(w / 65536) = s.v + (↑(n * s.w) - 400 * ↑s.w) * 65536 + 140737488355328 ∧ w / 512 % 128 = s.e ∧ ↑(w % 512) = ↑n -/ and_intros <;> omega

variable [H : Fact Facts]

section
variable (C : Cx g L a b c n i t z) (l : m < 2)
include C l

theorem Cx.hd : hd (2 * n + m) = ∑ j ∈ range ((b + 1) / 2), QR a c j + 256 * hs hm 2 m a b c := by
  simp only [hd.u, ω((2 * n + m) / 2 = n ∧ (2 * n + m) % 2 = m), C.mv.1 ▸ C.T.half.2.2.1, area.u, C.e, mul_comm n, pw.u]
  --> ⊢ (∑ x ∈ range ((b + 1) / 2), xq (mask (2 * n) / 2 ^ (8 * (x - 1)) % 256 * 256 + mask (2 * n) / 2 ^ (8 * x) % 256) + 256 * ∑ x ∈ range 216, if knd ((16 * a + b) * 1024 + 512 + x) % 3 ≠ 1 ∧ side ((16 * a + b) * 1024 + 512 + x) ≤ m then hw (knd ((16 * a + b) * 1024 + 512 + x)) * Numerics.amp n ((16 * a + b) * 1024 + 512 + x) else 0) = …
  refine congrArg₂ _ ?_ ?_
  --> ⊢ … = ∑ j ∈ range ((b + 1) / 2), QR a c j
  · refine sum_congr rfl fun j h => xq_eq ⟨by omega, C.l.1⟩ (fun _ _ => C.inb) fun x => ?_
    --> j : ℕ;  h : j ∈ range ((b + 1) / 2);  x : ℤ
    --> ⊢ rb (mask (2 * n) / 2 ^ (8 * (j - 1)) % 256) x ∨ rb (mask (2 * n) / 2 ^ (8 * j) % 256) x ↔ c x (↑j - 1) ∨ c x ↑j
    have k (j) (h : 2 * j < b) : rb (mask (2 * n) / 2 ^ (8 * j) % 256) x ↔ c x j := by
      rw [rb_mod, rb_row (by have := C.l; omega), ← C.id.1]; /-> ⊢ cf (mask (idn t)) x ↑j ↔ c x ↑j -/ exact ⟨C.T.s.2 _ _, fun p => C.T.s.1 (C.co.symm ▸ p) (by omega)⟩
    rw [mem_range] at h; rw [k _ (by omega), k _ (by omega)]
    --> h : j < (b + 1) / 2  ⊢ c x ↑(j - 1) ∨ c x ↑j ↔ c x (↑j - 1) ∨ c x ↑j
    cases j <;> simp; /-> h : 0 < (b + 1) / 2  ⊢ c x (-1) → c x 0 -/ exact fun p => absurd (C.inb p) (by omega)
  --> ⊢ (256 * …) = 256 * hs hm 2 m a b c
  refine congrArg _ (C.sum le_rfl fun u v h => ?_)
  --> u v : ℕ;  h : u < 12 ∧ 12 * v + u < 216
  --> ⊢ (if knd ((16 * a + b) * 1024 + 512 + (12 * v + u)) % 3 ≠ 1 ∧ side ((16 * a + b) * 1024 + 512 + (12 * v + u)) ≤ m then hw (knd ((16 * a + b) * 1024 + 512 + (12 * v + u))) * Numerics.amp n ((16 * a + b) * 1024 + 512 + (12 * v + u)) else 0) = if Mo a b u v then if 2 * px b v 2 ≤ b + 2 + m then hm a b u v c else 0 else 0
  have d : Cd ((16 * a + b) * 1024 + 512 + (12 * v + u)) a b 2 u v := ⟨C.1.1, C.fm, by omega⟩
  simp only [side.u, d.d, hm, hw.u]
  --> ⊢ (if kind a b u v % 3 ≠ 1 ∧ 2 * px b v 2 - b - 2 ≤ m then (if kind a b u v = 0 then 1 else if kind a b u v = 2 then 65536 else if kind a b u v = 3 then 4294967296 else 0) * … else 0) = if Mo a b u v then if 2 * px b v 2 ≤ b + 2 + m then (if kind a b u v = 0 then 1 else if kind a b u v = 2 then 65536 else if kind a b u v = 3 then 4294967296 else 0) * rt a b u v c else 0 else 0
  have := (C.amp d ·); rw [mo_iff] at this ⊢; clear * - this l; /-> this : kind a b u v ≠ 4 → 2 * px b v 2 ≤ b + 3 ∧ (2 < 2 → rng a u + rng b v = 0) → Numerics.amp n ((16 * a + b) * 1024 + 512 + (12 * v + u)) = am 2 a b u v c  ⊢ … = if kind a b u v ≠ 4 then … else 0 -/ gr [am]

theorem Cx.lins (M : (j = 0 → b % 2 = 1) ∧ (j = 1 → 4 < b)) : Vl (lins L j n i m) (P60 + ∑ p ∈ range 4, hs (tm VV p) p m a b c) := by
  have := C.T.walk (k := 2 + m) C.fm C.mv.1 (by omega) (RSA.lin L j (i * 104) ·) (· / 1024 % 1024 + 512) P47 (vl VV · a b · · c) (-vl VV · a b · · c) (tm VV · a b · · c)
    (fun {r p u v} h => ?_) (fun h h' o e => by simp [C.same h h' o.2.2 e]) fun {r p u v} h x y w e o => ?_
  --> this : Vl (walk n (2 + m) fun x => RSA.lin L j (i * 104) x) (↑(walk n (2 + m) fun x => x / 1024 % 1024 + 512) * 140737488355328 + ∑ p ∈ range 4, ms a b fun u v => if Wa a b (2 + m) p u v then tm VV p a b u v c else 0)
  · have e (p u v) (o : Mo a b u v) : (if Wa a b (2 + m) p u v then tm VV p a b u v c else 0) = if 2 * px b v p ≤ b + 2 + m then tm VV p a b u v c else 0 := by have := @tc_zero a b u v p c o; clear * - l this; /-> this : sg (kind a b u v) p = 0 ∨ 2 ≤ p ∧ mx a b u v ≠ 0 → tc p a b u v c = 0 -/ gr [tm]
    simp only [fun p => ms_congr (e p)] at this
    --> this : Vl … (… + ∑ x ∈ range 4, ms a b fun u v => if 2 * px b v x ≤ b + 2 + m then tm VV x a b u v c else 0)
    simp only [lins.u, hk.u, ω((2 * n + m) / 2 = n ∧ (2 * n + m) % 2 = m), hs]; unfold Vl at *; /-> this : … ≤ 18446744073709551615 → ↑(walk n (2 + m) fun x => RSA.lin L j (i * 104) x) = … + …  ⊢ (long) -/ split_ifs <;> omega
  --> r p u v : ℕ;  h : At a b (2 + m) r p u v
  --> ⊢ ∃ x y, (coef n r = x + y * 1048576 ∧ x < 128 ∧ y < 128) ∧ tm VV p a b u v c = ↑x * vl VV p a b u v c + ↑y * -vl VV p a b u v c
  · have ⟨x, y, e, q⟩ := C.cof h (by omega)
    --> x y : ℕ;  e : coef n r = x + y * 1048576 ∧ x < 128 ∧ y < 128;  q : tc p a b u v c = ↑x - ↑y
    exact ⟨x, y, e, by simp only [tm, q]; /-> ⊢ (↑x - ↑y) * vl VV p a b u v c = ↑x * vl VV p a b u v c + ↑y * -vl VV p a b u v c -/ ring⟩
  --> r p u v : ℕ;  h : At a b (2 + m) r p u v;  x y w : ℕ;  e : w = pack n r x y
  --> o : coef n r ≠ 0 ∧ w ≤ 18446744073709551615
  --> ⊢ Vl (nz (fun x => RSA.lin L j (i * 104) x) w) (↑(nz (fun x => x / 1024 % 1024 + 512) w) * 140737488355328 + (↑x * vl VV p a b u v c + ↑y * -vl VV p a b u v c))
  simp only [pack.u, h.i, if_pos ω(2 + m < 4)] at e
  --> e : w = if dest n r = 1 then 18446744073709551615 + 1 else if x = y ∨ dest n r = 0 then 0 else if y < x + 512 ∧ x < y + 512 then keyw n r + (512 + x - y) * 1024 else 18446744073709551615 + 1
  split_ifs at e with _ q; omega; rotate_right; /-> _ : ¬dest n r = 1;  q : ¬(x = y ∨ dest n r = 0);  h✝ : ¬(y < x + 512 ∧ x < y + 512);  e : w = 18446744073709551615 + 1 -/ omega
  --> _ : ¬dest n r = 1;  q : x = y ∨ dest n r = 0;  e : w = 0
  · suffices x = y ∨ vl VV p a b u v c = 0 by rcases this with h | h <;> simp [e, nz, Vl, h]
    rw [dest.u, C.mv.2.1] at q
    --> q : x = y ∨ idn (MV t (code r)) = 0
    exact q.imp_right fun q => (C.rp h).1.elim (fun h => VV_em (h.2 ((low h.1).1 ▸ q))) fun h => by have := h.1.half.1; /-> q : idn (MV t (code r)) = 0;  h : Va (a - cut a u) (hb b v) (MV t (code r)) ∧ Btw (a - cut a u) (b - cut b v) (hb b v) (nx p a b u v c) (cm (MV t (code r)));  this : 2 ≤ idn (MV t (code r))  ⊢ vl VV p a b u v c = 0 -/ omega
  --> _ : ¬dest n r = 1;  q : ¬(x = y ∨ dest n r = 0);  h✝ : y < x + 512 ∧ x < y + 512
  --> e : w = keyw n r + (512 + x - y) * 1024
  have ⟨d, k⟩ := C.lin h (by omega) e M
  --> d : w / 1024 % 1024 = 512 + x - y
  --> k : Vl (RSA.lin L j (i * 104) w) ((↑(512 + x - y) + 512) * 140737488355328 + (↑(512 + x - y) - 512) * vl VV p a b u v c)
  simp only [nz, if_neg ω(w ≠ 0), d]; convert k using 1
  --> ⊢ ↑(512 + x - y + 512) * 140737488355328 + … = (↑(512 + x - y) + 512) * 140737488355328 + (↑(512 + x - y) - 512) * vl VV p a b u v c
  rw [Nat.cast_add, Nat.cast_sub (by omega)]; push_cast; /-> ⊢ (512 + ↑x - ↑y + 512) * 140737488355328 + … = (512 + ↑x - ↑y + 512) * 140737488355328 + (512 + ↑x - ↑y - 512) * vl VV p a b u v c -/ ring

omit l in
theorem Cx.walk {k G G' K} (l : 4 ≤ k ∧ k < 8) (P Q : Prop → ℕ → ℤ → ℤ) (h0 : ∀ j y, P False j y = 0 ∧ Q False j y = 0) (h1 : 6 ≤ k → P = 0)
    (h2 : ∀ (w x y j : ℕ) (V : ℤ) o, let Z := Numerics.mv (i * 104 % P32 + w % 256)
      (w / 1024 % 4096 = (if k < 6 then x else j) ∧ w / P37 % 32 = y) ∧ (w / 256 % 2 = 0 ∨ pst (w / P32 % 32 * 256 + Z / P17 % 32) / 2 % 2 = 1 ↔ o) ∧
      (L (addr w Z) ≤ MAX → (L (addr w Z) / P16 : ℕ) = V + P47) → (∃ u v, j = 12 * v + u ∧ kind a b u v = 3 ∧ o = Po a b u v c ∧ V = vl VV 0 a b u v c) →
      Vl (G w) ((G' w : ℕ) * K + (x * P o (k / 6 * j) V + y * Q o (k / 6 * j) V))) :
    Vl (walk n k G) (walk n k G' * K + ms a b fun u v => if 2 * px b v 2 ≤ b + 2 + k % 2 ∧ kind a b u v = 3 then
      rt a b u v c * P (Po a b u v c) (k / 6 * (12 * v + u)) (vl VV 0 a b u v c) + Q (Po a b u v c) (k / 6 * (12 * v + u)) (vl VV 0 a b u v c) else 0) := by
  let D (P : Prop → ℕ → ℤ → ℤ) p u v := P (Po a b u v c) (k / 6 * (12 * v + u)) (vl VV p a b u v c)
  convert C.T.walk (k := k) C.fm C.mv.1 (by omega) G G' K (D P) (D Q) (fun p u v => rt a b u v c * D P p u v + D Q p u v)
    (fun h => ?_) (fun h h' o e => ?_) fun {r p u v} h x y w e o => ?_ using 2
  --> ⊢ (ms a b …) = ∑ p ∈ range 4, ms a b fun u v => if Wa a b k p u v then ↑(rt a b u v c) * D P p u v + D Q p u v else 0
  · simp [sum_range_succ, Wa, l.1, l.1.not_gt, ms, D, vl_two]
  --> h : At a b k z✝ p✝ u✝ v✝
  --> ⊢ ∃ x y, (coef n z✝ = x + y * 1048576 ∧ x < 128 ∧ y < 128) ∧ ↑(rt a b u✝ v✝ c) * D P p✝ u✝ v✝ + D Q p✝ u✝ v✝ = ↑x * D P p✝ u✝ v✝ + ↑y * D Q p✝ u✝ v✝
  · obtain ⟨e, p⟩ | ⟨e, -⟩ := C.fr h l.1
    --> e : coef n z✝ = 0;  p : ¬Po a b u✝ v✝ c
    exacts [⟨0, 0, by omega, by simp [D, p, h0]⟩, ⟨_, 1, ⟨by rw [e], rt_lt .., by simp⟩, by simp⟩]
  --> h : At a b k y✝ p✝ u✝ v✝;  h' : At a b k z✝ q✝ r✝ s✝
  --> o : coef n y✝ ≠ 0 ∧ coef n z✝ ≠ 0 ∧ dest n z✝ ≠ 1;  e : Ky n y✝ z✝
  --> ⊢ D P p✝ u✝ v✝ = D P q✝ r✝ s✝ ∧ D Q p✝ u✝ v✝ = D Q q✝ r✝ s✝
  · have x := ((C.fr h l.1).resolve_left (o.1 ·.1)).2 0 0 _ (by simp) rfl
    have y := ((C.fr h' l.1).resolve_left (o.2.1 ·.1)).2 0 0 _ (by simp) rfl
    rw [e.2.2.1] at x; have := x.1.1.symm.trans y.1.1
    --> this : (if k < 6 then 0 else 12 * v✝ + u✝) = if k < 6 then 0 else 12 * s✝ + r✝
    simp only [D, C.same h h' o.2.2 e, x.2.1.symm.trans y.2.1]
    --> ⊢ P (Po a b r✝ s✝ c) (k / 6 * (12 * v✝ + u✝)) (vl VV q✝ a b r✝ s✝ c) = P (Po a b r✝ s✝ c) (k / 6 * (12 * s✝ + r✝)) (vl VV q✝ a b r✝ s✝ c) ∧ Q (Po a b r✝ s✝ c) (k / 6 * (12 * v✝ + u✝)) (vl VV q✝ a b r✝ s✝ c) = Q (Po a b r✝ s✝ c) (k / 6 * (12 * s✝ + r✝)) (vl VV q✝ a b r✝ s✝ c)
    split_ifs at this; /-> h✝ : k < 6;  this : 0 = 0 -/ exacts [by simp [ω(k / 6 = 0)], by simp [this]]
  --> r p u v : ℕ;  h : At a b k r p u v;  x y w : ℕ;  e : w = pack n r x y
  --> o : coef n r ≠ 0 ∧ w ≤ 18446744073709551615
  --> ⊢ Vl (nz G w) (↑(nz G' w) * K + (↑x * D P p u v + ↑y * D Q p u v))
  simp only [pack.u, h.i, if_neg l.1.not_gt] at e
  --> e : w = if dest n r = 1 then 18446744073709551615 + 1 else if x < 4096 ∧ y < 32 then keyw n r + (if k < 6 then x else 0) * 1024 + y * 137438953472 else 18446744073709551615 + 1
  split at e; omega; split at e; swap; /-> h✝¹ : ¬dest n r = 1;  h✝ : ¬(x < 4096 ∧ y < 32);  e : w = 18446744073709551615 + 1 -/ omega
  --> h✝¹ : ¬dest n r = 1;  h✝ : x < 4096 ∧ y < 32
  --> e : w = keyw n r + (if k < 6 then x else 0) * 1024 + y * 137438953472
  unfold nz; split_ifs
  --> h✝ : w = 0  ⊢ Vl 0 (↑0 * K + (↑x * D P p u v + ↑y * D Q p u v))
  · split_ifs at e; /-> h✝ : k < 6;  e : w = keyw n r + x * 1024 + y * 137438953472 -/ exacts [by simp [Vl, ω(x = 0 ∧ y = 0)], by simp [Vl, ω(y = 0), D, h1 (by omega)]]
  --> h✝ : ¬w = 0  ⊢ Vl (G w) (↑(G' w) * K + (↑x * D P p u v + ↑y * D Q p u v))
  obtain ⟨q, rfl⟩ : kind a b u v = 3 ∧ p = 2 := by have := h.w; /-> this : Wa a b k p u v -/ omega
  --> ⊢ Vl (G w) (↑(G' w) * K + (↑x * D P 2 u v + ↑y * D Q 2 u v))
  exact h2 _ _ _ _ _ _ (((C.fr h l.1).resolve_left (o.1 ·.1)).2 x y w ‹_› e) ⟨u, v, rfl, q, rfl, rfl⟩

theorem Cx.frs {V : ℤ} (e : v = V + P47 ∧ v < P48) : Vl (frs L n i m v) (hs (xm VV (V / P16)) 2 m a b c : ℕ) := by
  simp only [frs.u]
  --> ⊢ Vl (RSA.walk n (4 + m) fun w => RSA.fr L (i * 104) (v / 65536 % 4294967296) w) ↑(hs (xm VV (V / 65536)) 2 m a b c)
  convert C.walk (k := 4 + m) (G := RSA.fr L (i * 104) (v / P16 % P32)) (G' := 0) (K := 0) (by omega) (fun o _ y => if o then 64 * (y / P16 + P20 - V / P16).toNat else 0)
    (fun o _ y => if o then (V / P16 - y / P16).toNat * P37 + 1 else 0) (by simp) (by omega) (fun w x y j Y o ⟨d, p, q⟩ _ => ?_) using 1
  --> ⊢ ↑(hs (xm VV (V / 65536)) 2 m a b c) = ↑(RSA.walk n (4 + m) 0) * 0 + ms a b fun u v => if 2 * px b v 2 ≤ b + 2 + (4 + m) % 2 ∧ kind a b u v = 3 then (↑(rt a b u v c) * if Po a b u v c then 64 * ↑(vl VV 0 a b u v c / 65536 + 1048576 - V / 65536).toNat else 0) + if Po a b u v c then ↑(V / 65536 - vl VV 0 a b u v c / 65536).toNat * 137438953472 + 1 else 0 else 0
  · rw [mul_zero, zero_add, hs, ms, Nat.cast_sum]; refine sum_congr rfl fun _ _ => ?_
    --> x✝¹ : ℕ × ℕ;  x✝ : x✝¹ ∈ MS a b
    --> ⊢ ↑(if 2 * px b x✝¹.2 2 ≤ b + 2 + m then xm VV (V / 65536) a b x✝¹.1 x✝¹.2 c else 0) = (fun u v => …) x✝¹.1 x✝¹.2
    simp only [xm, ω((4 + m) % 2 = m), ite_and]; split_ifs <;> push_cast [-Int.ofNat_toNat] <;> ring
  --> w x y j : ℕ;  Y : ℤ;  o : Prop
  --> x✝¹ : ((w / 1024 % 4096 = if 4 + m < 6 then x else j) ∧ w / 137438953472 % 32 = y) ∧ (w / 256 % 2 = 0 ∨ pst (w / 4294967296 % 32 * 256 + Numerics.mv (i * 104 % 4294967296 + w % 256) / 131072 % 32) / 2 % 2 = 1 ↔ o) ∧ (L (addr w (Numerics.mv (i * 104 % 4294967296 + w % 256))) ≤ 18446744073709551615 → ↑(L (addr w (Numerics.mv (i * 104 % 4294967296 + w % 256))) / 65536) = Y + 140737488355328)
  --> x✝ : ∃ u v, j = 12 * v + u ∧ kind a b u v = 3 ∧ o = Po a b u v c ∧ Y = vl VV 0 a b u v c
  --> d : (w / 1024 % 4096 = if 4 + m < 6 then x else j) ∧ w / 137438953472 % 32 = y
  --> p : w / 256 % 2 = 0 ∨ pst (w / 4294967296 % 32 * 256 + Numerics.mv (i * 104 % 4294967296 + w % 256) / 131072 % 32) / 2 % 2 = 1 ↔ o
  --> q : L (addr w (Numerics.mv (i * 104 % 4294967296 + w % 256))) ≤ 18446744073709551615 → ↑(L (addr w (Numerics.mv (i * 104 % 4294967296 + w % 256))) / 65536) = Y + 140737488355328
  --> ⊢ Vl (RSA.fr L (i * 104) (v / 65536 % 4294967296) w) (↑(0 w) * 0 + ((↑x * if o then 64 * ↑(Y / 65536 + 1048576 - V / 65536).toNat else 0) + ↑y * if o then ↑(V / 65536 - Y / 65536).toNat * 137438953472 + 1 else 0))
  simp only [fr.u, Nat.mod_mod, d, p, if_pos ω(4 + m < 6)]; generalize L _ = U at q ⊢; clear * - q e
  --> U : ℕ;  q : U ≤ 18446744073709551615 → ↑(U / 65536) = Y + 140737488355328
  --> ⊢ Vl (if o then if U ≤ 18446744073709551615 then y * ((max (v / 65536 % 4294967296) (U / 4294967296) - U / 4294967296) * 137438953472 + 1) + x * 64 * (max (U / 4294967296 + 1048576) (v / 65536 % 4294967296) - v / 65536 % 4294967296) else 18446744073709551615 + 1 else 0) …
  split_ifs with _ h; swap; /-> _ : o;  h : ¬U ≤ 18446744073709551615  ⊢ Vl (18446744073709551615 + 1) (↑(0 w) * 0 + (↑x * (64 * …) + ↑y * (… + 1))) -/ exact fun _ => by omega
  swap; /-> _ : ¬o  ⊢ Vl 0 (↑(0 w) * 0 + (↑x * 0 + ↑y * 0)) -/ simp [Vl]
  --> _ : o;  h : U ≤ 18446744073709551615  ⊢ Vl (… + …) (↑(0 w) * 0 + (↑x * (64 * …) + ↑y * (… + 1)))
  replace q := q h
  --> q : ↑(U / 65536) = Y + 140737488355328
  rw [ω(max (v / P16 % P32) (U / P32) - U / P32 = (V / P16 - Y / P16).toNat), ω(max (U / P32 + P20) (v / P16 % P32) - v / P16 % P32 = (Y / P16 + P20 - V / P16).toNat)]
  --> ⊢ Vl (y * ((V / 65536 - Y / 65536).toNat * 137438953472 + 1) + x * 64 * …) (↑(0 w) * 0 + (↑x * (64 * ↑(Y / 65536 + 1048576 - V / 65536).toNat) + …))
  intro; push_cast; /-> a✝ : y * ((V / 65536 - Y / 65536).toNat * 137438953472 + 1) + x * 64 * (Y / 65536 + 1048576 - V / 65536).toNat ≤ 18446744073709551615  ⊢ … + ↑x * 64 * ↑(Y / 65536 + 1048576 - V / 65536).toNat = ↑(0 w) * 0 + (↑x * (64 * ↑(Y / 65536 + 1048576 - V / 65536).toNat) + ↑y * (↑(V / 65536 - Y / 65536).toNat * 137438953472 + 1)) -/ ring

theorem Cx.evs (h : Closed f) (e : core a b f = c) (V : v ≤ MAX ∧ (v / P16 : ℕ) = VV a b f + P47)
    (hA : ∀ u v : ℕ, RSA.inb (a + 2) (b + 2) (u - 1) (v - 1) → (A (12 * v + u) = 0 ↔ ¬ f (u - 2) (v - 2))) : Vl (evs L A n i m v) (P56 + hs ev 2 m a b f) := by
  simp only [evs.u]; generalize hG : (fun w : ℕ => ite (A (w / 1024 % 256) = 0) _ _) = G
  --> G : ℕ → ℕ
  --> hG : (fun w => if A (w / 1024 % 256) = 0 then 9007199254740992 else if L (addr w (Numerics.mv (i * 104 % 4294967296 + w % 256))) ≤ 18446744073709551615 then 9007199254740992 + w / 137438953472 % 32 * (L (addr w (Numerics.mv (i * 104 % 4294967296 + w % 256))) / 65536) - w / 137438953472 % 32 * (v / 65536) else 18446744073709551615 + 1) = G
  --> ⊢ Vl (if (off (n * 8 + 7 + m) - off (n * 8 + 6)) * 9007199254740992 ≤ RSA.walk n (6 + m) G + 72057594037927936 ∧ RSA.walk n (6 + m) G + 72057594037927936 ≤ 18446744073709551615 then RSA.walk n (6 + m) G + 72057594037927936 - (off (n * 8 + 7 + m) - off (n * 8 + 6)) * 9007199254740992 else 18446744073709551615 + 1) …
  have := C.walk (k := 6 + m) (G := G) (G' := 1) (K := P53) (by omega) 0 (fun o j y => if o ∧ A j ≠ 0 then y - VV a b f else 0) (by simp) (by simp) ?_
  --> this : Vl (RSA.walk n (6 + m) G) (↑(RSA.walk n (6 + m) 1) * 9007199254740992 + ms a b fun u v => if 2 * px b v 2 ≤ b + 2 + (6 + m) % 2 ∧ kind a b u v = 3 then ↑(rt a b u v c) * 0 (Po a b u v c) ((6 + m) / 6 * (12 * v + u)) (vl VV 0 a b u v c) + if Po a b u v c ∧ A ((6 + m) / 6 * (12 * v + u)) ≠ 0 then vl VV 0 a b u v c - VV a b f else 0 else 0)
  · rw [show RSA.walk n (6 + m) 1 = off (n * 8 + 7 + m) - off (n * 8 + 6) by interval_cases m <;> simp [walk.u, start.u], show ms a b _ = hs ev 2 m a b f from ms_congr fun u v o => ?_] at this
    --> this : Vl (RSA.walk n (6 + m) G) (↑(off (n * 8 + 7 + m) - off (n * 8 + 6)) * 9007199254740992 + hs ev 2 m a b f)
    · unfold Vl at *; split_ifs <;> omega
    --> V : v✝ ≤ 18446744073709551615 ∧ ↑(v✝ / 65536) = VV a b f + 140737488355328
    --> hG : (fun w => if A (w / 1024 % 256) = 0 then 9007199254740992 else if … then … - w / 137438953472 % 32 * (v✝ / 65536) else 18446744073709551615 + 1) = G
    --> this : Vl (RSA.walk n (6 + m) G) (↑(off (n * 8 + 7 + m) - off (n * 8 + 6)) * 9007199254740992 + …)
    --> u : ℕ;  o : Mo a b u v
    --> ⊢ (if 2 * px b v 2 ≤ b + 2 + (6 + m) % 2 ∧ kind a b u v = 3 then ↑(rt a b u v c) * 0 (Po a b u v c) ((6 + m) / 6 * (12 * v + u)) (vl VV 0 a b u v c) + if Po a b u v c ∧ A ((6 + m) / 6 * (12 * v + u)) ≠ 0 then vl VV 0 a b u v c - VV a b f else 0 else 0) = if 2 * px b v 2 ≤ b + 2 + m then ev a b u v f else 0
    by_cases k : kind a b u v = 3; swap; /-> k : ¬kind a b u v = 3 -/ simp [ev, k]
    --> k : kind a b u v = 3
    have := hA u v (by have := o.x; have := o.y; have := o.k; /-> this✝¹ : Ax a u;  this✝ : Ax b v;  this : (rng a u + rng b v = 0 ∧ kind a b u v = 0 ∧ cut a u + cut b v = 0 ∨ kind a b u v = 1 ∧ 0 < cut a u + cut b v) ∨ 0 < rng a u + rng b v ∧ cut a u + cut b v = 0 ∧ 2 ≤ kind a b u v ∧ kind a b u v + fam (a + rng a u) (b + rng b v) = 3  ⊢ RSA.inb (a + 2) (b + 2) (↑u - 1) (↑v - 1) -/ omega)
    --> this : A (12 * v + u) = 0 ↔ ¬f (↑u - 2) (↑v - 2)
    rw [ev, ← (o.core f).1, dl, o.vl (by omega), VV_core core_core]
    --> ⊢ … = if 2 * px b v 2 ≤ b + 2 + m then if kind a b u v = 3 ∧ Po a b u v (core a b f) ∧ Si a b u v f then vl VV 0 a b u v (core a b f) - VV a b f else 0 else 0
    simp only [ω((6 + m) % 2 = m ∧ (6 + m) / 6 = 1)]; /-> ⊢ (if 2 * px b v 2 ≤ b + 2 + m ∧ kind a b u v = 3 then … + if Po a b u v c ∧ A (1 * (12 * v + u)) ≠ 0 then vl VV 0 a b u v c - VV a b f else 0 else 0) = … -/ simp [k, e, this, Si, o.nx (by omega)]
  rintro w x y _ _ _ Z ⟨⟨d, r⟩, -, q⟩ ⟨u, s, rfl, k, rfl, rfl⟩
  --> w x y Z : ℕ;  r : w / 137438953472 % 32 = y;  u s : ℕ
  --> d : w / 1024 % 4096 = if 6 + m < 6 then x else 12 * s + u;  k : kind a b u s = 3
  --> q : L (addr w Z) ≤ 18446744073709551615 → ↑(L (addr w Z) / 65536) = vl VV 0 a b u s c + 140737488355328
  --> ⊢ Vl (G w) (↑(1 w) * 9007199254740992 + (↑x * 0 (Po a b u s c) ((6 + m) / 6 * (12 * s + u)) (vl VV 0 a b u s c) + ↑y * if Po a b u s c ∧ A ((6 + m) / 6 * (12 * s + u)) ≠ 0 then vl VV 0 a b u s c - VV a b f else 0))
  have o : Mo a b u s := mo_iff.2 (by omega)
  rw [if_neg (by omega)] at d
  --> d : w / 1024 % 4096 = 12 * s + u
  have := hA u s (by have := o.x; have := o.y; have := o.k; /-> this✝¹ : Ax a u;  this✝ : Ax b s;  this : (rng a u + rng b s = 0 ∧ kind a b u s = 0 ∧ cut a u + cut b s = 0 ∨ kind a b u s = 1 ∧ 0 < cut a u + cut b s) ∨ 0 < rng a u + rng b s ∧ cut a u + cut b s = 0 ∧ 2 ≤ kind a b u s ∧ kind a b u s + fam (a + rng a u) (b + rng b s) = 3  ⊢ RSA.inb (a + 2) (b + 2) (↑u - 1) (↑s - 1) -/ omega)
  --> this : A (12 * s + u) = 0 ↔ ¬f (↑u - 2) (↑s - 2)
  have t := o.touch h
  --> C : Cx g L a b c n i t✝ z
  --> t : dl VV a b u s f = 0 ∨ rt a b u s f = rt a b u s (core a b f) ∧ (Si a b u s f → (kind a b u s < 2 ∧ mx a b u s = 0 → Si a b u s (core a b f)) ∧ (kind a b u s = 3 → Po a b u s (core a b f)))
  rw [← (o.core f).1, dl, o.vl (by omega), VV_core core_core, e] at t
  --> t : vl VV 0 a b u s c - VV a b f = 0 ∨ rt a b u s f = rt a b u s c ∧ (Si a b u s f → (kind a b u s < 2 ∧ mx a b u s = 0 → Si a b u s c) ∧ (kind a b u s = 3 → Po a b u s c))
  simp only [Si, o.nx (by omega), Z] at t q
  --> q : L (addr w (Numerics.mv (i * 104 % 4294967296 + w % 256))) ≤ 18446744073709551615 → ↑(L (addr w (Numerics.mv (i * 104 % 4294967296 + w % 256))) / 65536) = vl VV 0 a b u s c + 140737488355328
  --> t : vl VV 0 a b u s c - VV a b f = 0 ∨ rt a b u s f = rt a b u s c ∧ (f (↑u - 2) (↑s - 2) → (kind a b u s < 2 ∧ mx a b u s = 0 → c (↑u - 2) (↑s - 2)) ∧ (kind a b u s = 3 → Po a b u s c))
  simp only [← hG, r, show w / 1024 % 256 = 12 * s + u by have := o.l; have := C.l; omega, ω((6 + m) / 6 = 1), one_mul, Pi.one_apply, Pi.zero_apply]
  --> ⊢ Vl (if A (12 * s + u) = 0 then 9007199254740992 else if L (addr w (Numerics.mv (i * 104 % 4294967296 + w % 256))) ≤ 18446744073709551615 then 9007199254740992 + y * (L (addr w (Numerics.mv (i * 104 % 4294967296 + w % 256))) / 65536) - y * (v / 65536) else 18446744073709551615 + 1) (↑1 * 9007199254740992 + (↑x * 0 + ↑y * if Po a b u s c ∧ A (12 * s + u) ≠ 0 then vl VV 0 a b u s c - VV a b f else 0))
  generalize L _ = U at q ⊢; generalize vl VV 0 a b u s c = Y at *
  --> U : ℕ;  Y : ℤ;  t : Y - VV a b f = 0 ∨ …
  --> q : U ≤ 18446744073709551615 → ↑(U / 65536) = Y + 140737488355328
  --> ⊢ Vl (if A (12 * s + u) = 0 then 9007199254740992 else if U ≤ 18446744073709551615 then 9007199254740992 + y * (U / 65536) - y * (v / 65536) else 18446744073709551615 + 1) (↑1 * 9007199254740992 + (↑x * 0 + ↑y * if Po a b u s c ∧ A (12 * s + u) ≠ 0 then Y - VV a b f else 0))
  by_cases z : A (12 * s + u) = 0; /-> C : Cx g L a b c n i t✝ z✝;  z : A (12 * s + u) = 0 -/ simp [z, Vl]
  --> C : Cx g L a b c n i t✝ z✝;  z : ¬A (12 * s + u) = 0
  rw [if_neg z]; split; swap; /-> h✝ : ¬U ≤ 18446744073709551615  ⊢ Vl (18446744073709551615 + 1) … -/ exact fun _ => by omega
  --> h✝ : U ≤ 18446744073709551615  ⊢ Vl (9007199254740992 + y * (U / 65536) - y * (v / 65536)) …
  intro; rw [Nat.cast_sub ((Nat.mul_le_mul ω(y ≤ 32) ω(v / P16 ≤ P48)).trans (by omega)), Nat.cast_add, Nat.cast_mul, Nat.cast_mul, q ‹_›, V.2,
    ite_eq_left_iff.2 fun n => (t.resolve_right fun t => n ⟨(t.2 (not_not.1 (mt this.2 z))).2 k, z⟩).symm]
  --> a✝ : 9007199254740992 + y * (U / 65536) - y * (v / 65536) ≤ 18446744073709551615
  --> ⊢ ↑9007199254740992 + ↑y * (Y + 140737488355328) - ↑y * (VV a b f + 140737488355328) = ↑1 * 9007199254740992 + (↑x * 0 + ↑y * (Y - VV a b f))
  push_cast; /-> ⊢ 9007199254740992 + ↑y * (Y + 140737488355328) - ↑y * (VV a b f + 140737488355328) = 9007199254740992 + (↑x * 0 + ↑y * (Y - VV a b f)) -/ ring
end

theorem Vb.ex (Z : Vb a b f z) (t) : ∃ w, Vb a b (RSA.mr t a f) w ∧ idn w = 2 * (idn z / 2) + (t + z) % 2 := by
  obtain ⟨w, e⟩ : ∃ w, w % P17 / 2 = z % P17 / 2 ∧ rank w = rank z ∧ (z + w) % 2 = t % 2 := ⟨z / 2 * 2 + (t + z) % 2, by simp only [rank.u]; /-> ⊢ (z / 2 * 2 + (t + z) % 2) % 131072 / 2 = z % 131072 / 2 ∧ (z / 2 * 2 + (t + z) % 2) % 4294967296 / 4194304 = z % 4294967296 / 4194304 ∧ (z + (z / 2 * 2 + (t + z) % 2)) % 2 = t % 2 -/ omega⟩
  exact ⟨w, Z.mr t e, by rw [(Z.mr t e).all.1.2.2.1, Z.all.1.2.2.1, e.1]; /-> ⊢ 2 * (cst (z % 131072 / 2) + rank w) + w % 131072 % 2 = 2 * ((2 * (cst (z % 131072 / 2) + rank z) + z % 131072 % 2) / 2) + (t + z) % 2 -/ omega⟩

theorem Good.cx (G : Good g L) (s : Hs g a b) (T : Vb a b (core a b f) t) (Z : Vb a b (flp b (core a b f)) z) (e : j = (t + z) % 2) :
    ∃ t' z', Cx g L a b (mr t a (core a b f)) (idn t / 2) (2 * (idn z / 2) + j) t' z' := by
  have ⟨x, p, _⟩ := T.ex t; have ⟨y, q, _⟩ := Z.ex t
  --> x : ℕ;  p : Vb a b (mr t a (core a b f)) x;  right✝¹ : idn x = 2 * (idn t / 2) + (t + t) % 2;  y : ℕ
  --> q : Vb a b (mr t a (flp b (core a b f))) y;  right✝ : idn y = 2 * (idn z / 2) + (t + z) % 2
  exact ⟨x, y, s, G, p, flp_mr t ▸ q, by rw [core_mr, core_core], by omega⟩

theorem Good.two (G : Good g L) (s : Hs g a b) (h : Pr a b f t z) (m : cell t z / 2048 % 1024 = 256) (e : j = (t + z) % 2) : ∃ t1 z1 t2 z2,
    Cx g L a b (mr t a (core a b f)) (idn t / 2) (2 * (idn z / 2) + j) t1 z1 ∧ Cx g L a b (mr z a (flp b (core a b f))) (idn z / 2) (2 * (idn t / 2) + j) t2 z2 ∧
    head (idn t / 2) (idn z / 2) + (if (16 * a + b) % 2 = 0 then xq (crow (t % P17) * 256 + crow (z % P17)) else 0) = (SS a b f).h ∧ 0 < hr (SS a b f).h ∧
    (key (16 * a + b) = 0 ↔ ¬ (SS a b f).on) ∧ ((SS a b f).on → key (16 * a + b) + (SS a b f).h % 256 / 4 = (SS a b f).l) := by
  have ⟨T, Z, n⟩ := h.exact s.p m
  --> T : Vb a b (core a b f) t;  Z : Vb a b (flp b (core a b f)) z;  n : ¬Em (core a b f)
  have ⟨_, _, C⟩ := G.cx s T Z e
  --> C : Cx g L a b (mr t a (core a b f)) (idn t / 2) (2 * (idn z / 2) + j) w✝¹ w✝
  obtain ⟨_, _, D⟩ := G.cx (f := flp b f) (z := t) (j := j) s (core_flp .. ▸ Z) (by simpa [core_flp]) (by omega)
  --> C : Cx g L a b (mr t a (core a b f)) (idn t / 2) (2 * (idn z / 2) + j) w✝³ w✝²
  --> D : Cx g L a b (mr z a (core a b (flp b f))) (idn z / 2) (2 * (idn t / 2) + j) w✝¹ w✝
  rw [core_flp] at D
  --> D : Cx g L a b (mr z a (flp b (core a b f))) (idn z / 2) (2 * (idn t / 2) + j) w✝¹ w✝
  have := HH_eq (a := a) (b := b) (by have := s.l; omega) (core a b f); have := num_pos n; have := s.p
  --> this✝¹ : HH a b (core a b f) % 256 = QQ a b (core a b f) ∧ hn (HH a b (core a b f)) = MF nm a b (core a b f) ∧ hr (HH a b (core a b f)) = MF (rk 0) a b (core a b f) + MF (rk 2) a b (core a b f) ∧ MF (rk 0) a b (core a b f) = 64 * MF nm a b (core a b f)
  --> this✝ : 0 < MF nm a b (core a b f);  this : 0 < b
  refine ⟨_, _, _, _, C, D, ?_, ?_⟩ <;> dsimp only [SS, Step]
  swap; simp only [key.u, s.e, ky]; /-> ⊢ 0 < hr (HH a b (core a b f)) ∧ ((if fam (a + 1) (b + 1) = 1 then 0 else (min a b * 16 + max a b) * 64) = 0 ↔ ¬(fam (a + 1) (b + 1) ≠ 1 ∧ MF nm a b (core a b f) ≠ 0)) ∧ (fam (a + 1) (b + 1) ≠ 1 ∧ MF nm a b (core a b f) ≠ 0 → (if fam (a + 1) (b + 1) = 1 then 0 else (min a b * 16 + max a b) * 64) + HH a b (core a b f) % 256 / 4 = (min a b * 16 + max a b) * 64 + QQ a b (core a b f) / 4) -/ split_ifs <;> omega
  --> ⊢ … = HH a b (core a b f)
  have k (p f j) : QR a (mr p a f) j = QR a f j := by unfold mr; split_ifs; /-> h✝ : p % 2 = 0  ⊢ QR a f j = QR a f j -/ exacts [rfl, QR_mir ..]
  rw [head.u, C.hd (by simp), ← add_zero (2 * _), D.hd (by simp), HH, mv_hm.mr 2 t z, QQ_split, ω((16 * a + b) % 2 = b % 2)]
  simp only [k]; split_ifs; swap; omega
  --> h✝ : b % 2 = 0  ⊢ (long)
  rw [xq_eq (j := (b + 1) / 2) ⟨by simp, s.l.1⟩ (@core.i a b f) fun x => ?_]; omega
  --> x : ℤ
  --> ⊢ rb (crow (t % 131072)) x ∨ rb (crow (z % 131072)) x ↔ core a b f x (↑((b + 1) / 2) - 1) ∨ core a b f x ↑((b + 1) / 2)
  rw [T.crow this, Z.crow this, ω((((b + 1) / 2 : ℕ) - 1 : ℤ) = ((b - 1) / 2 : ℕ)), ω(((b + 1) / 2 : ℕ) = (b - 1 - ((b - 1) / 2 : ℕ) : ℤ))]
  --> ⊢ cm t x ↑((b - 1) / 2) ∨ cm z x ↑((b - 1) / 2) ↔ core a b f x ↑((b - 1) / 2) ∨ core a b f x (↑b - 1 - ↑((b - 1) / 2))
  exact or_congr ⟨T.s.2 _ _, fun p => T.s.1 (by rwa [core_core]) (by omega)⟩ ⟨Z.s.2 _ _, fun p => Z.s.1 (by rwa [core_flp, core_core]) (by omega)⟩

omit H in
theorem SS_N : (SS a b f).N = ∑ y ∈ range b, ∑ x ∈ range a, SK a b (core a b f) x y := by simp only [SS, Step, NN]

theorem Good.rung (G : Good g L) (s : Hs g a b) (h : Pr a b f t z) (r : Rp a b b f t) : Vl (rung (16 * a + b) t z) (LV a b f) := by
  simp only [rung.u]; split_ifs with c m
  --> c : cell t z / 2048 % 1024 = 0  ⊢ Vl 0 ↑(LV a b f)
  · obtain h | h | ⟨-, -, ⟨m, _, -, -, h⟩, -⟩ := h.cases s.p
    --> h : cell t z = 9223372036854775808 + 255 * 2048
    exacts [by omega, by simp [Vl, LV, QQ, QR, Pq, h.2], by split at h <;> omega]
  --> c : ¬cell t z / 2048 % 1024 = 0
  --> m : cell (nrm (16 * a + b) t (cell t z / 2048 % 1024)) (nrm (16 * a + b) z (cell t z / 2048 % 1024)) / 2048 % 1024 = 256
  --> ⊢ Vl (heads (16 * a + b) (nrm (16 * a + b) t (cell t z / 2048 % 1024)) (nrm (16 * a + b) z (cell t z / 2048 % 1024)) % 256 / 4) ↑(LV a b f)
  · obtain ⟨_, _, _, _, -, -, e, -⟩ := G.two s (h.nrm s.1 s.p rfl r) m rfl
    --> e : (head (idn (nrm (16 * a + b) t (cell t z / 2048 % 1024)) / 2) (idn (nrm (16 * a + b) z (cell t z / 2048 % 1024)) / 2) + if (16 * a + b) % 2 = 0 then xq (crow (nrm (16 * a + b) t (cell t z / 2048 % 1024) % 131072) * 256 + crow (nrm (16 * a + b) z (cell t z / 2048 % 1024) % 131072)) else 0) = (SS a b f).h
    rw [heads.u, e]; /-> ⊢ Vl ((SS a b f).h % 256 / 4) ↑(LV a b f) -/ simp only [SS, Step, (HH_eq (a := a) (b := b) (by have := s.l; omega) _).1, Vl, LV, implies_true]
  --> c : ¬cell t z / 2048 % 1024 = 0
  --> m : ¬cell (nrm (16 * a + b) t (cell t z / 2048 % 1024)) (nrm (16 * a + b) z (cell t z / 2048 % 1024)) / 2048 % 1024 = 256
  --> ⊢ Vl (18446744073709551615 + 1) ↑(LV a b f)
  exact fun _ => by omega

section
variable {x y : ℕ} (G : Good g L) (s : Hs g a b) (T : Vb a b (core a b f) t) (Z : Vb a b (flp b (core a b f)) z)
include T Z

theorem Vb.line (s : Sp a b) (l : x < a ∧ y < b) : bit (line (16 * a + b) t z y) x = ind (core a b f x y) := by
  have k {f t} (T : Vb a b (core a b f) t) {y : ℕ} (h : 2 * y < b) : bit (mask (idn t) / pw (8 * y)) x = ind (core a b f x y) :=
    .trans (by simp only [bit.u, pw.u, pow_add, Nat.div_div_eq_div_mul]) ((cf_bit (i := 8 * y + x) (w := mask (idn t)) x y (by have := s.l; omega)).trans
      (congrArg ind (propext ⟨T.s.2 _ _, fun p => T.s.1 (by rwa [core_core]) (by omega)⟩)))
  rw [line.u, s.e.2.1]; split
  --> h✝ : 2 * y < b  ⊢ bit (mask (idn t) / pw (8 * min y (b - 1 - y))) x = ind (core a b f ↑x ↑y)
  · rw [min_eq_left (by omega), k T ‹_›]
  --> h✝ : ¬2 * y < b  ⊢ bit (mask (idn z) / pw (8 * min y (b - 1 - y))) x = ind (core a b f ↑x ↑y)
  rw [k (core_flp .. ▸ Z) (by omega), core_flp, RSA.flp]; congr 2; /-> ⊢ ↑b - 1 - ↑(min y (b - 1 - y)) = ↑y -/ omega

include G s
theorem Good.slack (p : core a b f x y) : Vl (slack (16 * a + b) t z (SS a b f).l (x + 2) (y + 2)) (SK a b (core a b f) x y) := by
  have i := p.i; have l := s.l
  --> i : inb a b ↑x ↑y;  l : a ≤ 8 ∧ b ≤ 14
  have d : Cd ((16 * a + b) * 1024 + (x + 2 + 12 * (y + 2))) a b 0 (x + 2) (y + 2) := ⟨s.1, s.fm, by omega⟩
  have c : cut a (x + 2) = 0 ∧ cut b (y + 2) = 0 := by clear * - i; gr [= cut.u]
  have m : Mo a b (x + 2) (y + 2) := ⟨by omega⟩
  have k : kind a b (x + 2) (y + 2) ≠ 1 := by have := m.k; /-> this : (rng a (x + 2) + rng b (y + 2) = 0 ∧ kind a b (x + 2) (y + 2) = 0 ∧ cut a (x + 2) + cut b (y + 2) = 0 ∨ kind a b (x + 2) (y + 2) = 1 ∧ 0 < cut a (x + 2) + cut b (y + 2)) ∨ 0 < rng a (x + 2) + rng b (y + 2) ∧ cut a (x + 2) + cut b (y + 2) = 0 ∧ 2 ≤ kind a b (x + 2) (y + 2) ∧ kind a b (x + 2) (y + 2) + fam (a + rng a (x + 2)) (b + rng b (y + 2)) = 3 -/ omega
  replace T := T.rp.mv d m (.inl k)
  --> T : Rp (a - cut a (x + 2)) (b - cut b (y + 2)) (hb b (y + 2)) (nx 0 a b (x + 2) (y + 2) (core a b f)) (MV t ((16 * a + b) * 1024 + (x + 2 + 12 * (y + 2))))
  replace Z := Z.rp.mv d.flp m.flp (.inr (by simp [core_flp, Le]))
  --> Z : Rp (a - cut a (x + 2)) (b - cut b (b + 3 - (y + 2))) (hb b (b + 3 - (y + 2))) (nx 0 a b (x + 2) (b + 3 - (y + 2)) (flp b (core a b f))) (MV z (((16 * a + b) * 1024 + (x + 2 + 12 * (y + 2))) / 256 * 256 + (x + 2 + 12 * (b + 3 - (y + 2)))))
  have : hb b (y + 2) = b ∧ hb b (b + 3 - (y + 2)) = b := by clear * - i; gr [= cut.u]
  simp only [MV, this, m.nxf, m.nx k, show rm 0 a b (x + 2) (y + 2) (core a b f) = del (core a b f) x y by ext; /-> x✝¹ x✝ : ℤ  ⊢ rm 0 a b (x + 2) (y + 2) (core a b f) x✝¹ x✝ ↔ del (core a b f) (↑x) (↑y) x✝¹ x✝ -/ simp [rm, del, m.nx k],
    ω(((16 * a + b) * 1024 + (x + 2 + 12 * (y + 2))) / 256 * 256 = (16 * a + b) * 1024)] at T Z
  --> T : Rp a b b (del (core a b f) ↑x ↑y) (mv (idn t * 104 + slt ((16 * a + b) * 1024 + (x + 2 + 12 * (y + 2)))))
  --> Z : Rp a b b (flp b (del (core a b f) ↑x ↑y)) (mv (idn z * 104 + slt ((16 * a + b) * 1024 + (x + 2 + 12 * (b + 3 - (y + 2))))))
  have v (f) : LV a b f < 64 := by have := (HH_eq (a := a) (b := b) (by omega) (core a b f)).1; unfold LV; /-> this : HH a b (core a b f) % 256 = QQ a b (core a b f)  ⊢ QQ a b (core a b f) / 4 < 64 -/ omega
  simp only [slack.u, s.e]; split_ifs with r; swap; /-> r : ¬Numerics.rung (16 * a + b) (mv (idn t * 104 + slt ((16 * a + b) * 1024 + (x + 2 + 12 * (y + 2))))) (mv (idn z * 104 + slt ((16 * a + b) * 1024 + (x + 2 + 12 * (b + 3 - (y + 2)))))) ≤ 18446744073709551615  ⊢ Vl (18446744073709551615 + 1) ↑(SK a b (core a b f) ↑x ↑y) -/ exact fun _ => by omega
  --> r : Numerics.rung (16 * a + b) (mv (idn t * 104 + slt ((16 * a + b) * 1024 + (x + 2 + 12 * (y + 2))))) (mv (idn z * 104 + slt ((16 * a + b) * 1024 + (x + 2 + 12 * (b + 3 - (y + 2)))))) ≤ 18446744073709551615
  --> ⊢ Vl (Numerics.btw ((SS a b f).l * 64 + Numerics.rung (16 * a + b) (mv (idn t * 104 + slt ((16 * a + b) * 1024 + (x + 2 + 12 * (y + 2))))) (mv (idn z * 104 + slt ((16 * a + b) * 1024 + (x + 2 + 12 * (b + 3 - (y + 2)))))))) ↑(SK a b (core a b f) ↑x ↑y)
  have e (k p q) (h : p < 64 ∧ q < 64) : Numerics.btw ((k * 64 + p) * 64 + q) = ∑ j ∈ Ioo q p, cap (k * 64 + j) := by
    rw [btw.u, ← sum_filter, ω(((k * 64 + p) * 64 + q) / 4096 = k)]; /-> ⊢ ∑ a ∈ range (((k * 64 + p) * 64 + q) / 64 % 64) with ((k * 64 + p) * 64 + q) % 64 < a, cap (k * 64 + a) = ∑ j ∈ Ioo q p, cap (k * 64 + j) -/ exact sum_congr (by clear * - h; ext; simp only [mem_filter, mem_range, mem_Ioo]; omega) fun _ _ => rfl
  rw [Nat.cast_injective (G.rung s ⟨mv_wd _, Z, fun _ => T⟩ T r), show (SS a b f).l = ky a b + LV a b (core a b f) by simp only [SS, Step, LV, core_core], SK, if_pos p, ky, e _ _ _ ⟨v _, v _⟩]
  --> ⊢ Vl (∑ j ∈ Ioo (LV a b (del (core a b f) ↑x ↑y)) (LV a b (core a b f)), cap ((min a b * 16 + max a b) * 64 + j)) ↑(∑ k ∈ Ioo (LV a b (del (core a b f) ↑x ↑y)) (LV a b (core a b f)), cap ((min a b * 16 + max a b) * 64 + k))
  exact fun _ => rfl

theorem Good.slacks (l : y < b) : Vl (slacks (16 * a + b) t z (SS a b f).l y) (∑ x ∈ range a, SK a b (core a b f) x y : ℕ) := by
  simp only [slacks.u, s.e]; rw [Nat.cast_sum]; refine Vl.sum fun x h => ?_
  --> x : ℕ;  h : x < a
  --> ⊢ Vl (if bit (line (16 * a + b) t z y) x = 0 then 0 else Numerics.slack (16 * a + b) t z (SS a b f).l (x + 2) (y + 2)) ↑(SK a b (core a b f) ↑x ↑y)
  simp only [T.line Z s.1 ⟨h, l⟩, ind_eq_zero, ite_not]; split_ifs with p; /-> p : core a b f ↑x ↑y  ⊢ Vl (Numerics.slack (16 * a + b) t z (SS a b f).l (x + 2) (y + 2)) ↑(SK a b (core a b f) ↑x ↑y) -/ exacts [G.slack s T Z p, by simp [Vl, SK, p]]

theorem Good.spare (l : y ≤ b) (n) : Vl (spare y (16 * a + b) t z (SS a b f).l n) (min n (∑ y ∈ range y, ∑ x ∈ range a, SK a b (core a b f) x y) : ℕ) := by
  induction y generalizing n <;> rw [Numerics.spare]; /-> l : 0 ≤ b  ⊢ (long) -/ simp [Vl]
  --> a✝ : n✝ ≤ b → ∀ (n : ℕ), Vl (Numerics.spare n✝ (16 * a + b) t z (SS a b f).l n) ↑(min n (∑ y ∈ range n✝, ∑ x ∈ range a, SK a b (core a b f) ↑x ↑y))
  --> l : n✝ + 1 ≤ b  ⊢ (long)
  rename_i y ih
  --> ih : y ≤ b → ∀ (n : ℕ), Vl (Numerics.spare y (16 * a + b) t z (SS a b f).l n) ↑(min n (∑ y ∈ range y, ∑ x ∈ range a, SK a b (core a b f) ↑x ↑y))
  --> l : y + 1 ≤ b  ⊢ (long)
  have k := G.slacks s T Z l; replace ih := ih (by omega) (n - Numerics.slacks (16 * a + b) t z (SS a b f).l y)
  --> k : Vl (Numerics.slacks (16 * a + b) t z (SS a b f).l y) ↑(∑ x ∈ range a, SK a b (core a b f) ↑x ↑y)
  --> ih : Vl (Numerics.spare y (16 * a + b) t z (SS a b f).l (n - Numerics.slacks (16 * a + b) t z (SS a b f).l y)) ↑(min (n - Numerics.slacks (16 * a + b) t z (SS a b f).l y) …)
  --> ⊢ (long)
  simp only [sum_range_succ, Nat.add_sub_cancel, y.add_one_ne_zero, if_false, dite_false, Vl] at k ih ⊢; clear * - k ih; /-> k : Numerics.slacks (16 * a + b) t z (SS a b f).l y ≤ 18446744073709551615 → ↑… = …;  ih : Numerics.spare y (16 * a + b) t z (SS a b f).l … ≤ 18446744073709551615 → ↑(Numerics.spare y (16 * a + b) t z (SS a b f).l …) = ↑(min (n - Numerics.slacks (16 * a + b) t z (SS a b f).l y) …)  ⊢ (long) -/ split_ifs <;> omega
end

theorem Good.visit (G : Good g L) (s : Hs g a b) (o : Wd t ∧ t % 2 = 0) (T : Vb a b f t) (Z : Vb a b (flp b f) z) : Ent a b f (visit L t z) := by
  have h : Pr a b f t z := ⟨o.1, Z.rp, fun _ => T.rp⟩
  simp only [visit.u, state.u, T.v]
  generalize e : ite (133 < 16 * a + b ∧ 16 * a + b < 137 ∧ (16 * a + b < 136 ∨ later _ _ _ _ = 1)) (twin _ _ _ _) _ = w
  --> w : ℕ
  --> e : (if 133 < 16 * a + b ∧ 16 * a + b < 137 ∧ (16 * a + b < 136 ∨ later (idn t / 2) (idn z / 2) (z % 2) (crow (t % 131072) * 256 + crow (z % 131072)) = 1) then twin (16 * a + b) (idn t / 2) (idn z / 2) z else addr t z) = w
  --> ⊢ Ent a b f (if cell t z / 2048 % 1024 ≠ 256 then L (addr (nrm (16 * a + b) t (cell t z / 2048 % 1024)) (nrm (16 * a + b) z (cell t z / 2048 % 1024))) else if w < addr t z then L w else step L t z (16 * a + b) (idn t / 2) (idn z / 2) (z % 2) (crow (t % 131072) * 256 + crow (z % 131072)))
  split_ifs with m r
  --> m : cell t z / 2048 % 1024 ≠ 256  ⊢ Ent a b f (L …)
  · exact G s (h.nrm s.1 s.p rfl T.rp)
  --> m : ¬cell t z / 2048 % 1024 ≠ 256;  r : w < addr t z  ⊢ Ent a b f (L w)
  · split at e; swap; /-> h✝ : ¬(133 < 16 * a + b ∧ 16 * a + b < 137 ∧ (16 * a + b < 136 ∨ later (idn t / 2) (idn z / 2) (z % 2) (crow (t % 131072) * 256 + crow (z % 131072)) = 1));  e : addr t z = w -/ exact absurd e r.ne'
    --> h✝ : 133 < 16 * a + b ∧ 16 * a + b < 137 ∧ (16 * a + b < 136 ∨ later (idn t / 2) (idn z / 2) (z % 2) (crow (t % 131072) * 256 + crow (z % 131072)) = 1)
    --> e : twin (16 * a + b) (idn t / 2) (idn z / 2) z = w
    rw [← e, twin.u]; clear e r
    --> ⊢ Ent a b f (L (addr (turn (16 * a + b) (2 * (idn t / 2)) (2 * (idn z / 2) + z % 2)) (turn (16 * a + b) (2 * (idn t / 2) + 1) (2 * (idn z / 2) + (1 + z) % 2))))
    obtain ⟨rfl, l⟩ : a = 8 ∧ 6 ≤ b ∧ b ≤ 8 := by have := s.l; /-> this : a ≤ 8 ∧ b ≤ 14 -/ omega
    --> ⊢ Ent 8 b f (L (addr (turn (16 * 8 + b) (2 * (idn t / 2)) (2 * (idn z / 2) + z % 2)) (turn (16 * 8 + b) (2 * (idn t / 2) + 1) (2 * (idn z / 2) + (1 + z) % 2))))
    have k (p i j) (e : i = 2 * (idn t / 2) + (p + t) % 2 ∧ j = 2 * (idn z / 2) + (p + z) % 2) : Wd (turn (16 * 8 + b) i j) ∧ Rp b 8 8 (tr (mr p 8 f)) (turn (16 * 8 + b) i j) := by
      have ⟨_, x, i⟩ := T.ex p; have ⟨_, y, j⟩ := Z.ex p
      --> e : i✝ = 2 * (idn t / 2) + (p + t) % 2 ∧ j✝ = 2 * (idn z / 2) + (p + z) % 2
      --> x : Vb 8 b (mr p 8 f) w✝¹;  i : idn w✝¹ = 2 * (idn t / 2) + (p + t) % 2
      --> y : Vb 8 b (mr p 8 (flp b f)) w✝;  j : idn w✝ = 2 * (idn z / 2) + (p + z) % 2
      --> ⊢ Wd (turn (16 * 8 + b) i✝ j✝) ∧ Rp b 8 8 (tr (mr p 8 f)) (turn (16 * 8 + b) i✝ j✝)
      exact x.turn (flp_mr p ▸ y) l (by rw [i, j, e.1, e.2])
    replace o := o.2; clear * - k o G s H
    --> o : t % 2 = 0
    exact sy_Ent.tr .. ▸ G s.tr ⟨(k 0 _ _ (by omega)).1, (k 1 _ _ (by omega)).2, fun _ => (k 0 _ _ (by omega)).2⟩
  --> m : ¬cell t z / 2048 % 1024 ≠ 256;  r : ¬w < addr t z
  --> ⊢ Ent a b f (step L t z (16 * a + b) (idn t / 2) (idn z / 2) (z % 2) …)
  clear r e
  obtain ⟨_, _, _, _, C, D, e, p, k, l⟩ := G.two (j := z % 2) s h (not_not.1 m) (by omega)
  --> C : Cx g L a b (mr t a (core a b f)) (idn t / 2) (2 * (idn z / 2) + z % 2) w✝³ w✝²
  --> D : Cx g L a b (mr z a (flp b (core a b f))) (idn z / 2) (2 * (idn t / 2) + z % 2) w✝¹ w✝
  --> e : (head (idn t / 2) (idn z / 2) + if (16 * a + b) % 2 = 0 then xq … else 0) = (SS a b f).h
  --> p : 0 < hr (SS a b f).h;  k : key (16 * a + b) = 0 ↔ ¬(SS a b f).on
  --> l : (SS a b f).on → key (16 * a + b) + (SS a b f).h % 256 / 4 = (SS a b f).l
  simp only [step.u, e, Nat.mod_mod, show idn t / 2 % P32 = idn t / 2 ∧ idn z / 2 % P32 = idn z / 2 by rw [idn.u, idn.u, rank.u, rank.u]; clear * -; /-> ⊢ (ci (t % 131072) % 4294967296 + 2 * (t % 4294967296 / 4194304)) / 2 % 4294967296 = (ci (t % 131072) % 4294967296 + 2 * (t % 4294967296 / 4194304)) / 2 ∧ (ci (z % 131072) % 4294967296 + 2 * (z % 4294967296 / 4194304)) / 2 % 4294967296 = (ci (z % 131072) % 4294967296 + 2 * (z % 4294967296 / 4194304)) / 2 -/ omega]
  obtain ⟨j, M, r⟩ : ∃ j, ((j = 0 → b % 2 = 1) ∧ (j = 1 → 4 < b)) ∧ ∀ f : ℕ → ℕ, (if (16 * a + b) % 2 = 1 then f 0 else if 4 < (16 * a + b) % 16 then f 1 else f 2) = f j := by
    clear * -; split_ifs <;> exact ⟨_, by omega, fun _ => rfl⟩
  rw [r fun j => lins L j _ _ 1 + lins L j _ _ 0]
  generalize hx : (_ + ite (16 * a + b ≠ 17) _ _ : ℕ) = x
  --> x : ℕ
  --> hx : (lins L j (idn t / 2) (2 * (idn z / 2) + z % 2) 1 + lins L j (idn z / 2) (2 * (idn t / 2) + z % 2) 0 + hr (SS a b f).h * 140737488355328 + if 16 * a + b ≠ 17 then 9007199254740992 else SIDE * 9007199254740992) = x
  --> ⊢ (long)
  split; /-> h✝ : x > 18446744073709551615 ∨ x < 257 * 9007199254740992 ∨ (x - 257 * 9007199254740992) / hr (SS a b f).h ≥ 281474976710656  ⊢ Ent a b f (18446744073709551615 + 1) -/ exact fun _ => by omega
  --> h✝ : ¬(x > 18446744073709551615 ∨ x < 257 * 9007199254740992 ∨ (x - 257 * 9007199254740992) / hr (SS a b f).h ≥ 281474976710656)
  --> ⊢ (long)
  have v : ((x - 257 * P53) / hr (SS a b f).h : ℕ) = (SS a b f).v + P47 := by
    refine .trans ?_ (Int.add_mul_ediv_left _ _ (Int.natCast_ne_zero.2 p.ne'))
    --> ⊢ … = (tot VV a b (core a b f) + ↑(hr (HH a b (core a b f))) * 140737488355328) / ↑(hr (HH a b (core a b f)))
    rw [Int.natCast_div]; refine congrArg (· / _) ?_
    --> ⊢ ↑(x - 257 * 9007199254740992) = tot VV a b (core a b f) + ↑(hr (HH a b (core a b f))) * 140737488355328
    rewrite [tot, sum_congr rfl fun p _ => (mv_tm sy_VV p).mr p t z, sum_add_distrib]
    --> ⊢ ↑(x - 257 * 9007199254740992) = ∑ x ∈ range 4, hs (tm VV x) x 1 a b (mr t a (core a b f)) + ∑ x ∈ range 4, hs (tm VV x) x 0 a b (mr z a (flp b (core a b f))) + src a b + …
    have : (if 16 * a + b ≠ 17 then P53 else SIDE * P53 : ℕ) = src a b + P53 := by have := s.l; clear * - this; gr [src]
    have := C.lins one_lt_two M (by omega); have := D.lins two_pos M (by omega); dsimp only [SS, Step] at hx ⊢; /-> hx : (… + hr (HH a b (core a b f)) * 140737488355328 + …) = x;  this✝ : ↑(lins L j (idn t / 2) (2 * (idn z / 2) + z % 2) 1) = 1152921504606846976 + ∑ p ∈ range 4, hs (tm VV p) p 1 a b (mr t a (core a b f));  this : ↑(lins L j (idn z / 2) (2 * (idn t / 2) + z % 2) 0) = 1152921504606846976 + ∑ p ∈ range 4, hs (tm VV p) p 0 a b (mr z a (flp b (core a b f))) -/ omega
  generalize _ / hr _ = w at *
  --> h✝ : ¬(x > 18446744073709551615 ∨ x < 257 * 9007199254740992 ∨ w ≥ 281474976710656)
  --> v : ↑w = (SS a b f).v + 140737488355328
  --> ⊢ Ent a b f (if key (16 * a + b) = 0 then w * 65536 else fini (16 * a + b) t z (key (16 * a + b) + (SS a b f).h % 256 / 4) (SS a b f).h w (frs L (idn t / 2) (2 * (idn z / 2) + z % 2) 1 w + frs L (idn z / 2) (2 * (idn t / 2) + z % 2) 0 w))
  rw [Ent, VV_eq]; split_ifs with c <;> rw [k] at c
  --> c : ¬(SS a b f).on
  --> ⊢ w * 65536 ≤ 18446744073709551615 → ↑(w * 65536 / 65536) = (SS a b f).v + (SS a b f).d + 140737488355328 ∧ ((SS a b f).on → w * 65536 / 512 % 128 = (SS a b f).e ∧ ↑(w * 65536 % 512) = (SS a b f).k)
  · simp [St.d.u, c, ← v]
  --> c : ¬¬(SS a b f).on  ⊢ (long)
  rw [not_not] at c
  --> c : (SS a b f).on  ⊢ (long)
  refine fun m => (St.fini _ c v (fun m => ?_) (by rw [l c]) (by rw [s.e.2.1, SS_N]; have ⟨T, Z, _⟩ := h.exact s.p (not_not.1 ‹_›); exact G.spare s T Z le_rfl) m).imp_right fun h _ => h
  --> m✝ : fini (16 * a + b) t z (key (16 * a + b) + (SS a b f).h % 256 / 4) (SS a b f).h w (frs L (idn t / 2) (2 * (idn z / 2) + z % 2) 1 w + frs L (idn z / 2) (2 * (idn t / 2) + z % 2) 0 w) ≤ 18446744073709551615
  --> m : frs L (idn t / 2) (2 * (idn z / 2) + z % 2) 1 w + frs L (idn z / 2) (2 * (idn t / 2) + z % 2) 0 w ≤ 18446744073709551615
  --> ⊢ ↑… = ↑(SS a b f).x
  rw [Nat.cast_add, C.frs one_lt_two ⟨v, by omega⟩ (by omega), D.frs two_pos ⟨v, by omega⟩ (by omega), ← Nat.cast_add, ← (mv_xm sy_VV _).mr, St.x.u]; /-> ⊢ ↑(MF (xm VV ((SS a b f).v / 65536)) a b (core a b f)) = ↑((SS a b f).X ((SS a b f).v / 65536)) -/ rfl

theorem T_good (g) : Good g (thread.T g) := by
  suffices ∀ i, Good g fun j => if j < i then thread.T g j else MAX + 1 from fun a b f t z s h => by simpa using this (addr t z + 1) s h
  intro i; induction i using Nat.strong_induction_on with | _ i ih
  --> i : ℕ;  ih : ∀ m < i, Good g fun j => if j < m then thread.T g j else 18446744073709551615 + 1
  intro a b f t z s h; beta_reduce; split_ifs with l; swap; /-> a b : ℕ;  f : Cf;  t z : ℕ;  s : Hs g a b;  h : Pr a b f t z;  l : ¬addr t z < i  ⊢ Ent a b f (18446744073709551615 + 1) -/ exact fun _ => by omega
  --> a b : ℕ;  f : Cf;  t z : ℕ;  s : Hs g a b;  h : Pr a b f t z;  l : addr t z < i
  --> ⊢ Ent a b f (thread.T g (addr t z))
  rw [T_eq]; simp +contextual only [true_or, if_true]
  --> ⊢ Ent a b f (entry (fun j => if j < addr t z then thread.T g j else 18446744073709551615 + 1) g (addr t z))
  exact (ih _ l).entry (ih _ l).visit s h

end
end RSA
end

section -- S.Prob


/-! Exponential bounds on expectations, and a uniformly random order made from coarse and fine keys. -/
namespace RSA
open Finset Classical Chance MeasureTheory ProbabilityTheory ENNReal
noncomputable section
set_option maxHeartbeats 400000

/-- `f` is nonnegative and its outer integral is at most `exp m`. -/
def Bd (f : Draw → ℝ) (m : ℝ) : Prop :=
  (∀ d, 0 ≤ f d) ∧ ∃ g : Draw → ℝ≥0∞, Measurable g ∧ (∀ d, .ofReal (f d) ≤ g d) ∧ ∫⁻ d, g d ∂law ≤ .ofReal (Real.exp m)

theorem Bd.one : Bd (fun _ => 1) 0 := ⟨by simp, fun _ => 1, by simp⟩

theorem Bd.prod {f : ℕ → Draw → ℝ} {m : ℕ → ℝ} (h : ∀ i, Bd (f i) (m i)) (s : Finset ℕ) :
    Bd (fun d => ∏ i ∈ s, f i (part d i)) (∑ i ∈ s, m i) := by
  choose p g h1 h2 h3 using h
  --> p : ∀ (i : ℕ) (d : Draw), 0 ≤ f i d;  g : ℕ → Draw → ℝ≥0∞;  h1 : ∀ (i : ℕ), Measurable (g i)
  --> h2 : ∀ (i : ℕ) (d : Draw), ENNReal.ofReal (f i d) ≤ g i d
  --> h3 : ∀ (i : ℕ), ∫⁻ (d : Draw), g i d ∂law ≤ ENNReal.ofReal (Real.exp (m i))
  refine ⟨fun d => prod_nonneg fun _ _ => p .., fun d => ∏ i ∈ s, g i (part d i), by fun_prop, fun d => ?_, ?_⟩
  --> d : Draw
  --> ⊢ ENNReal.ofReal ((fun d => ∏ i ∈ s, f i (part d i)) d) ≤ (fun d => ∏ i ∈ s, g i (part d i)) d
  · rw [ofReal_prod_of_nonneg fun _ _ => p ..]; /-> ⊢ ∏ i ∈ s, ENNReal.ofReal (f i (part d i)) ≤ (fun d => ∏ i ∈ s, g i (part d i)) d -/ exact prod_le_prod' fun _ _ => h2 ..
  --> ⊢ ∫⁻ (d : Draw), (fun d => ∏ i ∈ s, g i (part d i)) d ∂law ≤ ENNReal.ofReal (Real.exp (∑ i ∈ s, m i))
  · rw [lintegral_prod_eq_prod_lintegral_of_indepFun s (fun i d => g i (part d i)) (indep_part.comp g h1) (by fun_prop),
      Real.exp_sum, ofReal_prod_of_nonneg fun _ _ => Real.exp_nonneg _]
    --> ⊢ ∏ i ∈ s, ∫⁻ (ω : Draw), g i (part ω i) ∂law ≤ ∏ i ∈ s, ENNReal.ofReal (Real.exp (m i))
    exact prod_le_prod' fun i _ => ((law_part i).lintegral_comp (h1 i)).trans_le (h3 i)
theorem Bd.mul {f m c t} (h : Bd f m) (c0 : 0 ≤ c) (c1 : c ≤ Real.exp t) : Bd (fun d => c * f d) (t + m) := by
  obtain ⟨p, g, h1, h2, h3⟩ := h
  --> p : ∀ (d : Draw), 0 ≤ f d;  g : Draw → ℝ≥0∞;  h1 : Measurable g
  --> h2 : ∀ (d : Draw), ENNReal.ofReal (f d) ≤ g d
  --> h3 : ∫⁻ (d : Draw), g d ∂law ≤ ENNReal.ofReal (Real.exp m)
  refine ⟨fun d => mul_nonneg c0 (p d), fun d => .ofReal c * g d, by fun_prop, fun d => ?_, ?_⟩
  --> d : Draw  ⊢ ENNReal.ofReal ((fun d => c * f d) d) ≤ (fun d => ENNReal.ofReal c * g d) d
  · grw [ENNReal.ofReal_mul c0, h2]
  --> ⊢ ∫⁻ (d : Draw), (fun d => ENNReal.ofReal c * g d) d ∂law ≤ ENNReal.ofReal (Real.exp (t + m))
  · grw [MeasureTheory.lintegral_const_mul _ h1, h3, ← ENNReal.ofReal_mul c0, Real.exp_add, c1]
theorem Bd.ite {f m} (p : Prop) [Decidable p] (h : p → Bd f m) : Bd (fun d => if p then f d else 1) (if p then m else 0) := by
  split_ifs with c; /-> c : p  ⊢ Bd (fun d => f d) m -/ exacts [h c, .one]
theorem Bd.range {f : ℕ → Draw → ℝ} {m : ℕ → ℝ} (n) (h : ∀ i < n, Bd (f i) (m i)) : Bd (fun d => ∏ i ∈ range n, f i (part d i)) (∑ i ∈ range n, m i) := by
  have := Bd.prod (fun i => Bd.ite (i < n) (h i)) (.range n)
  --> this : Bd (fun d => ∏ i ∈ Finset.range n, if i < n then f i (part d i) else 1) (∑ i ∈ Finset.range n, if i < n then m i else 0)
  simpa only [← mem_range, prod_ite_mem, sum_ite_mem, inter_self]

/-- Markov's inequality with a random threshold. -/
theorem Bd.markov {f m t} (h : Bd f m) {Q : Draw → Prop} (hp : (1 : ℝ) / 10 ^ 9 < law.real {d | Q d})
    (hq : ∀ d, Q d → 10 ^ 9 * uniform (part d 1) 0 * Real.exp t ≤ f (part d 0)) : t ≤ m := by
  obtain ⟨-, g, h1, h2, h3⟩ := h
  --> g : Draw → ℝ≥0∞;  h1 : Measurable g;  h2 : ∀ (d : Draw), ENNReal.ofReal (f d) ≤ g d
  --> h3 : ∫⁻ (d : Draw), g d ∂law ≤ ENNReal.ofReal (Real.exp m)
  have i : MeasurePreserving (fun d => (part d 0, part d 1)) law (law.prod law) := ⟨by fun_prop, by
    --> ⊢ Measure.map (fun d => (part d 0, part d 1)) law = law.prod law
    rw [(indepFun_iff_map_prod_eq_prod_map_map (by fun_prop) (by fun_prop)).1 (indep_part.indepFun zero_ne_one), (law_part 0).2, (law_part 1).2]⟩
  have u (x : ℝ≥0∞) : law {d | .ofReal (uniform d 0) ≤ x} ≤ x := by
    by_cases e : x = ⊤; /-> e : x = ∞ -/ simp [e]
    --> e : ¬x = ∞
    refine (measure_mono fun d h => by exact ⟨(uniform_mem d 0).1, (ofReal_le_iff_le_toReal e).1 h⟩).trans
      (((law_uniform 0).measure_preimage_le (.Icc 0 x.toReal)).trans ((Measure.restrict_apply_le ..).trans (by simp [e])))
  have p : 0 < 10 ^ 9 * Real.exp t := by positivity
  have : law {d | Q d} ≤ .ofReal (Real.exp m / (10 ^ 9 * Real.exp t)) := by
    refine (measure_mono fun d q => ?_).trans ((i.measure_preimage_le {x | .ofReal (uniform x.2 0) ≤ g x.1 / .ofReal (10 ^ 9 * Real.exp t)}).trans ?_)
    --> d : Draw;  q : d ∈ {d | Q d}
    --> ⊢ d ∈ (fun d => (part d 0, part d 1)) ⁻¹' {x | ENNReal.ofReal (uniform x.2 0) ≤ g x.1 / ENNReal.ofReal (10 ^ 9 * Real.exp t)}
    · refine le_trans ?_ (ENNReal.div_le_div_right (h2 _) _)
      --> ⊢ ENNReal.ofReal (uniform ((fun d => (part d 0, part d 1)) d).2 0) ≤ ENNReal.ofReal (f ((fun d => (part d 0, part d 1)) d).1) / …
      rw [← ofReal_div_of_pos p]; /-> ⊢ … ≤ ENNReal.ofReal (f … / (10 ^ 9 * Real.exp t)) -/ exact ofReal_le_ofReal ((le_div_iff₀ p).2 (by linarith [hq d q]))
    --> ⊢ (law.prod law) {x | ENNReal.ofReal (uniform x.2 0) ≤ g x.1 / ENNReal.ofReal (10 ^ 9 * Real.exp t)} ≤ …
    rw [Measure.prod_apply (measurableSet_le (by fun_prop) (by fun_prop)), ofReal_div_of_pos p]
    --> ⊢ ∫⁻ (x : Draw), law (Prod.mk x ⁻¹' {a | ENNReal.ofReal (uniform a.2 0) ≤ g a.1 / …}) ∂law ≤ ENNReal.ofReal (Real.exp m) / ENNReal.ofReal (10 ^ 9 * Real.exp t)
    exact (lintegral_mono fun d => u (g d / _)).trans ((lintegral_mul_const _ h1).trans_le (ENNReal.div_le_div_right h3 _))
  have := (lt_div_iff₀ p).1 (hp.trans_le (toReal_le_of_le_ofReal (by positivity) this))
  --> this : 1 / 10 ^ 9 * (10 ^ 9 * Real.exp t) < Real.exp m
  exact Real.exp_le_exp.1 (by linarith)

def cube (ι : Type) [Fintype ι] : Measure (ι → unitInterval) := Measure.pi fun _ => volume
instance (ι : Type) [Fintype ι] : IsProbabilityMeasure (cube ι) := by unfold cube; /-> ⊢ IsProbabilityMeasure (Measure.pi fun x => ℙ) -/ infer_instance

theorem law_cube {ι : Type} [Fintype ι] {e : ι → ℕ} (h : e.Injective) : MeasurePreserving (fun (d : Draw) i => d ([], e i)) law (cube ι) :=
  ⟨by fun_prop, (Measure.map_infinitePi_infinitePi_of_inj (f := fun i => (([] : List ℕ), e i)) ((Prod.mk_right_injective _).comp h)).trans
    (Measure.infinitePi_eq_pi _)⟩

theorem law_split {T : Type} [Fintype T] {e : T → ℕ} (h : e.Injective) (m : ℕ) (N w : ℕ → ℕ) (hw : ∀ j, w j < N j) (B) :
    law {d | (∀ j < m, randint d (2 * j) (N j) = w j) ∧ (fun p => d ([], 2 * e p + 1)) ∈ B} ≤ (∏ j ∈ range m, (N j : ℝ≥0∞)⁻¹) * cube T B := by
  have k := ((measurePreserving_sumPiEquivProdPi _).comp (law_cube (e := Sum.elim (fun j : Fin m => 2 * j.1) fun p => 2 * e p + 1)
    (.sumElim (fun _ _ _ => by grind) (fun _ _ _ => h (by grind)) (by grind)))).measure_preimage_le
    ((Set.univ.pi fun j : Fin m => {u : unitInterval | ⌊(N j : ℝ) * u⌋₊ % N j = w j}) ×ˢ B)
  rw [Measure.prod_prod, Measure.pi_pi] at k
  refine le_trans (measure_mono fun d hd => by exact ⟨fun j _ => hd.1 j j.2, hd.2⟩) (k.trans_eq ?_)
  rw [prod_range]; congr 2; ext j
  have := congrArg ENNReal.ofReal (law_randint 0 (hw j))
  --> this : ENNReal.ofReal (law.real {d | randint d 0 (N ↑j) = w ↑j}) = ENNReal.ofReal (1 / ↑(N ↑j))
  rw [ofReal_measureReal, one_div, ofReal_inv_of_pos (by simpa using (hw j).pos), ofReal_natCast] at this
  --> this : law {d | randint d 0 (N ↑j) = w ↑j} = (↑(N ↑j))⁻¹
  … (left out)
  exact ((measurable_from_nat (f := … (left out)

theorem law_ne : ∀ᵐ d ∂law, ∀ i j, d ([], i) = d ([], j) → i = j := by
  refine ae_all_iff.2 fun i => ae_all_iff.2 fun j => ?_
  --> i j : ℕ  ⊢ ∀ᵐ (a : Draw) ∂law, a ([], i) = a ([], j) → i = j
  by_cases e : i = j
  --> e : i = j
  · simp [e]
  --> e : ¬i = j
  refine measure_mono_null (fun d h => by exact (Classical.not_imp.1 h).1)
    (((measurePreserving_finTwoArrow _).comp (law_cube (e := ![i, j]) (by simpa))).preimage_null (s := Set.diagonal _) ?_)
  --> ⊢ (ℙ.prod ℙ) (Set.diagonal ↑unitInterval) = 0
  rw [Measure.prod_apply measurableSet_diagonal]
  --> ⊢ ∫⁻ (x : ↑unitInterval), ℙ (Prod.mk x ⁻¹' Set.diagonal ↑unitInterval) = 0
  simp [Set.preimage]

def Inc {T K : Type} [LinearOrder K] {n : ℕ} (o : Fin n → T) (c : T → K) : Set (T → unitInterval) :=
  {φ | StrictMono fun k => toLex (c (o k), φ (o k))}

theorem Inc_sum {T K : Type} [Fintype T] [Fintype K] [LinearOrder K] {n : ℕ} (o : Fin n ≃ T) :
    n.factorial * ∑ c : T → K, cube T (Inc o c) ≤ Fintype.card K ^ n := by
  have h (p : Fin n ≃ T) : ∑ c : T → K, cube T (Inc o c) ≤ ∑ c : T → K, cube T (Inc p c) := by
    rw [← ((o.symm.trans p).arrowCongr (.refl K)).sum_comp fun c => cube T (Inc p c)]
    --> ⊢ ∑ c, (cube T) (Inc (⇑o) c) ≤ ∑ i, (cube T) (Inc (⇑p) (((o.symm.trans p).arrowCongr (Equiv.refl K)) i))
    refine sum_le_sum fun c _ => le_trans (measure_mono fun φ => ?_)
      ((measurePreserving_arrowCongr' _ _ (o.symm.trans p) (.refl _) fun _ => .id _).measure_preimage_le _)
    --> c : T → K;  x✝ : c ∈ univ;  φ : T → ↑unitInterval
    --> ⊢ φ ∈ Inc (⇑o) c → φ ∈ ⇑(MeasurableEquiv.arrowCongr' (o.symm.trans p) (MeasurableEquiv.refl ↑unitInterval)) ⁻¹' Inc (⇑p) (… c)
    simp [Inc, MeasurableEquiv.arrowCongr', Equiv.arrowCongr']
  have k (c : T → K) : ∑ p : Fin n ≃ T, cube T (Inc p c) ≤ 1 := by
    rw [← measure_biUnion_finset]
    --> ⊢ (cube T) (⋃ b ∈ univ, Inc (⇑b) c) ≤ 1
    · exact prob_le_one
    --> ⊢ (↑univ).PairwiseDisjoint fun p => Inc (⇑p) c
    · refine fun p _ q _ ne => Set.disjoint_left.2 fun φ a b => ne (Equiv.ext fun k => q.symm_apply_eq.1 ?_)
      --> p : Fin n ≃ T;  x✝¹ : p ∈ ↑univ;  q : Fin n ≃ T;  x✝ : q ∈ ↑univ;  ne : p ≠ q;  φ : T → ↑unitInterval
      --> a : φ ∈ (fun p => Inc (⇑p) c) p;  b : φ ∈ (fun p => Inc (⇑p) c) q;  k : Fin n  ⊢ q.symm (p k) = k
      exact StrictMono.apply_eq (f := q.symm ∘ p) fun i j l => (StrictMono.lt_iff_lt b).1 (by simpa using a l)
    --> ⊢ ∀ b ∈ univ, MeasurableSet (Inc (⇑b) c)
    · intro p _; simp only [Inc, StrictMono, Prod.Lex.toLex_lt_toLex]; /-> p : Fin n ≃ T;  a✝ : p ∈ univ  ⊢ MeasurableSet {φ | ∀ ⦃a b : Fin n⦄, a < b → c (p a) < c (p b) ∨ c (p a) = c (p b) ∧ φ (p a) < φ (p b)} -/ measurability
  have := (sum_le_sum (s := univ) fun p _ => h p).trans (sum_comm.trans_le (sum_le_sum fun c _ => k c))
  --> this : ∑ i, ∑ c, (cube T) (Inc (⇑o) c) ≤ ∑ i, 1
  simpa [Fintype.card_equiv o, ← Fintype.card_congr o] using this

irreducible_def cz (d : Draw) (i : ℕ) : ℕ := randint d (2 * (i / 3) + 2) (2 ^ 63) / (2 ^ 21) ^ (i % 3) % 2 ^ 21
def Bef (d : Draw) (i j : ℕ) : Prop := cz d i < cz d j ∨ cz d i = cz d j ∧ uniform d (2 * i + 1) < uniform d (2 * j + 1)

theorem order_bd {T : Type} [Fintype T] {n m : ℕ} (hn : n = 3 * m) (e : Fin n ≃ T) (F : (Fin n ≃ T) → ℕ → ℝ) (f : Draw → ℝ) (t : ℝ)
    (F0 : ∀ o u, 0 ≤ F o u) (f0 : ∀ d, 0 ≤ f d) (hF : ∑ o, ∑ u ∈ range 512, F o u ≤ n.factorial * 512 * (t + 1))
    (hf : ∀ d (o : Fin n ≃ T), (∀ p q, o.symm p < o.symm q ↔ Bef d (e.symm p) (e.symm q)) → f d ≤ F o (randint d 0 512)) : Bd f t := by
  let c (d : Draw) (p : T) : Fin (2 ^ 21) := ⟨cz d (e.symm p), by rw [cz_def]; /-> d : Draw;  p : T  ⊢ randint d (2 * (↑(e.symm p) / 3) + 2) (2 ^ 63) / (2 ^ 21) ^ (↑(e.symm p) % 3) % 2 ^ 21 < 2 ^ 21 -/ omega⟩
  let φ (d : Draw) (p : T) := d ([], 2 * e.symm p + 1)
  let E (o : Fin n ≃ T) (u) := {d | randint d 0 512 = u ∧ φ d ∈ Inc o (c d)}
  have h1 (u c0 B) : law {d | c d = c0 ∧ randint d 0 512 = u ∧ φ d ∈ B} ≤ ((2 ^ 21) ^ n)⁻¹ * 512⁻¹ * cube T B := by
    obtain h | ⟨d0, a, b, -⟩ := Set.eq_empty_or_nonempty {d | c d = c0 ∧ randint d 0 512 = u ∧ φ d ∈ B}
    --> h : {d | c d = c0 ∧ randint d 0 512 = u ∧ φ d ∈ B} = ∅
    · simp [h]
    --> d0 : Draw;  a : c d0 = c0;  b : randint d0 0 512 = u
    let N (j : ℕ) := if j = 0 then 512 else 2 ^ 63
    refine le_trans (measure_mono fun d hd => ?_) ((law_split (Fin.val_injective.comp e.symm.injective) (m + 1) N
      (fun j => randint d0 (2 * j) (N j)) (fun j => randint_lt _ _ (by positivity)) B).trans_eq ?_)
    --> d : Draw;  hd : d ∈ {d | c d = c0 ∧ randint d 0 512 = u ∧ φ d ∈ B}
    --> ⊢ d ∈ {d | (∀ j < m + 1, randint d (2 * j) (N j) = randint d0 (2 * j) (N j)) ∧ (fun p => d ([], 2 * (Fin.val ∘ ⇑e.symm) p + 1)) ∈ B}
    · refine ⟨fun j hj => ?_, hd.2.2⟩
      --> j : ℕ;  hj : j < m + 1  ⊢ randint d (2 * j) (N j) = randint d0 (2 * j) (N j)
      obtain _ | j := j
      --> hj : 0 < m + 1  ⊢ randint d (2 * 0) (N 0) = randint d0 (2 * 0) (N 0)
      · exact hd.2.1.trans b.symm
      --> hj : j + 1 < m + 1  ⊢ randint d (2 * (j + 1)) (N (j + 1)) = randint d0 (2 * (j + 1)) (N (j + 1))
      have k (i) (hi : i < 3) : cz d (3 * j + i) = cz d0 (3 * j + i) := by
        have := congrFun (hd.1.trans a.symm) (e ⟨3 * j + i, by omega⟩)
        --> this : c d (e ⟨3 * j + i, ⋯⟩) = c d0 (e ⟨3 * j + i, ⋯⟩)
        simpa only [c, Fin.mk.injEq, Equiv.symm_apply_apply] using this
      have l (d) := @randint_lt d (2 * j + 2) (2 ^ 63) (by simp)
      --> l : ∀ (d : Draw), randint d (2 * j + 2) (2 ^ 63) < 2 ^ 63
      have := And.intro (k 0) (And.intro (k 1) (And.intro (k 2) (And.intro (l d) (l d0))))
      --> this : (0 < 3 → cz d (3 * j + 0) = cz d0 (3 * j + 0)) ∧ (1 < 3 → cz d (3 * j + 1) = cz d0 (3 * j + 1)) ∧ (2 < 3 → cz d (3 * j + 2) = cz d0 (3 * j + 2)) ∧ randint d (2 * j + 2) (2 ^ 63) < 2 ^ 63 ∧ randint d0 (2 * j + 2) (2 ^ 63) < 2 ^ 63
      simp [cz_def, N, Nat.mul_add_div, mul_add] at this ⊢; /-> ⊢ randint d (2 * j + 2) 9223372036854775808 = randint d0 (2 * j + 2) 9223372036854775808 -/ omega
    --> ⊢ (∏ j ∈ range (m + 1), (↑(N j))⁻¹) * (cube T) B = ((2 ^ 21) ^ n)⁻¹ * 512⁻¹ * (cube T) B
    · rw [prod_range_succ', hn, pow_mul, ENNReal.inv_pow]; /-> ⊢ (∏ k ∈ range m, (↑(N (k + 1)))⁻¹) * (↑(N 0))⁻¹ * (cube T) B = ((2 ^ 21) ^ 3)⁻¹ ^ m * 512⁻¹ * (cube T) B -/ norm_num [N]
  have h2 (o u) : law (E o u) ≤ (n.factorial * 512 : ℝ≥0∞)⁻¹ := by
    grw [measure_mono (s := E o u) (t := ⋃ c0, {d | c d = c0 ∧ randint d 0 512 = u ∧ φ d ∈ Inc o c0}) fun d h => Set.mem_iUnion.2 ⟨_, rfl, h⟩,
      measure_iUnion_fintype_le, sum_le_sum fun _ _ => h1 .., ← mul_sum, le_inv_iff_mul_le, mul_assoc, ← mul_assoc _ _ 512, mul_comm (∑ _, _), Inc_sum]
    --> ⊢ ((2 ^ 21) ^ n)⁻¹ * 512⁻¹ * (↑(Fintype.card (Fin (2 ^ 21))) ^ n * 512) ≤ 1
    rw [mul_mul_mul_comm, Fintype.card_fin, Nat.cast_pow, Nat.cast_ofNat, ENNReal.inv_mul_cancel, ENNReal.inv_mul_cancel] <;> simp
  obtain ⟨Z, z1, z2, z3⟩ := exists_measurable_superset_of_null (ae_iff.1 law_ne)
  --> Z : Set Draw;  z1 : {a | ¬∀ (i j : ℕ), a ([], i) = a ([], j) → i = j} ⊆ Z;  z2 : MeasurableSet Z
  --> z3 : law Z = 0
  choose A a1 a2 a3 using fun o u => exists_measurable_superset law (E o u)
  --> A : Fin n ≃ T → ℕ → Set Draw;  a1 : ∀ (o : Fin n ≃ T) (u : ℕ), E o u ⊆ A o u
  --> a2 : ∀ (o : Fin n ≃ T) (u : ℕ), MeasurableSet (A o u)
  --> a3 : ∀ (o : Fin n ≃ T) (u : ℕ), law (A o u) = law (E o u)
  have ms (o u) : Measurable ((A o u).indicator fun _ => ENNReal.ofReal (F o u)) := measurable_const.indicator (a2 o u)
  --> ms : ∀ (o : Fin n ≃ T) (u : ℕ), Measurable ((A o u).indicator fun x => ENNReal.ofReal (F o u))
  refine ⟨f0, fun d => Z.indicator (fun _ => ⊤) d + ∑ o, ∑ u ∈ range 512, (A o u).indicator (fun _ => .ofReal (F o u)) d,
    (measurable_const.indicator z2).add (Finset.measurable_sum _ fun _ _ => Finset.measurable_sum _ fun _ _ => ms _ _), fun d => ?_, ?_⟩
  --> d : Draw
  --> ⊢ ENNReal.ofReal (f d) ≤ (fun d => Z.indicator (fun x => ∞) d + ∑ o, ∑ u ∈ range 512, (A o u).indicator (fun x => ENNReal.ofReal (F o u)) d) d
  · by_cases z : d ∈ Z
    --> z : d ∈ Z
    · simp [z]
    --> z : d ∉ Z
    let key (k) := toLex (c d (e k), φ d (e k))
    have s : φ d ∈ Inc ((Tuple.sort key).trans e) (c d) := (Tuple.monotone_sort key).strictMono_of_injective (.comp (fun i j h => by
      --> i j : Fin n;  h : key i = key j  ⊢ i = j
      simpa [Fin.ext_iff] using not_not.1 (mt (@z1 d) z) _ _ (congrArg (fun x => (ofLex x).2) h)) (Equiv.injective _))
    generalize (Tuple.sort key).trans e = o at s
    --> o : Fin n ≃ T;  s : φ d ∈ Inc (⇑o) (c d)
    simp only [← sum_product']
    --> ⊢ ENNReal.ofReal (f d) ≤ Z.indicator (fun x => ∞) d + ∑ x ∈ univ ×ˢ range 512, (A x.1 x.2).indicator (fun x_1 => ENNReal.ofReal (F x.1 x.2)) d
    refine le_add_left (le_trans ?_ (single_le_sum (a := (o, randint d 0 512)) (fun _ _ => zero_le) (by simp [randint_lt])))
    --> ⊢ ENNReal.ofReal (f d) ≤ (A (o, randint d 0 512).1 (o, randint d 0 512).2).indicator (fun x => ENNReal.ofReal (F (o, randint d 0 512).1 (o, randint d 0 512).2)) d
    rw [Set.indicator_of_mem (a1 _ _ ⟨rfl, s⟩)]
    --> ⊢ ENNReal.ofReal (f d) ≤ ENNReal.ofReal (F (o, randint d 0 512).1 (o, randint d 0 512).2)
    exact ofReal_le_ofReal (hf _ _ fun p q => by rw [← StrictMono.lt_iff_lt s]; /-> p q : T  ⊢ toLex (c d (o ((o, randint d 0 512).1.symm p)), φ d (o ((o, randint d 0 512).1.symm p))) < toLex (c d (o ((o, randint d 0 512).1.symm q)), φ d (o ((o, randint d 0 512).1.symm q))) ↔ Bef d ↑(e.symm p) ↑(e.symm q) -/ simp [Prod.Lex.toLex_lt_toLex, Bef, c, φ, uniform])
  --> ⊢ ∫⁻ (d : Draw), (fun d => Z.indicator (fun x => ∞) d + ∑ o, ∑ u ∈ range 512, (A o u).indicator (fun x => ENNReal.ofReal (F o u)) d) d ∂law ≤ ENNReal.ofReal (Real.exp t)
  · rw [lintegral_add_left (measurable_const.indicator z2), lintegral_finset_sum _ fun _ _ => Finset.measurable_sum _ fun _ _ => ms _ _]
    --> ⊢ ∫⁻ (a : Draw), Z.indicator (fun x => ∞) a ∂law + ∑ b, ∫⁻ (a : Draw), ∑ i ∈ range 512, (A b i).indicator (fun x => ENNReal.ofReal (F b i)) a ∂law ≤ ENNReal.ofReal (Real.exp t)
    simp only [lintegral_finset_sum _ fun _ _ => ms _ _, lintegral_indicator_const z2, lintegral_indicator_const (a2 _ _), a3, z3, mul_zero, zero_add]
    --> ⊢ ∑ x, ∑ x_1 ∈ range 512, ENNReal.ofReal (F x x_1) * law (E x x_1) ≤ ENNReal.ofReal (Real.exp t)
    refine (sum_le_sum fun o _ => sum_le_sum fun u _ => mul_le_mul' le_rfl (h2 o u)).trans ?_
    --> ⊢ ∑ i, ∑ i_1 ∈ range 512, ENNReal.ofReal (F i i_1) * (↑n.factorial * 512)⁻¹ ≤ ENNReal.ofReal (Real.exp t)
    simp only [← sum_mul, ← sum_product']
    --> ⊢ (∑ x ∈ univ ×ˢ range 512, ENNReal.ofReal (F x.1 x.2)) * (↑n.factorial * 512)⁻¹ ≤ ENNReal.ofReal (Real.exp t)
    grw [← ofReal_sum_of_nonneg fun _ _ => F0 .., sum_product', hF, Real.add_one_le_exp t]
    --> ⊢ ENNReal.ofReal (↑n.factorial * 512 * Real.exp t) * (↑n.factorial * 512)⁻¹ ≤ ENNReal.ofReal (Real.exp t)
    exact div_le_of_le_mul' (by simp [ofReal_mul])

end
end RSA

end

section -- S.Sim



/-! The program's simulation of a region. -/
namespace RSA
open Finset Classical Numerics Chance
noncomputable section
set_option maxHeartbeats 400000

variable {N : ℕ} (o : Fin N ≃ Tor) {d : Draw}

def md (x : ℤ) : ℕ := (x % 13194139533312).toNat
def Srt (d : Draw) : Prop := ∀ x y u v,
  before d (coarse d (md x) (md y)) (md x) (md y) (coarse d (md u) (md v)) (md u) (md v) = ind (τ o x y < τ o u v)
seal_defs md
variable {o}

theorem Srt.level (h : Srt o d) {R x y} (r : ∀ i j, nr i x → nr j y → τ o i j < τ o x y → R (md i) (md j) = ind (Pl o i j)) :
    level d (coarse d) R (md x) (md y) = ind (Pl o x y) := by
  have m (x) : (md x + 13194139533312 - 1) % 13194139533312 = md (x - 1) ∧ (md x + 1) % 13194139533312 = md (x + 1) := by
    simp only [md.u]; /-> ⊢ ((x % 13194139533312).toNat + 13194139533312 - 1) % 13194139533312 = ((x - 1) % 13194139533312).toNat ∧ ((x % 13194139533312).toNat + 1) % 13194139533312 = ((x + 1) % 13194139533312).toNat -/ omega
  have n (i x) : nr i x ↔ i = x - 1 ∨ i = x ∨ i = x + 1 := by unfold nr; /-> ⊢ i ≤ x + 1 ∧ x ≤ i + 1 ↔ i = x - 1 ∨ i = x ∨ i = x + 1 -/ omega
  have t (i j) (a : nr i x) (b : nr j y) : (if τ o i j < τ o x y then R (md i) (md j) else 0) = 0 ↔ τ o i j < τ o x y → ¬ Pl o i j := by
    simp +contextual [r i j a b]
  simp only [level.u, m, h _ _ _ _, ind_eq_one, ind_ite]
  rw [Pl, Av_iff]
  simp only [t, n, true_or, or_true, forall_eq_or_imp, forall_eq, lt_irrefl, false_imp_iff, true_and]
  congr 1; ac_rfl

theorem Srt.p0 (h : Srt o d) (n x y) (l : τ o x y ≤ n) : placed0 d n (md x) (md y) = ind (Pl o x y) := by
  induction n using Nat.strong_induction_on generalizing x y with | _ n ih
  --> ih : ∀ m < n, ∀ (x y : ℤ), τ o x y ≤ m → placed0 d m (md x) (md y) = ind (Pl o x y)
  rw [placed0.u]; /-> ⊢ RSA.level d (fun i j => coarse d i j) (fun i j => if n = 0 then 0 else placed0 d (n - 1) i j) (md x) (md y) = ind (Pl o x y) -/ exact h.level fun _ _ _ _ _ => by rw [if_neg, ih] <;> omega
theorem card_tor (o : Fin N ≃ Tor) : N = MM * MM := by simpa using Fintype.card_congr o
theorem Srt.p1 (h : Srt o d) (n x y) : placed1 d n (md x) (md y) = ind (Pl o x y) := by
  induction n using Nat.strong_induction_on generalizing x y with | _ n ih
  --> ih : ∀ m < n, ∀ (x y : ℤ), placed1 d m (md x) (md y) = ind (Pl o x y)
  rw [placed1.u, ← MM_def, ← card_tor o]
  --> ⊢ RSA.level d (fun i j => coarse d i j) (fun i j => if n = 0 then placed0 d N i j else placed1 d (n - 1) i j) (md x) (md y) = ind (Pl o x y)
  exact h.level fun _ _ _ _ _ => by split_ifs; /-> x✝² : nr x✝⁴ x;  x✝¹ : nr x✝³ y;  x✝ : τ o x✝⁴ x✝³ < τ o x y;  h✝ : n = 0  ⊢ placed0 d N (md x✝⁴) (md x✝³) = ind (Pl o x✝⁴ x✝³) -/ exacts [h.p0 _ _ _ (Fin.is_lt _).le, ih _ (by omega) _ _]
theorem srt_bd (F : (Fin (MM * MM) ≃ Tor) → ℕ → ℝ) (f : Draw → ℝ) (t : ℝ) (F0 : ∀ o u, 0 ≤ F o u) (f0 : ∀ d, 0 ≤ f d)
    (hF : (Fin (MM * MM) ≃ Tor) → ∑ o, ∑ u ∈ range 512, F o u ≤ (MM * MM).factorial * 512 * (t + 1))
    (hf : ∀ d o, Srt o d → f d ≤ F o (randint d 0 512)) : Bd f t := by
  let z : ZMod MM ≃ Fin MM := ⟨fun x => ⟨x.val, x.val_lt⟩, fun i => i.1, fun x => by simp, fun i => Fin.ext (ZMod.val_cast_of_lt i.2)⟩
  let e := (Equiv.prodComm _ _).trans ((z.prodCongr z).trans finProdFinEquiv)
  have ix (x y : ℤ) : (e (x, y)).1 = md y * MM + md x := by
    have m (x : ℤ) : md x = (x : ZMod MM).val := by have := ZMod.val_intCast (n := MM) x; generalize ZMod.val _ = v at *; rw [MM_def] at this; rw [md.u]; /-> v : ℕ;  this : ↑v = x % ↑13194139533312  ⊢ (x % 13194139533312).toNat = v -/ omega
    simp [e, z, m]; /-> ⊢ (↑x).val + MM * (↑y).val = (↑y).val * MM + (↑x).val -/ ring
  clear_value e
  refine order_bd (m := MM * MM / 3) (by rw [MM_def]) e.symm F f t F0 f0 (by convert hF e.symm) fun d o h => hf d o fun x y u v => ?_
  --> d : Draw;  o : Fin (MM * MM) ≃ ZMod MM × ZMod MM
  --> h : ∀ (p q : ZMod MM × ZMod MM), o.symm p < o.symm q ↔ Bef d ↑(e.symm.symm p) ↑(e.symm.symm q)
  --> x y u v : ℤ
  --> ⊢ before d (coarse d (md x) (md y)) (md x) (md y) (coarse d (md u) (md v)) (md u) (md v) = ind (τ o x y < τ o u v)
  rw [τ, τ, ← Fin.lt_def, h, e.symm_symm, ix, ix, MM_def, Bef]
  --> ⊢ … = ind (cz d (md y * 13194139533312 + md x) < cz d (md v * 13194139533312 + md u) ∨ cz d (md y * 13194139533312 + md x) = cz d (md v * 13194139533312 + md u) ∧ uniform d (2 * (md y * 13194139533312 + md x) + 1) < uniform d (2 * (md v * 13194139533312 + md u) + 1))
  have c (x y) : cz d (y * 13194139533312 + x) = coarse d x y := by
    simp only [cz_def, coarse.u, digit.u, ω((y * 13194139533312 + x) / 3 = y * P42 + x / 3 ∧ (y * 13194139533312 + x) % 3 = x % 3 ∧ 2 ^ 63 = P63)]
    --> ⊢ randint d (2 * (y * 4398046511104 + x / 3) + 2) 9223372036854775808 / (2 ^ 21) ^ (x % 3) % 2 ^ 21 = (if x % 3 = 2 then randint d (2 * (y * 4398046511104 + x / 3) + 2) 9223372036854775808 / 4398046511104 else if x % 3 = 1 then randint d (2 * (y * 4398046511104 + x / 3) + 2) 9223372036854775808 / 2097152 else randint d (2 * (y * 4398046511104 + x / 3) + 2) 9223372036854775808) % 2097152
    generalize randint d _ _ = w
    --> w : ℕ
    --> ⊢ w / (2 ^ 21) ^ (x % 3) % 2 ^ 21 = (if x % 3 = 2 then w / 4398046511104 else if x % 3 = 1 then w / 2097152 else w) % 2097152
    obtain h | h | h := ω(x % 3 = 0 ∨ x % 3 = 1 ∨ x % 3 = 2) <;> simp [h]
  rw [c, c, before.u, fine.u, ind]
  --> ⊢ (if coarse d (md u) (md v) < coarse d (md x) (md y) then 0 else if coarse d (md x) (md y) < coarse d (md u) (md v) then 1 else if (md x ≠ md u ∨ md y ≠ md v) ∧ … then 1 else 0) = if coarse d (md x) (md y) < coarse d (md u) (md v) ∨ coarse d (md x) (md y) = coarse d (md u) (md v) ∧ uniform d (2 * (md y * 13194139533312 + md x) + 1) < uniform d (2 * (md v * 13194139533312 + md u) + 1) then 1 else 0
  generalize 13194139533312 = M
  --> M : ℕ
  --> ⊢ (if … then 0 else if … then 1 else if (md x ≠ md u ∨ md y ≠ md v) ∧ uniform d (2 * (md y * M + md x) + 1) < uniform d (2 * (md v * M + md u) + 1) then 1 else 0) = if … ∨ … ∧ uniform d (2 * (md y * M + md x) + 1) < uniform d (2 * (md v * M + md u) + 1) then 1 else 0
  clear * -; grind

variable {K X E : ℕ → ℕ} {n m h p q k a b w : ℕ} {x y : ℤ}

structure Keys (o : Fin N ≃ Tor) (d : Draw) (K : ℕ → ℕ) : Prop where
  s : Srt o d
  e : ∀ i, K i = coarse d (i % 24 + 999) (i / 24 + 999) * 1024 + i
def gk {γ : Type} (F : ℤ → ℤ → γ) (p : ℕ) := F (p % 24 + 999) (p / 24 + 999)
theorem gk_spot {γ : Type} (F : ℤ → ℤ → γ) (p) : gk F (spot p) = gl F p := by rw [gk, gl, spot.u]; /-> ⊢ F (↑(p + p / 16 * 8 + 76) % 24 + 999) (↑(p + p / 16 * 8 + 76) / 24 + 999) = F (↑p % 16 + 1003) (↑p / 16 + 1002) -/ congr 1 <;> omega
theorem spot_lt (h : p < 512) : spot p < 1024 := by rw [spot.u]; /-> ⊢ p + p / 16 * 8 + 76 < 1024 -/ omega

theorem Keys.all (s : Keys o d K) (l : p < 1024) : K p % 1024 = p ∧ (∀ q < 1024, early d (K p) (K q) = ind (gk (τ o) p < gk (τ o) q)) ∧
    ∀ j, slow d (K p) j = early d (K p) j * ind (gk (Pl o) p) := by
  have k {p} (l : p < 1024) : K p % 1024 = p ∧ K p / 1024 = coarse d (p % 24 + 999) (p / 24 + 999) ∧ p % 24 + 999 = md (p % 24 + 999) ∧ p / 24 + 999 = md (p / 24 + 999) := by
    rw [s.e, md.u, md.u]; /-> ⊢ (… * 1024 + p) % 1024 = p ∧ (coarse d (p % 24 + 999) (p / 24 + 999) * 1024 + p) / 1024 = coarse d (p % 24 + 999) (p / 24 + 999) ∧ p % 24 + 999 = ((↑p % 24 + 999) % 13194139533312).toNat ∧ p / 24 + 999 = ((↑p / 24 + 999) % 13194139533312).toNat -/ and_intros <;> omega
  exact ⟨(k l).1, fun q m => by simp only [early.u, k l, k m]; exact s.s .., fun j => by simp only [slow.u, k l, s.s.p1, gk]⟩
theorem early_lt (l : p + 1024 ≤ q) : early d p q = 1 ∧ slow d q p = 0 := by
  simp only [slow.u, early.u, before.u, ω(p / 1024 < q / 1024 ∧ ¬ q / 1024 < p / 1024)]; /-> ⊢ (if False then 0 else if True then 1 else fine d (p % 1024 % 24 + 999) (p % 1024 / 24 + 999) (q % 1024 % 24 + 999) (q % 1024 / 24 + 999)) = 1 ∧ (if True then 0 else if False then 1 else fine d (q % 1024 % 24 + 999) (q % 1024 / 24 + 999) (p % 1024 % 24 + 999) (p % 1024 / 24 + 999)) * placed1 d 500 (q % 1024 % 24 + 999) (q % 1024 / 24 + 999) = 0 -/ simp

theorem Keys.node (s : Keys o d K) (o' : n ≤ 999) {R} (r : ∀ p < 1024, ∀ j, R (K p) j = slow d (K p) j) (p) (l : p < 1024) (j) : node d K R n (K p) j = slow d (K p) j := by
  simp only [node.u, (s.all l).1]; refine ite_eq_right_iff.2 fun c => ?_
  --> c : K p + 1024 ≤ j ∧ 1 < (p + 1) % 24 ∧ 24 < p ∧ p + 24 < n  ⊢ (long)
  simp (disch := omega) only [r]
  rw [(s.all l).2.2, (early_lt c.1).1, one_mul, ind_ite]
  have t {q} (m : q < 1024) : slow d (K q) (K p) = 0 ↔ gk (τ o) q < gk (τ o) p → ¬ gk (Pl o) q := by simp [(s.all m).2.2, (s.all m).2.1 p l, imp_iff_not_or]
  rw [show gk (Pl o) p ↔ ∀ q ∈ [p - 25, p - 24, p - 23, p - 1, p + 1, p + 23, p + 24, p + 25], slow d (K q) (K p) = 0 from (Av_iff ..).trans ⟨fun h q m => ?_, fun h x a y b e => ?_⟩]
  · generalize e : Min.min (α := ℕ) _ _ = m
    --> m : ℕ
    --> e : min (min (min (K (p - 25)) (K (p - 24))) (min (K (p - 23)) (K (p - 1)))) (min (min (K (p + 1)) (K (p + 23))) (min (K (p + 24)) (K (p + 25)))) = m
    --> ⊢ (long)
    generalize hl : (p - 25) :: _ = S
    --> S : List ℕ;  hl : [p - 25, p - 24, p - 23, p - 1, p + 1, p + 23, p + 24, p + 25] = S  ⊢ (long)
    have v (P : ℕ → Prop) (h : ∀ q ∈ S, P (K q)) : P m := by
      have v {i j} := @min_rec' ℕ _ i j P
      --> v : ∀ {i j : ℕ}, P i → P j → P (min i j)
      subst e hl; /-> h : ∀ q ∈ [p - 25, p - 24, p - 23, p - 1, p + 1, p + 23, p + 24, p + 25], P (K q)  ⊢ P (min (min (min (K (p - 25)) (K (p - 24))) (min (K (p - 23)) (K (p - 1)))) (min (min (K (p + 1)) (K (p + 23))) (min (K (p + 24)) (K (p + 25))))) -/ refine v (v (v ?_ ?_) (v ?_ ?_)) (v (v ?_ ?_) (v ?_ ?_)) <;> exact h _ (by simp)
    have u : ∀ q ∈ S, m ≤ K q := by simp [← e, ← hl]
    rw [v (fun m => R m (K p) = slow d m (K p)) fun q h => r q (by simp [← hl] at h; omega) _]
    trans ind (K p + 1024 ≤ m ∨ slow d m (K p) = 0 ∧ ∀ q ∈ S, (if K p + 1024 ≤ K q ∨ K q = m then 0 else slow d (K q) (K p)) = 0)
    · simp only [← hl, List.forall_mem_cons, List.not_mem_nil, false_imp_iff, implies_true, and_true]; congr 3; ac_rfl
    --> ⊢ ind (K p + 1024 ≤ m ∨ slow d m (K p) = 0 ∧ ∀ q ∈ S, (if K p + 1024 ≤ K q ∨ K q = m then 0 else slow d (K q) (K p)) = 0) = ind (∀ q ∈ S, slow d (K q) (K p) = 0)
    have z {i} (h : K p + 1024 ≤ i) := (@early_lt d _ _ h).2
    --> z : ∀ {i : ℕ}, K p + 1024 ≤ i → slow d i (K p) = 0
    replace v := v (slow d · (K p) = 0); congr 1; clear * - u v z; /-> v : (∀ q ∈ S, slow d (K q) (K p) = 0) → slow d m (K p) = 0  ⊢ … = ∀ q ∈ S, slow d (K q) (K p) = 0 -/ gr []
  --> h : ∀ (i : ℤ), nr i (↑p % 24 + 999) → ∀ (j : ℤ), nr j (↑p / 24 + 999) → τ o i j < τ o (↑p % 24 + 999) (↑p / 24 + 999) → ¬Pl o i j
  --> q : ℕ;  m : q ∈ [p - 25, p - 24, p - 23, p - 1, p + 1, p + 23, p + 24, p + 25]
  --> ⊢ slow d (K q) (K p) = 0
  · simp at m; /-> m : q = p - 25 ∨ q = p - 24 ∨ q = p - 23 ∨ q = p - 1 ∨ q = p + 1 ∨ q = p + 23 ∨ q = p + 24 ∨ q = p + 25 -/ exact (t (by omega)).2 (h _ (by omega) _ (by omega))
  --> h : ∀ q ∈ [p - 25, p - 24, p - 23, p - 1, p + 1, p + 23, p + 24, p + 25], slow d (K q) (K p) = 0
  --> x : ℤ;  a : nr x (↑p % 24 + 999);  y : ℤ;  b : nr y (↑p / 24 + 999)
  --> e : τ o x y < τ o (↑p % 24 + 999) (↑p / 24 + 999)  ⊢ ¬Pl o x y
  · obtain ⟨q, rfl, rfl⟩ : ∃ q : ℕ, x = q % 24 + 999 ∧ y = q / 24 + 999 := ⟨(x - 999 + 24 * (y - 999)).toNat, by omega⟩
    --> ⊢ ¬Pl o (↑q % 24 + 999) (↑q / 24 + 999)
    have : q ≠ p := by rintro rfl; omega
    exact (t (by omega)).1 (h q (by simp; omega)) e

theorem Keys.time (s : Keys o d K) (o' : n ≤ 999) (l : p < 512) : time d K n m p ≤ P61 ∧ (time d K n m p < P61 ↔ K (spot p) / 1024 < m ∧ gl (Pl o) p) := by
  have : deep d K n (K (spot p)) = ind (gl (Pl o) p) := by
    refine ((deep.u ..).trans (s.node o' (s.node o' (s.node o' (s.node o' (s.node o' (s.node o' fun _ _ _ => rfl))))) _ (spot_lt l) _)).trans ?_
    --> ⊢ slow d (K (spot p)) 1099511627776 = ind (gl (Pl o) p)
    rw [(s.all (spot_lt l)).2.2, (early_lt _).1, one_mul, gk_spot]
    --> ⊢ K (spot p) + 1024 ≤ 1099511627776
    have := spot_lt l; simp only [s.e, coarse.u, digit.u]; /-> this : spot p < 1024  ⊢ (long) -/ omega
  simp only [time.u, this, Ne, ind_eq_zero, not_not]; split <;> simp only [*, iff_true, iff_false, and_self] <;> omega

/-- `E` lists the first placed sites of the region in order, and `X` has the same order. -/
structure Hist (o : Fin N ≃ Tor) (h n : ℕ) (X E : ℕ → ℕ) : Prop where
  lt : ∀ {k}, k < n → E k % 512 < 16 * h ∧ X (E k % 512) < P61 ∧ gl (Pl o) (E k % 512)
  mx : StrictMonoOn (fun k => X (E k % 512)) (.Iio n)
  mt : StrictMonoOn (fun k => gl (τ o) (E k % 512)) (.Iio n)
  all : ∀ p < 16 * h, X p < P61 → ∃ k < n, E k % 512 = p
  pre : ∀ p < 16 * h, gl (Pl o) p → ∀ k < n, gl (τ o) (E k % 512) < gl (τ o) p ∨ X p < P61

theorem Keys.hist (s : Keys o d K) (l : w ≤ 999 ∧ h ≤ 32) (e : X = RSA.time d K w m) (c : n = ∑ p ∈ range (16 * h), (1 - X p / P61))
    (r : ∑ k ∈ range n, wrong d K X E h k = 0) : Hist o h n X E := by
  have t (p) (i : p < 16 * h) := e ▸ s.time (m := m) l.1 ω(p < 512)
  --> t : ∀ p < 16 * h, X p ≤ 2305843009213693952 ∧ (X p < 2305843009213693952 ↔ K (spot p) / 1024 < m ∧ gl (Pl o) p)
  have u {p q} (i : p < 512) (j : q < 512) : early d (K (spot p)) (K (spot q)) = 1 → gl (τ o) p < gl (τ o) q := by
    simp [(s.all (spot_lt i)).2.1 _ (spot_lt j), gk_spot]
  simp only [sum_eq_zero_iff, mem_range, wrong.u, ite_eq_left_iff, one_ne_zero, imp_false, not_not] at r
  --> r : ∀ i < n, E i % 512 < 16 * h ∧ X (E i % 512) < 2305843009213693952 ∧ (i = 0 ∨ X (E (i - 1) % 512) < X (E i % 512) ∧ early d (K (spot (E (i - 1) % 512))) (K (spot (E i % 512))) = 1)
  have v {k} (i : k + 1 < n) := (r _ i).2.2.resolve_left (by simp)
  --> v : ∀ {k : ℕ}, k + 1 < n → X (E (k + 1 - 1) % 512) < X (E (k + 1) % 512) ∧ early d (K (spot (E (k + 1 - 1) % 512))) (K (spot (E (k + 1) % 512))) = 1
  have mx : StrictMonoOn (fun k => X (E k % 512)) (.Iio n) := strictMonoOn_of_lt_add_one Set.ordConnected_Iio fun _ _ _ i => (v i).1
  refine ⟨fun i => ⟨(r _ i).1, (r _ i).2.1, ((t _ (r _ i).1).2.1 (r _ i).2.1).2⟩, mx,
    strictMonoOn_of_lt_add_one Set.ordConnected_Iio fun _ _ _ i => u (by omega) (by omega) (v i).2, fun p i j => ?_, fun p i j k q => ?_⟩
  --> p : ℕ;  i : p < 16 * h;  j : X p < 2305843009213693952  ⊢ ∃ k < n, E k % 512 = p
  · obtain ⟨k, i, e⟩ := surj_on_of_inj_on_of_card_le (s := range n) (t := {p ∈ range (16 * h) | X p < P61}) (fun k _ => E k % 512) (by simp +contextual [r])
      (fun _ _ i j e => mx.injOn (mem_range.1 i) (mem_range.1 j) (congrArg X e)) (by rw [card_range, c, card_filter]; gcongr; split_ifs <;> omega) p (by simp [i, j])
    --> k : ℕ;  i : k ∈ range n;  e : p = E k % 512
    exact ⟨k, mem_range.1 i, e.symm⟩
  --> p : ℕ;  i : p < 16 * h;  j : gl (Pl o) p;  k : ℕ;  q : k < n
  --> ⊢ gl (τ o) (E k % 512) < gl (τ o) p ∨ X p < 2305843009213693952
  refine or_iff_not_imp_left.2 fun c => (t p i).2.2 ⟨not_le.1 fun z => c (u (by omega) (by omega) ?_), j⟩
  --> c : ¬gl (τ o) (E k % 512) < gl (τ o) p;  z : m ≤ K (spot p) / 1024
  --> ⊢ early d (K (spot (E k % 512))) (K (spot p)) = 1
  have := ((t _ (r k q).1).2.1 (r k q).2.1).1
  --> this : K (spot (E k % 512)) / 1024 < m
  rw [early.u, before.u, if_neg, if_pos] <;> omega

def FF (w : ℕ) (E : ℕ → ℕ) (k : ℕ) (x y : ℤ) := ∀ j < k, ¬ adj (lx w (E j % 512)) (ly w (E j % 512)) x y

variable (R : Hist o h n X E) (A : An a b w h)
include R A

theorem Hist.av (l : k < n) (i : inb (a + 2) (b + 2) (x + 1) (y + 1)) : FF w E k x y ↔ vw w (gl (Av o) (E k % 512)) x y := by
  rw [A.av o i]; refine ⟨fun e p u v t => ?_, fun e j u => e _ (R.lt (u.trans l)).1 (R.lt (u.trans l)).2.2 (R.mt (u.trans l) l u)⟩
  --> e : FF w E k x y;  p : ℕ;  u : p < 16 * h;  v : gl (Pl o) p;  t : gl (τ o) p < gl (τ o) (E k % 512)
  --> ⊢ ¬adj (lx w p) (ly w p) x y
  obtain ⟨j, z, rfl⟩ := R.all p u ((R.pre p u v k l).resolve_left t.not_gt)
  --> j : ℕ;  z : j < n;  u : E j % 512 < 16 * h;  v : gl (Pl o) (E j % 512)
  --> t : gl (τ o) (E j % 512) < gl (τ o) (E k % 512)  ⊢ ¬adj (lx w (E j % 512)) (ly w (E j % 512)) x y
  exact e j ((R.mt.lt_iff_lt z l).1 t)

theorem Hist.free (l : k < n) (i : inb (a + 2) (b + 2) (lx w p + 1) (ly w p + 1)) :
    free (fun p => if p % 512 < 17 then 0 else least X (p % 512)) (X (E k % 512)) p = 0 ↔ ¬ FF w E k (lx w p) (ly w p) := by
  replace i : 0 < p % 16 ∧ p % 16 < 15 ∧ 16 < p ∧ p + 17 < 16 * h ∧ h ≤ 32 := by have := lxy w p; /-> this : w < 512 ∧ lx w p = ↑p % 16 - ↑w % 16 - 2 ∧ ly w p = ↑p / 16 - ↑w % 512 / 16 - 2 ∨ 512 ≤ w ∧ ly w p = ↑p % 16 - ↑w % 16 - 2 ∧ lx w p = ↑p / 16 - ↑w % 512 / 16 - 2 -/ omega
  clear A
  have e (q) : adj (lx w q) (ly w q) (lx w p) (ly w p) ↔ ∃ r ∈ [p + 16, p, p - 16], q ∈ [r + 1, r, r - 1] := by
    unfold lx ly; /-> ⊢ adj (if w < 512 then ↑q % 16 - ↑w % 16 - 2 else ↑q / 16 - ↑w % 512 / 16 - 2) (if w < 512 then ↑q / 16 - ↑w % 512 / 16 - 2 else ↑q % 16 - ↑w % 16 - 2) (if w < 512 then ↑p % 16 - ↑w % 16 - 2 else ↑p / 16 - ↑w % 512 / 16 - 2) (if w < 512 then ↑p / 16 - ↑w % 512 / 16 - 2 else ↑p % 16 - ↑w % 16 - 2) ↔ … -/ split_ifs <;> simp only [List.mem_cons, List.not_mem_nil, or_false, exists_eq_or_imp, exists_eq_left] <;> clear * - i <;> gr []
  trans ∃ r ∈ [p + 16, p, p - 16], ∃ q ∈ [r + 1, r, r - 1], X q < X (E k % 512)
  --> ⊢ … ↔ ∃ r ∈ [p + 16, p, p - 16], ∃ q ∈ [r + 1, r, r - 1], X q < X (E k % 512)
  · simp only [least.u, if_neg ω(¬ p < 17), free.u, ω(p % 512 = p), ite_eq_left_iff, one_ne_zero, imp_false, not_not]; /-> ⊢ min (min (X (p + 16 + 1)) (min (X (p + 16)) (X (p + 16 - 1)))) (min (min (X (p + 1)) (min (X p) (X (p - 1)))) (min (X (p - 16 + 1)) (min (X (p - 16)) (X (p - 16 - 1))))) < X (E k % 512) ↔ … -/ simp [or_assoc]
  --> ⊢ (∃ r ∈ [p + 16, p, p - 16], ∃ q ∈ [r + 1, r, r - 1], X q < X (E k % 512)) ↔ ¬FF w E k (lx w p) (ly w p)
  simp only [FF, e, not_forall, not_not]
  --> ⊢ … ↔ ∃ x, ∃ (_ : x < k), ∃ r ∈ [p + 16, p, p - 16], E x % 512 ∈ [r + 1, r, r - 1]
  refine ⟨fun ⟨r, u, q, v, t⟩ => ?_, fun ⟨j, t, r, u, v⟩ => ⟨r, u, _, v, R.mx (t.trans l) l t⟩⟩
  --> x✝ : ∃ r ∈ [p + 16, p, p - 16], ∃ q ∈ [r + 1, r, r - 1], X q < X (E k % 512);  r : ℕ
  --> u : r ∈ [p + 16, p, p - 16];  q : ℕ;  v : q ∈ [r + 1, r, r - 1];  t : X q < X (E k % 512)
  --> ⊢ ∃ x, ∃ (_ : x < k), ∃ r ∈ [p + 16, p, p - 16], E x % 512 ∈ [r + 1, r, r - 1]
  obtain ⟨j, z, rfl⟩ := R.all q (by simp at u v; omega) (t.trans (R.lt l).2.1)
  --> j : ℕ;  z : j < n;  v : E j % 512 ∈ [r + 1, r, r - 1];  t : X (E j % 512) < X (E k % 512)
  exact ⟨j, (R.mx.lt_iff_lt z l).1 t, r, u, v⟩

theorem Hist.sum (e : Em (core a b (FF w E n))) (u) : ∑ k ∈ range n, XP a b w u (E k % 512) (vw w (gl (Av o) (E k % 512))) = XX o a b w u := by
  refine sum_of_injOn (E · % 512) (fun _ i _ j e => R.mx.injOn (mem_range.1 i) (mem_range.1 j) (congrArg X e)) (fun _ _ => by simp; /-> x✝ : x✝¹ ∈ ↑(range n)  ⊢ E x✝¹ % 512 < 512 -/ omega)
    (fun p _ c => if_neg fun q => e _ _ (q.le fun x y r j l => ?_)) fun _ _ => rfl
  --> p : ℕ;  x✝ : p ∈ range 512;  c : p ∉ (fun x => E x % 512) '' ↑(range n)
  --> q : core a b (vw w (gl (Av o) p)) (lx w p) (ly w p);  x y : ℤ;  r : core a b (vw w (gl (Av o) p)) x y
  --> j : ℕ;  l : j < n  ⊢ ¬adj (lx w (E j % 512)) (ly w (E j % 512)) x y
  have i : p < 16 * h := by have := q.i; have := lxy w p; /-> this✝ : inb a b (lx w p) (ly w p);  this : w < 512 ∧ lx w p = ↑p % 16 - ↑w % 16 - 2 ∧ ly w p = ↑p / 16 - ↑w % 512 / 16 - 2 ∨ 512 ≤ w ∧ ly w p = ↑p % 16 - ↑w % 16 - 2 ∧ lx w p = ↑p / 16 - ↑w % 512 / 16 - 2 -/ omega
  exact (A.av o (by have := r.i; omega) p).1 r.m _ (R.lt l).1 (R.lt l).2.2
    ((R.pre p i ((@vw_gl (gl (Av o) p) w p).1 q.m) j l).resolve_right fun t => c (by simpa using R.all p i t))

end
end RSA
end

section -- S.Win



/-! A sample is at most the sum of the estimators at its anchors. -/
namespace RSA
open Finset Classical Numerics Chance
noncomputable section
set_option maxHeartbeats 400000

variable {N a b t z w i j k m n g p q u v h : ℕ} {f c : Cf} {L A X E K : ℕ → ℕ} {o : Fin N ≃ Tor} {d : Draw}

/-- The two halves of a window, or 0 if it has no core. -/
def Lv (a b : ℕ) (f : Cf) (w : ℕ) := (w = 0 → Em (core a b f)) ∧ (w ≠ 0 → Rp a b b f w ∧ Rp a b b (flp b f) (w / P32))
theorem Lv.pr (h : Lv a b f w) (z : w ≠ 0) : Pr a b f (word w) (w / P32) := ⟨(word_cln _).1, (h.2 z).2, fun _ => (h.2 z).1.sm (word_sm _)⟩
def Avl (a b : ℕ) (f : Cf) (A : ℕ → ℕ) := ∀ e < 2, ∀ p u v : ℕ, inb (a + 2) (b + 2) (u - 1) (v - 1) →
  (A (e * 512 + p % 2 * 256 + (12 * v + u)) = 0 ↔ ¬ mr p a (if e = 0 then flp b f else f) (u - 2) (v - 2))
theorem closed_av (w p) : Closed (vw w (gl (Av o) p)) := by
  have : Closed (gl (Av o) p) := fun x y n => by
    --> x y : ℤ;  n : ¬gl (Av o) p x y
    --> ⊢ ∃ i j, nr i x ∧ nr j y ∧ ∀ (p_1 q : ℤ), nr i p_1 → nr j q → ¬gl (Av o) p p_1 q
    simp only [gl, Av_iff, not_forall] at n ⊢
    --> n : ∃ x_1, ∃ (_ : nr x_1 x), ∃ x, ∃ (_ : nr x y) (_ : τ o x_1 x < τ o (↑p % 16 + 1003) (↑p / 16 + 1002)), ¬¬Pl o x_1 x
    --> ⊢ ∃ i j, nr i x ∧ nr j y ∧ ∀ (p_1 q : ℤ), nr i p_1 → nr j q → ∃ x, ∃ (_ : nr x p_1), ∃ x_1, ∃ (_ : nr x_1 q) (_ : τ o x x_1 < τ o (↑p % 16 + 1003) (↑p / 16 + 1002)), ¬¬Pl o x x_1
    obtain ⟨i, a, j, b, c⟩ := n; /-> i : ℤ;  a : nr i x;  j : ℤ;  b : nr j y;  c : ∃ (_ : τ o i j < τ o (↑p % 16 + 1003) (↑p / 16 + 1002)), ¬¬Pl o i j -/ exact ⟨i, j, a, b, fun _ _ a b => ⟨i, a, j, b, c⟩⟩
  unfold vw; split; /-> h✝ : w < 512  ⊢ Closed (id (sh (↑w % 16 + 1005) (↑w % 512 / 16 + 1004) (gl (Av o) p))) -/ exacts [this.sh _ _, (this.sh _ _).tr]

structure Job (q a b : ℕ) : Prop extends Hs (job (q * 8)) a b where
  s : job (q * 8 + 1) = 16 * a + b
  n : q < P20 ∧ key (16 * a + b) ≠ 0 ∧ 0 < job (q * 8 + 5) ∧ job (q * 8 + 5) < 64 ∧ job (q * 8 + 3) ≤ P40
  w : job (q * 8 + 2) * job (q * 8 + 5) * par 2 = job (q * 8 + 4) * unit q ∧ 0 < unit q
  z : job (q * 8 + 5) * (128 * ∑ k ∈ range 64, cap (ky a b + k)) < job (q * 8 + 3)
  an : ∀ {j}, j < job (q * 8 + 5) → An a b (anc (q * 64 + j)) (job (q * 8 + 6))
theorem Sp.lt (h : Sp a b) : a < 15 ∧ b < 15 := by have := h.l; omega
def YY (q a b : ℕ) (o : Fin N ≃ Tor) (u : ℕ) : ℤ := job (q * 8 + 3) + ∑ j ∈ range (job (q * 8 + 5)), XX o a b (anc (q * 64 + j)) (u + 197 * j)

theorem Vl.sel {p g : ℕ → ℕ} {v : ℕ → ℤ} (l : m < 64) (h : ∀ j < m, (p j = 0 → v j = 0) ∧ (p j ≠ 0 → Vl (g j) (P40 + v j))) :
    Vl (∑ j ∈ range (pop m (enc m p)), g (sel m (enc m p) j) + (64 - pop m (enc m p)) * P40) (P46 + ∑ j ∈ range m, v j) := fun o => by
  --> ⊢ ↑(∑ j ∈ range (pop m (enc m p)), g (Numerics.sel m (enc m p) j) + (64 - pop m (enc m p)) * 1099511627776) = 70368744177664 + ∑ j ∈ range m, v j
  have k := sum_enc m p fun _ => (P40 : ℤ)
  --> k : ∑ j ∈ range (pop m (enc m p)), 1099511627776 = ∑ i ∈ range m, if p i = 0 then 0 else 1099511627776
  rw [sum_enc] at o ⊢
  --> o : (∑ i ∈ range m, if p i = 0 then 0 else g i) + (64 - pop m (enc m p)) * 1099511627776 ≤ 18446744073709551615
  --> ⊢ ↑((∑ i ∈ range m, if p i = 0 then 0 else g i) + …) = 70368744177664 + ∑ j ∈ range m, v j
  rw [Nat.cast_add, Vl.sum (v := fun j => (if p j = 0 then 0 else P40) + v j) (fun j i => by split; exacts [by simp [Vl, (h j i).1 ‹_›], (h j i).2 ‹_›]) (by omega), sum_add_distrib, ← k]
  --> ⊢ ∑ j ∈ range (pop m (enc m p)), 1099511627776 + ∑ x ∈ range m, v x + ↑((64 - pop m (enc m p)) * 1099511627776) = 70368744177664 + ∑ j ∈ range m, v j
  have := pop_le m (enc m p); simp; /-> this : pop m (enc m p) ≤ m  ⊢ ↑(pop m (enc m p)) * 1099511627776 + ∑ x ∈ range m, v x + ↑(64 - pop m (enc m p)) * 1099511627776 = 70368744177664 + ∑ x ∈ range m, v x -/ omega

variable [H : Fact Facts]

theorem job_ok (l : q < par 3) : Job q (job (q * 8 + 1) / 16) (job (q * 8 + 1) % 16) := by
  have ⟨_, h⟩ := H.out.2.2.2.2.2.2.2.2.1
  --> left✝ : par 3 ≤ 1048576
  obtain ⟨t, s, h, k, _, _, _, w, p, z, _, A⟩ := h q l
  --> t : job (q * 8) < 4;  s : job (q * 8 + 1) < 256;  h : has (job (q * 8) * 256 + job (q * 8 + 1)) ≠ 0
  --> k : key (job (q * 8 + 1)) ≠ 0;  left✝³ : 0 < job (q * 8 + 5);  left✝² : job (q * 8 + 5) < 64
  --> left✝¹ : job (q * 8 + 6) ≤ 32
  --> w : job (q * 8 + 2) * job (q * 8 + 5) * par 2 = job (q * 8 + 4) * unit q;  p : 0 < unit q
  --> z : job (q * 8 + 5) * (128 * ∑ n_2993 ∈ range 64, cap (key (job (q * 8 + 1)) + n_2993)) < job (q * 8 + 3)
  --> left✝ : job (q * 8 + 3) ≤ 1099511627776
  --> A : ∀ a_2994 < job (q * 8 + 5), anc (q * 64 + a_2994) < 1024 ∧ (anc (q * 64 + a_2994) % 16 + if anc (q * 64 + a_2994) < 512 then job (q * 8 + 1) / 16 else job (q * 8 + 1) % 16) ≤ 12 ∧ (anc (q * 64 + a_2994) % 512 / 16 + if anc (q * 64 + a_2994) < 512 then job (q * 8 + 1) % 16 else job (q * 8 + 1) / 16) + 4 ≤ job (q * 8 + 6)
  have := (H.out.2.2.2.2.2.2.2.1 _ t _ s).resolve_left h; have := fam_le (job (q * 8 + 1) / 16) (job (q * 8 + 1) % 16)
  --> this✝ : 16 < job (q * 8 + 1) ∧ job (q * 8 + 1) < 144 ∧ 0 < job (q * 8 + 1) % 16 ∧ fam (job (q * 8 + 1) / 16) (job (q * 8 + 1) % 16) = 1 ∧ (job (q * 8 + 1) < 32 ∨ has (job (q * 8) * 256 + (job (q * 8 + 1) - 16)) ≠ 0) ∧ (job (q * 8 + 1) % 16 = 1 ∨ has (job (q * 8) * 256 + (job (q * 8 + 1) - 1)) ≠ 0) ∧ (job (q * 8 + 1) < 128 ∨ has (job (q * 8) * 256 + (16 * (job (q * 8 + 1) % 16) + 8)) ≠ 0)
  --> this : fam (job (q * 8 + 1) / 16) (job (q * 8 + 1) % 16) = 0 ∨ fam (job (q * 8 + 1) / 16) (job (q * 8 + 1) % 16) = 1 ∧ job (q * 8 + 1) / 16 < 15 ∧ job (q * 8 + 1) % 16 < 15
  have e := (job (q * 8 + 1)).div_add_mod 16
  --> e : 16 * (job (q * 8 + 1) / 16) + job (q * 8 + 1) % 16 = job (q * 8 + 1)
  refine ⟨⟨{}, t, by rwa [e]⟩, e.symm, by rw [e]; omega, ⟨w, p⟩, ?_, fun l => by have := A _ l; clear z w; /-> l : j✝ < job (q * 8 + 5);  this : anc (q * 64 + j✝) < 1024 ∧ (anc (q * 64 + j✝) % 16 + if anc (q * 64 + j✝) < 512 then job (q * 8 + 1) / 16 else job (q * 8 + 1) % 16) ≤ 12 ∧ (anc (q * 64 + j✝) % 512 / 16 + if anc (q * 64 + j✝) < 512 then job (q * 8 + 1) % 16 else job (q * 8 + 1) / 16) + 4 ≤ job (q * 8 + 6)  ⊢ An (job (q * 8 + 1) / 16) (job (q * 8 + 1) % 16) (anc (q * 64 + j✝)) (job (q * 8 + 6)) -/ split_ifs at this <;> omega⟩
  --> ⊢ job (q * 8 + 5) * (128 * ∑ k ∈ range 64, cap (ky (job (q * 8 + 1) / 16) (job (q * 8 + 1) % 16) + k)) < job (q * 8 + 3)
  rw [key.u] at k z; rwa [if_neg fun c => k (if_pos c)] at z

theorem Rp.ag (h : Rp a b b f t) (e : ∀ x y, inb a b x y → (f x y ↔ c x y)) : Rp a b b c t := by
  rw [Rp, Btw, ← core_eq (fun _ _ p => (e _ _ p.i).1 p.m) fun _ _ p => (e _ _ p.i).2 p.m]
  --> ⊢ (t % 131072 < 2 ∧ rank t = 0) ∧ (t % 131072 = 0 → Em (core a b f)) ∨ Va a b t ∧ (∀ {x y : ℤ}, core a b f x y → 2 * y < ↑b → cm t x y) ∧ Le (cm t) c
  exact h.imp_right fun ⟨v, s⟩ => ⟨v, s.1, fun _ _ p => (e _ _ (v.i p).1).1 (s.2 _ _ p)⟩
theorem Lv.ag (h : Lv a b f w) (e : ∀ x y, inb a b x y → (f x y ↔ c x y)) : Lv a b c w :=
  ⟨fun z _ _ p => h.1 z _ _ (p.le fun _ _ p => (e _ _ p.i).2 p.m), fun z => ⟨(h.2 z).1.ag e, (h.2 z).2.ag fun _ _ _ => e _ _ (by omega)⟩⟩
theorem Rp.both (T : Rp a b b f t) (Z : Rp a b b (flp b f) z) (W : Wd t) (p : 0 < b) : Lv a b f (both t z) := by
  rw [both.u]; by_cases c : cell t z = 0
  --> c : cell t z = 0  ⊢ Lv a b f ((t % 4294967296 + z % 4294967296 * 4294967296) * min (cell t z) 1)
  · obtain h | h | ⟨-, -, ⟨m, _, -, -, h⟩, -⟩ := Pr.cases ⟨W, Z, fun _ => T⟩ p
    --> h : cell t z = 9223372036854775808 + 255 * 2048
    exacts [by omega, ⟨fun _ => h.2, by simp [c]⟩, by split at h <;> omega]
  --> c : ¬cell t z = 0  ⊢ Lv a b f ((t % 4294967296 + z % 4294967296 * 4294967296) * min (cell t z) 1)
  rw [min_eq_right (by omega), mul_one]
  --> ⊢ Lv a b f (t % 4294967296 + z % 4294967296 * 4294967296)
  refine ⟨fun e => T.elim (·.2 (by omega)) fun h => by have := h.1.all.1.1; omega, fun _ => ⟨T.sm ?_, Z.sm ?_⟩⟩ <;> rw [Sm, rank.u, rank.u] <;> omega
theorem Hs.full (h : Hs g a b) : Rp a b b (fun _ _ => True) (full (16 * a + b)) ∧ Wd (full (16 * a + b)) := by
  simp only [full.u, h.e]; rw [if_pos (by have := h.all.1; /-> this : 0 < a ∧ 0 < b ∧ fam a b = 1  ⊢ 16 ≤ 16 * a + b ∧ fam a b = 1 -/ omega)]
  --> ⊢ Rp a b b (fun x x_1 => True) (build (16 * a + b) (tgt ((16 * a + b) * 16 + 13))) ∧ Wd (build (16 * a + b) (tgt ((16 * a + b) * 16 + 13)))
  have := h.l
  --> this : a ≤ 8 ∧ b ≤ 14
  exact ⟨Btw.build ⟨fun p _ => (h.tgt (by simp)).2 (by have := p.i; omega), by simp [Le]⟩ (by omega), (build_cln ..).1⟩

variable (J : Job q a b)
include J

theorem Job.hit (l : j < job (q * 8 + 5)) (e : z = q * P15 + p * 64 + j ∧ p < 512) :
    (hit z = 0 ∧ knd (loc (q * 64 + j) p) = 4) ∧ ¬ inb (a + 2) (b + 2) (lx (anc (q * 64 + j)) p + 1) (ly (anc (q * 64 + j)) p + 1) ∨
    ∃ y u v, Cd y a b 0 u v ∧ Mo a b u v ∧ kind a b u v ≠ 1 ∧ lx (anc (q * 64 + j)) p = u - 2 ∧ ly (anc (q * 64 + j)) p = v - 2 ∧ knd (loc (q * 64 + j) p) = kind a b u v ∧
      hit z ≠ 0 ∧ hit z % 256 = slt y ∧ hit z / 256 % 256 = slt (fc y b u v) ∧ hit z / P16 = y := by
  have := J.n.2.2.2.1; have := J.l
  --> this✝ : job (q * 8 + 5) < 64;  this : a ≤ 8 ∧ b ≤ 14
  simp only [hit.u, ω(z / P15 = q), ω(z % 64 = j), ω(z / 64 = q * 512 + p), ω((q * 512 + p) % 512 = p)]
  replace e := loc.u (q * 64 + j) p
  --> e : loc (q * 64 + j) p = have x := p % 16 - anc (q * 64 + j) % 16; have y := p / 16 - anc (q * 64 + j) % 512 / 16; have u := if anc (q * 64 + j) < 512 then x else y; have v := if anc (q * 64 + j) < 512 then y else x; have s := job ((q * 64 + j) / 64 * 8 + 1); if 0 < u ∧ u < s / 16 + 3 ∧ 0 < v ∧ v < s % 16 + 3 then s * 1024 + u + 12 * v else 0
  --> ⊢ (long)
  simp -zeta only [ω((q * 64 + j) / 64 = q), J.s] at e
  --> e : loc (q * 64 + j) p = have x := p % 16 - anc (q * 64 + j) % 16; have y := …; have u := …; have v := …; have s := 16 * a + b; …
  --> ⊢ (long)
  extract_lets x y u v s at e
  --> x y u v s : ℕ
  --> e : loc (q * 64 + j) p = if 0 < u ∧ u < s / 16 + 3 ∧ 0 < v ∧ v < s % 16 + 3 then s * 1024 + u + 12 * v else 0
  --> ⊢ (long)
  have r : u = (lx (anc (q * 64 + j)) p + 2).toNat ∧ v = (ly (anc (q * 64 + j)) p + 2).toNat := by simp only [u, v, x, y, lx, ly]; clear * -; split <;> omega
  simp only [s, J.e] at e; clear_value u v; clear x y s
  --> e : loc (q * 64 + j) p = if 0 < u ∧ u < a + 3 ∧ 0 < v ∧ v < b + 3 then (16 * a + b) * 1024 + u + 12 * v else 0
  --> ⊢ (long)
  generalize loc _ _ = y at *; split at e
  swap; /-> h✝ : ¬(0 < u ∧ u < a + 3 ∧ 0 < v ∧ v < b + 3);  e : y = 0  ⊢ (long) -/ exact .inl ⟨by simp [e, knd.u, kind.u, ca.u], by omega⟩
  --> h✝ : 0 < u ∧ u < a + 3 ∧ 0 < v ∧ v < b + 3;  e : y = (16 * a + b) * 1024 + u + 12 * v  ⊢ (long)
  have d : Cd y a b 0 u v := ⟨J.1.1, J.fm, by omega⟩
  have c : cut a u = 0 ∧ cut b v = 0 := by simp (disch := omega) [cut.u, if_neg]
  have m : Mo a b u v := ⟨by have := J.all.1; /-> this : 0 < a ∧ 0 < b ∧ fam a b = 1  ⊢ cut a u < a ∧ cut b v < b ∧ u ≤ a + 3 ∧ v ≤ b + 3 -/ omega⟩
  refine .inr ⟨y, u, v, d, m, by have := m.k; omega, by omega, by omega, d.d.2, ?_⟩
  have := And.intro ω(y ≠ 0) (And.intro (d.slt m).1 (d.flp.slt m.flp).1)
  --> this : y ≠ 0 ∧ slt y < 104 ∧ slt (y / 256 * 256 + (u + 12 * (b + 3 - v))) < 104  ⊢ (long)
  simp only [d.d, if_neg this.1, fc]; clear * - this; /-> ⊢ slt y + 256 * slt (y / 256 * 256 + (u + 12 * (b + 3 - v))) + y * 65536 ≠ 0 ∧ (slt y + 256 * slt (y / 256 * 256 + (u + 12 * (b + 3 - v))) + y * 65536) % 256 = slt y ∧ (slt y + 256 * slt (y / 256 * 256 + (u + 12 * (b + 3 - v))) + y * 65536) / 256 % 256 = slt (y / 256 * 256 + (u + 12 * (b + 3 - v))) ∧ (slt y + 256 * slt (y / 256 * 256 + (u + 12 * (b + 3 - v))) + y * 65536) / 65536 = y -/ and_intros <;> omega

theorem Job.auto (e : job (q * 8 + 5) = m) (l : j < m) (k) : Lv a b (FF (anc (q * 64 + j)) E k) (thread.S q E m (k * m + j)) := by
  induction k <;> rw [S_eq] <;> simp only [auto.u]
  · rw [if_neg (by omega), init.u, J.s]; /-> ⊢ Lv a b (FF (anc (q * 64 + j)) E 0) (both (full (16 * a + b)) (full (16 * a + b))) -/ exact (J.full.1.both J.full.1 J.full.2 J.p).ag (by simp [FF])
  --> a✝ : Lv a b (FF (anc (q * 64 + j)) E n✝) (thread.S q E m (n✝ * m + j))  ⊢ (long)
  rename_i k ih
  --> ih : Lv a b (FF (anc (q * 64 + j)) E k) (thread.S q E m (k * m + j))  ⊢ (long)
  simp (disch := omega) only [(Nat.div_mod_unique (a := (k + 1) * m + j) (d := k + 1) l.pos).2 ⟨by ring, l⟩, Nat.mod_eq_of_lt J.n.1]
  simp (disch := omega) only [Nat.succ_mul k, ω(k * m + m + j - m = k * m + j), if_pos, Nat.add_sub_cancel]
  --> ⊢ Lv a b (FF (anc (q * 64 + j)) E (k + 1)) (if thread.S q E m (k * m + j) = 0 then 0 else if Numerics.hit (q * 32768 + E k % 512 * 64 + j) = 0 then thread.S q E m (k * m + j) else move (thread.S q E m (k * m + j)) (Numerics.hit (q * 32768 + E k % 512 * 64 + j)))
  generalize thread.S _ _ _ _ = w at *
  --> w : ℕ;  ih : Lv a b (FF (anc (q * 64 + j)) E k) w
  --> ⊢ Lv a b (FF (anc (q * 64 + j)) E (k + 1)) (if w = 0 then 0 else if … then w else move w …)
  split; /-> h✝ : w = 0  ⊢ Lv a b (FF (anc (q * 64 + j)) E (k + 1)) 0 -/ exact ⟨fun _ _ _ p => ih.1 ‹_› _ _ (p.le fun _ _ p _ _ => p.m _ (by omega)), by simp⟩
  --> h✝ : ¬w = 0  ⊢ Lv a b (FF (anc (q * 64 + j)) E (k + 1)) (if … then w else …)
  obtain ⟨r, n⟩ | ⟨y, u, v, d, m, c, r⟩ := J.hit (p := E k % 512) (e ▸ l) ⟨rfl, by omega⟩ <;> simp only [r, if_true, if_false, move.u]
  --> r : Numerics.hit (q * 32768 + E k % 512 * 64 + j) = 0 ∧ knd (loc (q * 64 + j) (E k % 512)) = 4
  --> n : ¬inb (a + 2) (b + 2) (lx (anc (q * 64 + j)) (E k % 512) + 1) (ly (anc (q * 64 + j)) (E k % 512) + 1)
  --> ⊢ Lv a b (FF (anc (q * 64 + j)) E (k + 1)) w
  · exact ih.ag fun _ _ _ => (Nat.forall_lt_succ_right.trans (and_iff_left (by omega))).symm
  --> e : job (q * 8 + 5) = m✝;  l : j < m✝;  y u v : ℕ;  d : Cd y a b 0 u v;  m : Mo a b u v
  --> c : kind a b u v ≠ 1
  --> r : lx (anc (q * 64 + j)) (E k % 512) = ↑u - 2 ∧ ly (anc (q * 64 + j)) (E k % 512) = ↑v - 2 ∧ knd (loc (q * 64 + j) (E k % 512)) = kind a b u v ∧ Numerics.hit (q * 32768 + E k % 512 * 64 + j) ≠ 0 ∧ Numerics.hit (q * 32768 + E k % 512 * 64 + j) % 256 = slt y ∧ Numerics.hit (q * 32768 + E k % 512 * 64 + j) / 256 % 256 = slt (fc y b u v) ∧ Numerics.hit (q * 32768 + E k % 512 * 64 + j) / 65536 = y
  --> ⊢ Lv a b (FF (anc (q * 64 + j)) E (k + 1)) (both (mv (idn w * 104 + slt y)) (mv (idn (w / 4294967296) * 104 + slt (fc y b u v))))
  have T := (ih.2 ‹_›).1.mv d m (.inl c)
  --> T : Rp (a - cut a u) (b - cut b v) (hb b v) (nx 0 a b u v (FF (anc (q * 64 + j)) E k)) (MV w y)
  have Z := (ih.2 ‹_›).2.mv d.flp m.flp (.inl (by clear * - m c; have := m.k; have := m.flp.k; simp only [m.nxf] at this; have := m.l; omega))
  --> Z : Rp (a - cut a u) (b - cut b (b + 3 - v)) (hb b (b + 3 - v)) (nx 0 a b u (b + 3 - v) (flp b (FF (anc (q * 64 + j)) E k))) (MV (w / 4294967296) (y / 256 * 256 + (u + 12 * (b + 3 - v))))
  have : hb b v = b ∧ hb b (b + 3 - v) = b := by clear * - m c; have := m.y; have := (m.nx c).2.1; /-> this✝ : Ax b v;  this : b - cut b v = b -/ gr [= cut.u]
  simp only [this, m.nxf, m.nx c] at T Z
  --> T : Rp a b b (rm 0 a b u v (FF (anc (q * 64 + j)) E k)) (MV w y)
  --> Z : Rp a b b (flp b (rm 0 a b u v (FF (anc (q * 64 + j)) E k))) …
  exact (T.both Z (mv_wd _) J.p).ag fun _ _ _ => by simp only [rm, FF, Nat.forall_lt_succ_right, r, m.nx c]; /-> x✝² x✝¹ : ℤ;  x✝ : inb a b x✝² x✝¹  ⊢ (∀ j_1 < k, ¬adj (lx (anc (q * 64 + j)) (E j_1 % 512)) (ly (anc (q * 64 + j)) (E j_1 % 512)) x✝² x✝¹) ∧ (0 % 2 = 1 ∨ ¬adj (↑u - 2) (↑v - 2) x✝² x✝¹) ↔ (∀ j_1 < k, ¬adj (lx (anc (q * 64 + j)) (E j_1 % 512)) (ly (anc (q * 64 + j)) (E j_1 % 512)) x✝² x✝¹) ∧ ¬adj (↑u - 2) (↑v - 2) x✝² x✝¹ -/ simp

theorem Job.nonneg (o : Fin N ≃ Tor) (u) : 0 ≤ YY q a b o u := by
  have := card_nsmul_le_sum _ _ _ fun j h => (J.an (mem_range.1 h)).ge o J.lt (u + 197 * j)
  --> this : #(range (job (q * 8 + 5))) • -↑(128 * ∑ k ∈ range 64, cap (ky a b + k)) ≤ ∑ j ∈ range (job (q * 8 + 5)), XX o a b (anc (q * 64 + j)) (u + 197 * j)
  rw [card_range, nsmul_eq_mul, mul_neg, ← Nat.cast_mul] at this; have := J.z; unfold YY; /-> this✝ : -↑(job (q * 8 + 5) * (128 * ∑ k ∈ range 64, cap (ky a b + k))) ≤ ∑ j ∈ range (job (q * 8 + 5)), XX o a b (anc (q * 64 + j)) (u + 197 * j);  this : job (q * 8 + 5) * (128 * ∑ k ∈ range 64, cap (ky a b + k)) < job (q * 8 + 3)  ⊢ 0 ≤ ↑(job (q * 8 + 3)) + ∑ j ∈ range (job (q * 8 + 5)), XX o a b (anc (q * 64 + j)) (u + 197 * j) -/ omega

variable (G : Good (job (q * 8)) L)
include G

theorem Job.resid {Y x y : ℕ} (I : core a b f x y) (d : cu Y = x + 2 ∧ cv Y = y + 2) (h : Pr a b f t z) (m : cell t z / 2048 % 1024 = 256) (c : Closed f) (V : Ent a b f v) (l : v ≤ MAX) (hA : Avl a b f A) :
    Vl (resid L A (16 * a + b) t z Y v) (P40 + (SS a b f).sp (Res a b f / (SS a b f).n) (SK a b (core a b f) x y)) := by
  have ⟨T, Z, _⟩ := h.exact J.p m
  --> T : Vb a b (core a b f) t;  Z : Vb a b (flp b (core a b f)) z;  right✝ : ¬Em (core a b f)
  have K := G.slack J.1 T Z I; have N := Vl.sum fun _ => G.slacks J.1 T Z
  --> K : Vl (slack (16 * a + b) t z (SS a b f).l (x + 2) (y + 2)) ↑(SK a b (core a b f) ↑x ↑y)
  --> N : Vl (∑ i ∈ range b, slacks (16 * a + b) t z (SS a b f).l i) (∑ i ∈ range b, ↑(∑ x ∈ range a, SK a b (core a b f) ↑x ↑i))
  rw [← Nat.cast_sum, ← SS_N] at N; generalize SK _ _ _ x y = κ at K ⊢
  --> N : Vl (∑ i ∈ range b, slacks (16 * a + b) t z (SS a b f).l i) ↑(SS a b f).N;  κ : ℕ
  --> K : Vl (slack (16 * a + b) t z (SS a b f).l (x + 2) (y + 2)) ↑κ
  --> ⊢ Vl (RSA.resid L A (16 * a + b) t z Y v) (1099511627776 + (SS a b f).sp (Res a b f / ↑(SS a b f).n) κ)
  obtain ⟨_, _, _, _, C, D, e, -, k, r⟩ := G.two (j := (t % 2 + z % 2) % 2) J.1 h m (by omega)
  --> C : Cx (job (q * 8)) L a b (mr t a (core a b f)) (idn t / 2) (2 * (idn z / 2) + (t % 2 + z % 2) % 2) w✝³ w✝²
  --> D : Cx (job (q * 8)) L a b (mr z a (flp b (core a b f))) (idn z / 2) (2 * (idn t / 2) + (t % 2 + z % 2) % 2) w✝¹ w✝
  --> e : (head (idn t / 2) (idn z / 2) + if (16 * a + b) % 2 = 0 then xq (crow (t % 131072) * 256 + crow (z % 131072)) else 0) = (SS a b f).h
  --> k : key (16 * a + b) = 0 ↔ ¬(SS a b f).on
  --> r : (SS a b f).on → key (16 * a + b) + (SS a b f).h % 256 / 4 = (SS a b f).l
  replace k := not_not.1 (mt k.2 J.n.2.1)
  --> k : (SS a b f).on
  have x := C.evs (v := v) (A := fun o => A (_ + o)) one_lt_two (c.mr t a) (core_mr _) ⟨l, by rw [sy_VV.mr, (V l).1]⟩ (hA 1 (by simp) t)
  --> I : core a b f ↑x✝ ↑y;  d : cu Y = x✝ + 2 ∧ cv Y = y + 2
  --> K : Vl (slack (16 * a + b) t z (SS a b f).l (x✝ + 2) (y + 2)) ↑κ
  --> x : Vl (evs L (fun o => A (1 * 512 + t % 2 * 256 + o)) (idn t / 2) (2 * (idn z / 2) + (t % 2 + z % 2) % 2) 1 v) (72057594037927936 + hs ev 2 1 a b (mr t a f))
  have y := D.evs (v := v) (A := fun o => A (_ + o)) two_pos ((c.flp b).mr z a) (by rw [core_mr, core_flp]) ⟨l, by rw [sy_VV.mr, sy_VV.flp, (V l).1]⟩ (hA 0 (by simp) z)
  --> I : core a b f ↑x✝ ↑y✝;  d : cu Y = x✝ + 2 ∧ cv Y = y✝ + 2
  --> K : Vl (slack (16 * a + b) t z (SS a b f).l (x✝ + 2) (y✝ + 2)) ↑κ
  --> y : Vl (evs L (fun o => A (0 * 512 + z % 2 * 256 + o)) (idn z / 2) (2 * (idn t / 2) + (t % 2 + z % 2) % 2) 0 v) (72057594037927936 + hs ev 2 0 a b (mr z a (flp b f)))
  simp only [resid.u, heads.u, e, r k, (V l).2 k, ← St.w.u, ← St.n.eq_1, one_mul, zero_mul, zero_add] at x y ⊢
  --> x : Vl (evs L (fun o => A (512 + t % 2 * 256 + o)) (idn t / 2) … 1 v) …
  --> y : Vl (evs L (fun o => A (z % 2 * 256 + o)) (idn z / 2) … 0 v) …  ⊢ (long)
  generalize evs _ _ (idn t / 2) _ 1 _ = X, evs _ _ (idn z / 2) _ 0 _ = Y at *
  --> d : cu Y✝ = x✝ + 2 ∧ cv Y✝ = y✝ + 2;  X : ℕ;  x : Vl X (72057594037927936 + hs ev 2 1 a b (mr t a f))
  --> y : Vl Y (72057594037927936 + hs ev 2 0 a b (mr z a (flp b f)))  ⊢ (long)
  clear C D e T Z; generalize hr : (_ - (_ + P63)) / (SS a b f).n = ρ
  --> ρ : ℕ
  --> hr : (64 * (X + Y) + 400 * ((SS a b f).w * 65536 * RSA.hr (SS a b f).h) + (SS a b f).n * 1099511627776 - (v % 512 * ((SS a b f).w * 65536 * RSA.hr (SS a b f).h) + 9223372036854775808)) / (SS a b f).n = ρ
  --> ⊢ Vl (if X + Y ≤ 18446744073709551615 ∧ v % 512 * ((SS a b f).w * 65536 * RSA.hr (SS a b f).h) + 9223372036854775808 ≤ 64 * (X + Y) + 400 * ((SS a b f).w * 65536 * RSA.hr (SS a b f).h) + (SS a b f).n * 1099511627776 then if 1099511627776 ≤ ρ + 128 * cap (SS a b f).l then ρ else spread (16 * a + b) t z (SS a b f).l (SS a b f).h Y✝ ρ else 18446744073709551615 + 1) …
  split; swap; /-> h✝ : ¬(X + Y ≤ 18446744073709551615 ∧ v % 512 * ((SS a b f).w * 65536 * RSA.hr (SS a b f).h) + 9223372036854775808 ≤ 64 * (X + Y) + 400 * ((SS a b f).w * 65536 * RSA.hr (SS a b f).h) + (SS a b f).n * 1099511627776)  ⊢ Vl (18446744073709551615 + 1) (1099511627776 + (SS a b f).sp (Res a b f / ↑(SS a b f).n) κ) -/ exact fun _ => by omega
  --> h✝ : X + Y ≤ 18446744073709551615 ∧ v % 512 * ((SS a b f).w * 65536 * RSA.hr (SS a b f).h) + 9223372036854775808 ≤ 64 * (X + Y) + 400 * ((SS a b f).w * 65536 * RSA.hr (SS a b f).h) + (SS a b f).n * 1099511627776
  --> ⊢ Vl (if … then ρ else …) …
  have Q := HH_eq J.lt (core a b f)
  --> Q : HH a b (core a b f) % 256 = QQ a b (core a b f) ∧ hn (HH a b (core a b f)) = MF nm a b (core a b f) ∧ RSA.hr (HH a b (core a b f)) = MF (rk 0) a b (core a b f) + MF (rk 2) a b (core a b f) ∧ MF (rk 0) a b (core a b f) = 64 * MF nm a b (core a b f)
  have n : ((SS a b f).n : ℤ) ≠ 0 := by have := Q.2.1.trans_ne k.2; rw [St.n, SS, Step]; /-> this : hn (HH a b (core a b f)) ≠ 0  ⊢ (long) -/ positivity
  have p : ρ - P40 = Res a b f / (SS a b f).n := by
    rw [sub_eq_iff_eq_add, ← Int.add_mul_ediv_left _ _ n, ← hr, Int.natCast_div, Nat.cast_sub (by omega)]; refine congrArg (· / _) ?_
    --> ⊢ ↑(64 * (X + Y) + 400 * ((SS a b f).w * 65536 * RSA.hr (SS a b f).h) + (SS a b f).n * 1099511627776) - ↑(v % 512 * ((SS a b f).w * 65536 * RSA.hr (SS a b f).h) + 9223372036854775808) = Res a b f + ↑(SS a b f).n * 1099511627776
    rw [Res, mv_ev.mr 2 t z, St.d.u, if_pos k, ← ((V l).2 k).2]; push_cast; rw [x (by omega), y (by omega)]; ring
  rw [← p, St.sp, St.p, ω((-(ρ - P40 : ℤ) - 128 * cap (SS a b f).l).toNat = P40 - (ρ + 128 * cap (SS a b f).l))]
  --> ⊢ Vl … (1099511627776 + (↑ρ - 1099511627776 + ↑(((1099511627776 - (ρ + 128 * cap (SS a b f).l)) * hn (SS a b f).h + (SS a b f).N - 1) / (SS a b f).N * (SS a b f).N / hn (SS a b f).h) - ↑(((1099511627776 - (ρ + 128 * cap (SS a b f).l)) * hn (SS a b f).h + (SS a b f).N - 1) / (SS a b f).N * κ)))
  have e := J.e.2.1; clear * - K N d e; generalize SS a b f = s at *; split
  --> x y : ℕ;  d : cu Y = x + 2 ∧ cv Y = y + 2;  e : (16 * a + b) % 16 = b;  s : St
  --> N : Vl (∑ i ∈ range b, slacks (16 * a + b) t z s.l i) ↑s.N
  --> K : Vl (slack (16 * a + b) t z s.l (x + 2) (y + 2)) ↑κ;  h✝ : 1099511627776 ≤ ρ + 128 * cap s.l
  --> ⊢ Vl ρ (1099511627776 + (↑ρ - 1099511627776 + ↑(((1099511627776 - (ρ + 128 * cap s.l)) * hn s.h + s.N - 1) / s.N * s.N / hn s.h) - ↑(((1099511627776 - (ρ + 128 * cap s.l)) * hn s.h + s.N - 1) / s.N * κ)))
  · have : (s.N - 1) / s.N = 0 := Nat.div_eq_zero_iff.2 (by omega)
    simp [Vl, Nat.sub_eq_zero_of_le ‹_›, this]
  --> x y : ℕ;  d : cu Y = x + 2 ∧ cv Y = y + 2;  e : (16 * a + b) % 16 = b;  s : St
  --> N : Vl (∑ i ∈ range b, slacks (16 * a + b) t z s.l i) ↑s.N
  --> K : Vl (slack (16 * a + b) t z s.l (x + 2) (y + 2)) ↑κ;  h✝ : ¬1099511627776 ≤ ρ + 128 * cap s.l
  --> ⊢ Vl (spread (16 * a + b) t z s.l s.h Y ρ) (1099511627776 + (↑ρ - 1099511627776 + ↑(((1099511627776 - (ρ + 128 * cap s.l)) * hn s.h + s.N - 1) / s.N * s.N / hn s.h) - ↑(((1099511627776 - (ρ + 128 * cap s.l)) * hn s.h + s.N - 1) / s.N * κ)))
  simp only [spread.u, price.u, d, e]; split_ifs with c; swap; /-> ⊢ Vl (18446744073709551615 + 1) … -/ exact fun _ => by omega
  have p := Nat.cast_injective (N c.1); have q := Nat.cast_injective (K c.2.1)
  --> p : ∑ i ∈ range b, slacks (16 * a + b) t z s.l i = s.N
  --> q : slack (16 * a + b) t z s.l (x + 2) (y + 2) = κ  ⊢ (long)
  rw [p, q] at c ⊢; exact fun _ => by omega

theorem Job.probe {y V} (h : Lv a b f w) (z : w ≠ 0) (d : Cd y a b 0 u v) (i : inb a b (u - 2) (v - 2)) (c : Closed f) (e : Ent a b f V) (l : V ≤ MAX) (hA : Avl a b f A) :
    Vl (probe L A y w V) (P40 + if core a b f (u - 2) (v - 2) then (SS a b f).sp (Res a b f / (SS a b f).n) (SK a b (core a b f) (u - 2) (v - 2)) else 0) := by
  have p := (h.pr z).nrm J.1.1 J.p rfl ((h.2 z).1.sm (word_sm _))
  --> p : Pr a b f (nrm (16 * a + b) (word w) (cell (word w) (w / 4294967296) / 2048 % 1024)) (nrm (16 * a + b) (w / 4294967296) (cell (word w) (w / 4294967296) / 2048 % 1024))
  simp only [probe.u, ← cu.u, ← cv.u, d.d, J.e]
  generalize nrm _ (word w) _ = t, nrm _ (w / _) _ = z at *
  --> t z : ℕ;  p : Pr a b f t z
  --> ⊢ Vl (if cell t z / 2048 % 1024 ≠ 256 then 18446744073709551615 + 1 else if bit (line (16 * a + b) t z (v - 2)) (u - 2) = 0 then 1099511627776 else RSA.resid L A (16 * a + b) t z y V) …
  by_cases m : cell t z / 2048 % 1024 = 256; swap; rw [if_pos m]; /-> m : ¬cell t z / 2048 % 1024 = 256  ⊢ Vl (18446744073709551615 + 1) … -/ exact fun _ => by omega
  --> m : cell t z / 2048 % 1024 = 256
  have ⟨T, Z, _⟩ := p.exact J.p m
  --> T : Vb a b (core a b f) t;  Z : Vb a b (flp b (core a b f)) z;  right✝ : ¬Em (core a b f)
  rw [if_neg (not_not.2 m), T.line Z J.1.1 (by omega), ω((u - 2 : ℤ) = (u - 2 : ℕ)), ω((v - 2 : ℤ) = (v - 2 : ℕ))]
  --> ⊢ Vl (if ind (core a b f ↑(u - 2) ↑(v - 2)) = 0 then 1099511627776 else RSA.resid L A (16 * a + b) t z y V) (1099511627776 + if core a b f ↑(u - 2) ↑(v - 2) then (SS a b f).sp (Res a b f / ↑(SS a b f).n) (SK a b (core a b f) ↑(u - 2) ↑(v - 2)) else 0)
  simp only [ind_eq_zero, ite_not]; split; /-> h✝ : core a b f ↑(u - 2) ↑(v - 2)  ⊢ Vl (RSA.resid L A (16 * a + b) t z y V) (1099511627776 + …) -/ exacts [J.resid G ‹_› (by simp only [d.d]; omega) p m c e l hA, fun _ => rfl]

theorem Job.event (R : Hist o (job (q * 8 + 6)) n X E) (e : job (q * 8 + 5) = m) (l : k < n) :
    Vl (event L (fun p => if p % 512 < 17 then 0 else least X (p % 512)) (thread.S q E m) q u (k * m) (E k % 512) (X (E k % 512)))
      (P46 + ∑ j ∈ range m, XP a b (anc (q * 64 + j)) (u + 197 * j) (E k % 512) (vw (anc (q * 64 + j)) (gl (Av o) (E k % 512)))) := by
  have M := e ▸ J.n.2.2.2.1
  --> M : m < 64
  have P := pop_le m (around (q * 512 + E k % 512))
  --> P : pop m (around (q * 512 + E k % 512)) ≤ m
  have t (j) (l : j < 64) : nth ((q * 512 + E k % 512) * 64 + j) = if j = 63 then pop m (around (q * 512 + E k % 512)) else sel m (around (q * 512 + E k % 512)) j := by
    simp only [nth.u, fun x => ω((x * 64 + j) % 64 = j ∧ (x * 64 + j) / 64 = x), ω(((q * 512 + E k % 512) * 64 + j) / P15 = q), e]
  rw [event.u]; extract_lets +onlyGivenNames z c go live F
  --> z c : ℕ;  go : ℕ → ℕ → ℕ → ℕ;  live : ℕ → ℕ → ℕ;  F : ℕ → ℕ
  --> ⊢ Vl (∑ j ∈ range c, F (nth (z + j) % 64) + (64 - c) * 1099511627776) …
  simp only [c, z, t 63 (by simp), if_true]
  --> ⊢ Vl (∑ x ∈ range (pop m (around (q * 512 + E k % 512))), F (nth ((q * 512 + E k % 512) * 64 + x) % 64) + (64 - pop m (around (q * 512 + E k % 512))) * 1099511627776) …
  rw [sum_congr rfl fun j h => congrArg (fun x => F (x % 64)) ((t j (by simp at h; omega)).trans (if_neg (by simp at h; omega))), around.u]
  simp only [ω((q * 512 + E k % 512) / 512 = q ∧ (q * 512 + E k % 512) % 512 = E k % 512), e]; clear t P
  --> ⊢ Vl (∑ x ∈ range (pop m (enc m fun a => 1 - knd (loc (q * 64 + a) (E k % 512)))), F (sel m (enc m fun a => 1 - knd (loc (q * 64 + a) (E k % 512))) x % 64) + (64 - pop m (enc m fun a => 1 - knd (loc (q * 64 + a) (E k % 512)))) * 1099511627776) …
  refine Vl.sel (g := fun x => F (x % 64)) M fun j h => ?_
  --> j : ℕ;  h : j < m
  --> ⊢ (1 - knd (loc (q * 64 + j) (E k % 512)) = 0 → … = 0) ∧ (1 - knd (loc (q * 64 + j) (E k % 512)) ≠ 0 → Vl (F (j % 64)) (1099511627776 + XP a b (anc (q * 64 + j)) (u + 197 * j) (E k % 512) (vw (anc (q * 64 + j)) (gl (Av o) (E k % 512)))))
  have A := J.an (e ▸ h)
  --> A : An a b (anc (q * 64 + j)) (job (q * 8 + 6))
  have V := (J.auto e h k).ag fun x y i => R.av A l (by omega)
  --> V : Lv a b (vw (anc (q * 64 + j)) (gl (Av o) (E k % 512))) (thread.S q E m (k * m + j))
  obtain ⟨r, n⟩ | ⟨y, u, v, d, m, -, r⟩ := J.hit (p := E k % 512) (z := z + j) (e ▸ h) (by omega) <;> simp only [r, XP]
  --> R : Hist o (job (q * 8 + 6)) n✝ X E;  l : k < n✝
  --> r : Numerics.hit (z + j) = 0 ∧ knd (loc (q * 64 + j) (E k % 512)) = 4
  --> n : ¬inb (a + 2) (b + 2) (lx (anc (q * 64 + j)) (E k % 512) + 1) (ly (anc (q * 64 + j)) (E k % 512) + 1)
  --> ⊢ (long)
  · exact ⟨fun _ => if_neg fun p => n (by have := p.i; omega), by simp⟩
  --> e : job (q * 8 + 5) = m✝;  M : m✝ < 64;  h : j < m✝
  --> V : Lv a b (vw (anc (q * 64 + j)) (gl (Av o) (E k % 512))) (thread.S q E m✝ (k * m✝ + j));  y v : ℕ
  --> d : Cd y a b 0 u v;  m : Mo a b u v
  --> r : lx (anc (q * 64 + j)) (E k % 512) = ↑u - 2 ∧ ly (anc (q * 64 + j)) (E k % 512) = ↑v - 2 ∧ knd (loc (q * 64 + j) (E k % 512)) = kind a b u v ∧ Numerics.hit (z + j) ≠ 0 ∧ Numerics.hit (z + j) % 256 = slt y ∧ Numerics.hit (z + j) / 256 % 256 = slt (fc y b u v) ∧ Numerics.hit (z + j) / 65536 = y
  --> ⊢ (1 - kind a b u v = 0 → (if core a b … (↑u - 2) (↑v - 2) then est a b (u✝ + 197 * j + 83 * (E k % 512)) … (↑u - 2) (↑v - 2) else 0) = 0) ∧ (1 - kind a b u v ≠ 0 → Vl (F (j % 64)) (1099511627776 + if core a b (vw (anc (q * 64 + j)) (gl (Av o) (E k % 512))) (↑u - 2) (↑v - 2) then est a b (u✝ + 197 * j + 83 * (E k % 512)) (vw (anc (q * 64 + j)) (gl (Av o) (E k % 512))) (↑u - 2) (↑v - 2) else 0))
  have i : 1 - kind a b u v = 0 ↔ ¬ inb a b (u - 2) (v - 2) := by clear * - m; have := m.x; have := m.y; have := m.k; /-> this✝¹ : Ax a u;  this✝ : Ax b v;  this : (rng a u + rng b v = 0 ∧ kind a b u v = 0 ∧ cut a u + cut b v = 0 ∨ kind a b u v = 1 ∧ 0 < cut a u + cut b v) ∨ 0 < rng a u + rng b v ∧ cut a u + cut b v = 0 ∧ 2 ≤ kind a b u v ∧ kind a b u v + fam (a + rng a u) (b + rng b v) = 3 -/ omega
  refine ⟨fun c => if_neg (i.1 c ·.i), fun c => ?_⟩
  --> c : 1 - kind a b u v ≠ 0
  --> ⊢ Vl (F (j % 64)) (1099511627776 + if core a b (vw (anc (q * 64 + j)) (gl (Av o) (E k % 512))) (↑u - 2) (↑v - 2) then est a b (u✝ + 197 * j + 83 * (E k % 512)) (vw (anc (q * 64 + j)) (gl (Av o) (E k % 512))) (↑u - 2) (↑v - 2) else 0)
  simp only [Nat.mod_eq_of_lt (h.trans M), F, live, go, r, d.d, est, add_assoc, Nat.mod_add_mod, Nat.mod_mod]
  generalize thread.S _ _ _ _ = s, anc _ = w at A V ⊢
  --> s w : ℕ;  A : An a b w (job (q * 8 + 6));  V : Lv a b (vw w (gl (Av o) (E k % 512))) s  ⊢ (long)
  by_cases z : s = 0; /-> r : … ∧ … ∧ … ∧ Numerics.hit (z✝ + j) ≠ 0 ∧ Numerics.hit (z✝ + j) % 256 = slt y ∧ Numerics.hit (z✝ + j) / 256 % 256 = slt (fc y b u v) ∧ Numerics.hit (z✝ + j) / 65536 = y;  z : s = 0  ⊢ (long) -/ simp [z, V.1 z, Vl]
  --> r : … ∧ … ∧ … ∧ Numerics.hit (z✝ + j) ≠ 0 ∧ Numerics.hit (z✝ + j) % 256 = slt y ∧ Numerics.hit (z✝ + j) / 256 % 256 = slt (fc y b u v) ∧ Numerics.hit (z✝ + j) / 65536 = y
  --> z : ¬s = 0  ⊢ (long)
  rw [if_neg z]; split; /-> h✝ : L (addr (word s) (s / 4294967296)) > 18446744073709551615  ⊢ (long) -/ exact fun _ => by omega
  --> h✝ : ¬L (addr (word s) (s / 4294967296)) > 18446744073709551615  ⊢ (long)
  have k (p : core a b _ (u - 2) (v - 2)) := ((G J.1 (V.pr z) (by omega)).2 ⟨fun c => J.n.2.1 (by simp only [key.u, J.e, c, if_true]), (num_pos (· _ _ p)).ne'⟩).1.symm
  --> l : k✝ < n
  --> r : lx (anc (q * 64 + j)) (E k✝ % 512) = ↑u - 2 ∧ ly (anc (q * 64 + j)) (E k✝ % 512) = ↑v - 2 ∧ knd (loc (q * 64 + j) (E k✝ % 512)) = kind a b u v ∧ …
  --> V : Lv a b (vw w (gl (Av o) (E k✝ % 512))) s
  --> k : core a b (vw w (gl (Av o) (E k✝ % 512))) (↑u - 2) (↑v - 2) → (SS a b (vw w (gl (Av o) (E k✝ % 512)))).e = L (addr (word s) (s / 4294967296)) / 512 % 128
  --> ⊢ (long)
  simp +contextual only [k]
  split; swap; rw [ite_self]; /-> h✝ : ¬(u✝ + (197 * j + 83 * (E k✝ % 512))) % 512 ≤ qq (L (addr (word s) (s / 4294967296)) / 512 % 128) % 512  ⊢ Vl 1099511627776 (1099511627776 + 0) -/ exact fun _ => rfl
  --> h✝ : (u✝ + (197 * j + 83 * (E k✝ % 512))) % 512 ≤ qq (L (addr (word s) (s / 4294967296)) / 512 % 128) % 512
  --> ⊢ (long)
  refine J.probe G V z d (not_not.1 (mt i.2 c)) (closed_av _ _) (G J.1 (V.pr z)) (by omega) fun e h p u v i => ?_
  --> d : Cd y a b 0 u✝ v✝;  m : Mo a b u✝ v✝
  --> r : lx (anc (q * 64 + j)) (E k✝ % 512) = ↑u✝ - 2 ∧ ly (anc (q * 64 + j)) (E k✝ % 512) = ↑v✝ - 2 ∧ knd (loc (q * 64 + j) (E k✝ % 512)) = kind a b u✝ v✝ ∧ Numerics.hit (z✝ + j) ≠ 0 ∧ Numerics.hit (z✝ + j) % 256 = slt y ∧ Numerics.hit (z✝ + j) / 256 % 256 = slt (fc y b u✝ v✝) ∧ Numerics.hit (z✝ + j) / 65536 = y
  --> i✝ : 1 - kind a b u✝ v✝ = 0 ↔ ¬inb a b (↑u✝ - 2) (↑v✝ - 2);  c : 1 - kind a b u✝ v✝ ≠ 0
  --> k : core a b (vw w (gl (Av o) (E k✝ % 512))) (↑u✝ - 2) (↑v✝ - 2) → …
  --> h✝ : (u✝¹ + (197 * j + 83 * (E k✝ % 512))) % 512 ≤ qq (L (addr (word s) (s / 4294967296)) / 512 % 128) % 512
  --> e : ℕ;  h : e < 2;  p : ℕ;  i : inb (a + 2) (b + 2) (↑u - 1) (↑v - 1)
  --> ⊢ free (fun p => if p % 512 < 17 then 0 else least X (p % 512)) (X (E k✝ % 512)) (w % 512 + rel ((16 * a + b) * 2048 + (w / 512 * 1024 + (e * 512 + p % 2 * 256 + (12 * v + u))))) = 0 ↔ ¬mr p a (if e = 0 then flp b (vw w (gl (Av o) (E k✝ % 512))) else vw w (gl (Av o) (E k✝ % 512))) (↑u - 2) (↑v - 2)
  have s := J.1.1; clear * - R A l h i s H
  --> k m : ℕ;  l : k < n;  s : Sp a b
  --> ⊢ free … (X (E k % 512)) … = 0 ↔ ¬mr p a (if e = 0 then flp b (vw w (gl (Av o) (E k % 512))) else vw w (gl (Av o) (E k % 512))) (↑u - 2) (↑v - 2)
  generalize c : w % 512 + rel _ = z
  --> z : ℕ
  --> c : w % 512 + rel ((16 * a + b) * 2048 + (w / 512 * 1024 + (e * 512 + p % 2 * 256 + (12 * v + u)))) = z
  --> ⊢ free … (X (E k % 512)) z = 0 ↔ …
  have x : lx w z = (if p % 2 = 0 then u - 2 else a - 1 - (u - 2) : ℤ) ∧ ly w z = (if e = 0 then b - 1 - (v - 2) else v - 2 : ℤ) := by
    generalize o : (16 * a + b) * 2048 + _ = y at c
    --> R : Hist o✝ (job (q * 8 + 6)) n X E
    --> o : (16 * a + b) * 2048 + (w / 512 * 1024 + (e * 512 + p % 2 * 256 + (12 * v + u))) = y
    --> c : w % 512 + rel y = z
    have : y / 2048 = 16 * a + b ∧ y / 1024 % 2 = w / 512 ∧ y / 512 % 2 = e ∧ y / 256 % 2 = p % 2 ∧ y % 256 = 12 * v + u := by
      have := s.l; have := ω(w / 512 < 2); clear A c
      --> this✝ : a ≤ 8 ∧ b ≤ 14;  this : w / 512 < 2
      replace i := ω(12 * v + u < 256); generalize 12 * v + u = j, 16 * a + b = s at i o ⊢; clear * - i o h this; /-> s : ℕ;  i : j < 256;  o : s * 2048 + (w / 512 * 1024 + (e * 512 + p % 2 * 256 + j)) = y  ⊢ y / 2048 = s ∧ y / 1024 % 2 = w / 512 ∧ y / 512 % 2 = e ∧ y / 256 % 2 = p % 2 ∧ y % 256 = j -/ and_intros <;> lia
    simp only [rel.u, cu.u, cv.u, this, s.e, show (12 * v + u) % 12 = u ∧ (12 * v + u) / 12 = v by have := s.l; clear * - this i; omega] at c
    --> c : (w % 512 + if w / 512 = 0 then (if p % 2 = 0 then u else a + 3 - u) + 16 * if e = 1 then v else b + 3 - v else (if e = 1 then v else b + 3 - v) + 16 * if p % 2 = 0 then u else a + 3 - u) = z
    clear * - c A i h; unfold lx ly; /-> o : Fin N ≃ Tor  ⊢ ((if w < 512 then ↑z % 16 - ↑w % 16 - 2 else ↑z / 16 - ↑w % 512 / 16 - 2) = …) ∧ (if w < 512 then ↑z / 16 - ↑w % 512 / 16 - 2 else ↑z % 16 - ↑w % 16 - 2) = … -/ split_ifs at * <;> omega
  rw [R.free A l, R.av A l, x.1, x.2, mr]; /-> ⊢ ¬vw w (gl (Av o) (E k % 512)) (if p % 2 = 0 then ↑u - 2 else ↑a - 1 - (↑u - 2)) (if e = 0 then ↑b - 1 - (↑v - 2) else ↑v - 2) ↔ ¬(if p % 2 = 0 then if e = 0 then … else vw w (gl (Av o) (E k % 512)) else mir a (if e = 0 then flp b (vw w (gl (Av o) (E k % 512))) else vw w (gl (Av o) (E k % 512)))) (↑u - 2) (↑v - 2) -/ split_ifs <;> rfl
  --> ⊢ inb (a + 2) (b + 2) (lx w z + 1) (ly w z + 1)
  all_goals clear * - x i; split_ifs at x <;> omega

theorem Job.run (s : Srt o d) : run d L q m ≤ YY q a b o (randint d 0 512) := by
  have p := J.nonneg o (randint d 0 512)
  --> p : 0 ≤ YY q a b o (randint d 0 512)
  rw [run.u]; extract_lets h w W K X
  --> h w : ℕ;  W K X : ℕ → ℕ  ⊢ ↑(history d L K X q h) ≤ YY q a b o (randint d 0 512)
  have k : Keys o d K := ⟨s, fun i => by
    --> i : ℕ  ⊢ K i = coarse d (i % 24 + 999) (i / 24 + 999) * 1024 + i
    simp only [K, W, coarse.u, digit.u, add_assoc, ω(i / 3 / 8 = i / 24), ω(i / 3 % 8 + 333 = (i % 24 + 999) / 3), ω((i % 24 + 999) % 3 = i % 3)]⟩
  rw [history.u]; extract_lets +onlyGivenNames n _ _ _ E
  --> n : ℕ;  E : ℕ → ℕ
  --> ⊢ ↑(if ∑ k ∈ range n, wrong d K X E h k = 0 then result d L X E q h n else 0) ≤ YY q a b o (randint d 0 512)
  split; swap; /-> h✝ : ¬∑ k ∈ range n, wrong d K X E h k = 0  ⊢ ↑0 ≤ YY q a b o (randint d 0 512) -/ exact p
  --> h✝ : ∑ k ∈ range n, wrong d K X E h k = 0  ⊢ ↑(result d L X E q h n) ≤ YY q a b o (randint d 0 512)
  have R : Hist o (job (q * 8 + 6)) n X E := k.hist (w := w) (by have := (J.an J.n.2.2.1).1; omega) rfl rfl ‹_›
  clear_value *
  simp only [result.u]; split_ifs with z l; rotate_left; /-> z : ∑ a ∈ range (job (q * 8 + 5)), min (thread.S q E (job (q * 8 + 5)) (n * job (q * 8 + 5) + a)) 1 = 0;  l : ¬∑ k ∈ range n, RSA.event L (fun p => if p % 512 < 17 then 0 else least X (p % 512)) (thread.S q E (job (q * 8 + 5))) q (randint d 0 512) (k * job (q * 8 + 5)) (E k % 512) (X (E k % 512)) ≤ 18446744073709551615  ⊢ ↑0 ≤ YY q a b o (randint d 0 512) -/ iterate 2 exact p
  --> z : ∑ a ∈ range (job (q * 8 + 5)), min (thread.S q E (job (q * 8 + 5)) (n * job (q * 8 + 5) + a)) 1 = 0
  --> l : ∑ k ∈ range n, RSA.event L (fun p => if p % 512 < 17 then 0 else least X (p % 512)) (thread.S q E (job (q * 8 + 5))) q (randint d 0 512) (k * job (q * 8 + 5)) (E k % 512) (X (E k % 512)) ≤ 18446744073709551615
  --> ⊢ ↑(job (q * 8 + 3) + ∑ k ∈ range n, RSA.event L (fun p => if p % 512 < 17 then 0 else least X (p % 512)) (thread.S q E (job (q * 8 + 5))) q (randint d 0 512) (k * job (q * 8 + 5)) (E k % 512) (X (E k % 512)) - n * 70368744177664) ≤ YY q a b o (randint d 0 512)
  have r := Vl.sum (fun k => J.event G R rfl) l
  --> r : ↑(∑ i ∈ range n, RSA.event L (fun p => if p % 512 < 17 then 0 else least X (p % 512)) (thread.S q E (job (q * 8 + 5))) q (randint d 0 512) (i * job (q * 8 + 5)) (E i % 512) (X (E i % 512))) = ∑ i ∈ range n, (70368744177664 + ∑ j ∈ range (job (q * 8 + 5)), XP a b (anc (q * 64 + j)) (randint d 0 512 + 197 * j) (E i % 512) (vw (anc (q * 64 + j)) (gl (Av o) (E i % 512))))
  simp only [sum_eq_zero_iff, Nat.min_eq_zero_iff, one_ne_zero, or_false] at z
  --> z : ∀ i ∈ range (job (q * 8 + 5)), thread.S q E (job (q * 8 + 5)) (n * job (q * 8 + 5) + i) = 0
  rw [sum_add_distrib, sum_comm, sum_congr rfl fun j h => R.sum (J.an (mem_range.1 h)) ((J.auto rfl (mem_range.1 h) n).1 (z j h)) _, sum_const, card_range, nsmul_eq_mul] at r
  --> r : … = ↑n * 70368744177664 + ∑ j ∈ range (job (q * 8 + 5)), XX o a b (anc (q * 64 + j)) (randint d 0 512 + 197 * j)
  unfold YY at *; /-> p : 0 ≤ ↑(job (q * 8 + 3)) + ∑ j ∈ range (job (q * 8 + 5)), XX o a b (anc (q * 64 + j)) (randint d 0 512 + 197 * j)  ⊢ … ≤ ↑(job (q * 8 + 3)) + ∑ j ∈ range (job (q * 8 + 5)), XX o a b (anc (q * 64 + j)) (randint d 0 512 + 197 * j) -/ omega

theorem Job.factor : Bd (fun d => factor d L q) (job (q * 8 + 4) * GG (Res a b) / (512 * par 2)) := by
  have z := J.w.2
  --> z : 0 < unit q
  have p := H.out.1.2.2.1
  --> p : 0 < par 2
  have k : Bd (fun d => sample d L q / unit q) ((job (q * 8 + 5) * GG (Res a b) / 512 + job (q * 8 + 3)) / unit q - 1) := by
    refine srt_bd (fun o u => YY q a b o u / unit q) _ _ (fun o u => by have := J.nonneg o u; positivity) (fun _ => by positivity) (fun o => ?_) fun d o O => ?_
    --> o : Fin (MM * MM) ≃ Tor
    --> ⊢ ∑ o, ∑ u ∈ range 512, ↑(YY q a b o u) / ↑(unit q) ≤ ↑(MM * MM).factorial * 512 * (… - 1 + 1)
    · simp only [← sum_div, YY, Int.cast_add, Int.cast_sum, sum_add_distrib, sum_comm (t := range (job _))]
      --> ⊢ (∑ x, ∑ x ∈ range 512, ↑↑(job (q * 8 + 3)) + ∑ y ∈ range (job (q * 8 + 5)), ∑ x, ∑ x_1 ∈ range 512, ↑(XX x a b (anc (q * 64 + y)) (x_1 + 197 * y))) / ↑(unit q) ≤ …
      grw [sum_le_card_nsmul (range (job _)) _ _ fun j hj => (J.an (mem_range.1 hj)).mean o J.lt _]
      --> ⊢ (… + #(range (job (q * 8 + 5))) • (↑(MM * MM).factorial * GG (Res a b))) / ↑(unit q) ≤ …
      apply le_of_eq; simp [Fintype.card_equiv o]; field_simp; /-> ⊢ 512 * ↑(job (q * 8 + 3)) + ↑(job (q * 8 + 5)) * GG (Res a b) = ↑(job (q * 8 + 5)) * GG (Res a b) + 512 * ↑(job (q * 8 + 3)) -/ ring
    --> d : Draw;  o : Fin (MM * MM) ≃ Tor;  O : Srt o d
    --> ⊢ ↑(sample d L q) / ↑(unit q) ≤ ↑(YY q a b o (randint d 0 512)) / ↑(unit q)
    · gcongr; norm_cast
      --> ⊢ ↑(sample d L q) ≤ YY q a b o (randint d 0 512)
      simp only [sample.u]; /-> ⊢ ↑(if RSA.run d L q (job (q * 8 + 7)) ≠ 0 then RSA.run d L q (job (q * 8 + 7)) else RSA.run d L q 2097152) ≤ YY q a b o (randint d 0 512) -/ split <;> exact J.run G O
  have w := J.w.1
  --> w : job (q * 8 + 2) * job (q * 8 + 5) * par 2 = job (q * 8 + 4) * unit q
  rify at w
  --> w : ↑(job (q * 8 + 2)) * ↑(job (q * 8 + 5)) * ↑(par 2) = ↑(job (q * 8 + 4)) * ↑(unit q)
  convert (Bd.prod (fun _ => k) (range (job (q * 8 + 2)))).mul (Real.exp_nonneg (job (q * 8 + 2) * (unit q - job (q * 8 + 3)) / unit q)) le_rfl using 1
  --> ⊢ (fun d => RSA.factor d L q) = fun d => Real.exp (↑(job (q * 8 + 2)) * (↑(unit q) - ↑(job (q * 8 + 3))) / ↑(unit q)) * ∏ i ∈ range (job (q * 8 + 2)), ↑(sample (part d i) L q) / ↑(unit q)
  · simp only [factor.u]
  --> ⊢ ↑(job (q * 8 + 4)) * GG (Res a b) / (512 * ↑(par 2)) = ↑(job (q * 8 + 2)) * (↑(unit q) - ↑(job (q * 8 + 3))) / ↑(unit q) + ∑ i ∈ range (job (q * 8 + 2)), ((↑(job (q * 8 + 5)) * GG (Res a b) / 512 + ↑(job (q * 8 + 3))) / ↑(unit q) - 1)
  · simp; field_simp; /-> ⊢ ↑(job (q * 8 + 4)) * GG (Res a b) * ↑(unit q) = ↑(par 2) * ↑(job (q * 8 + 2)) * (512 * (↑(unit q) - ↑(job (q * 8 + 3))) + (GG (Res a b) * ↑(job (q * 8 + 5)) + 512 * ↑(job (q * 8 + 3)) - 512 * ↑(unit q))) -/ linear_combination -GG (Res a b) * w

end
end RSA
end

section -- S.Main


/-! The product of all the factors, and Markov's inequality. -/
namespace RSA
open Finset Classical Numerics Chance
noncomputable section
set_option maxHeartbeats 400000


variable [H : Fact Facts]

def V1 (a b : ℕ) : ℝ := 64 * VV a b fun _ _ => True

theorem whole_le {a b} (ha : a < 14) (hb : b < 14) (h : fam (a + 1) (b + 1) = 1) :
    whole (thread.T (who (shape (a + 1) (b + 1)))) (shape (a + 1) (b + 1)) ≤ Real.exp (V1 (a + 1) (b + 1) / (512 * par 2)) := by
  have k := (H.out.2.2.2.2.2.2.2.2.2.1 a ha b hb).2.resolve_left (by omega)
  --> k : who (shape (a + 1) (b + 1)) < 4 ∧ has (who (shape (a + 1) (b + 1)) * 256 + shape (a + 1) (b + 1)) ≠ 0
  obtain ⟨c, d, l, e, v⟩ : ∃ c d, (c < 15 ∧ d < 15) ∧ shape (a + 1) (b + 1) = 16 * c + d ∧ VV (a + 1) (b + 1) (fun _ _ => True) = VV c d fun _ _ => True := by
    rw [shape.u]; by_cases a < b
    --> h✝ : a < b
    --> ⊢ ∃ c d, (c < 15 ∧ d < 15) ∧ min (a + 1) (b + 1) * 16 + max (a + 1) (b + 1) = 16 * c + d ∧ …
    exacts [⟨a + 1, b + 1, by omega, by omega, rfl⟩, ⟨b + 1, a + 1, by omega, by omega, sy_VV.tr _ _ fun _ _ => True⟩]
  --> c d : ℕ;  l : c < 15 ∧ d < 15;  e : shape (a + 1) (b + 1) = 16 * c + d
  --> v : (VV (a + 1) (b + 1) fun x x_1 => True) = VV c d fun x x_1 => True
  rw [e] at k ⊢
  --> k : who (16 * c + d) < 4 ∧ has (who (16 * c + d) * 256 + (16 * c + d)) ≠ 0
  --> ⊢ whole (thread.T (who (16 * c + d))) (16 * c + d) ≤ Real.exp (V1 (a + 1) (b + 1) / (512 * ↑(par 2)))
  have := (H.out.2.2.2.2.2.2.2.1 _ k.1 (16 * c + d) (by omega)).resolve_left k.2
  --> this : 16 < 16 * c + d ∧ 16 * c + d < 144 ∧ 0 < (16 * c + d) % 16 ∧ fam ((16 * c + d) / 16) ((16 * c + d) % 16) = 1 ∧ (16 * c + d < 32 ∨ has (who (16 * c + d) * 256 + (16 * c + d - 16)) ≠ 0) ∧ ((16 * c + d) % 16 = 1 ∨ has (who (16 * c + d) * 256 + (16 * c + d - 1)) ≠ 0) ∧ (16 * c + d < 128 ∨ has (who (16 * c + d) * 256 + (16 * ((16 * c + d) % 16) + 8)) ≠ 0)
  have s : Hs _ c d := ⟨{}, k⟩
  --> s : Hs (who (16 * c + d)) c d
  simp only [whole.u]; split_ifs with l
  swap; /-> l : ¬thread.T (who (16 * c + d)) (addr (full (16 * c + d)) (full (16 * c + d))) ≤ 18446744073709551615  ⊢ 0 ≤ Real.exp (V1 (a + 1) (b + 1) / (512 * ↑(par 2))) -/ positivity
  --> l : thread.T (who (16 * c + d)) (addr (full (16 * c + d)) (full (16 * c + d))) ≤ 18446744073709551615
  --> ⊢ Real.exp ((↑(thread.T (who (16 * c + d)) (addr (full (16 * c + d)) (full (16 * c + d))) / 65536) - 140737488355328) / ↑(8 * par 2)) ≤ …
  rw [V1, v, eq_sub_of_add_eq (T_good _ (f := fun _ _ => True) s ⟨s.full.2, s.full.1, fun _ => s.full.1⟩ l).1.symm, Real.exp_le_exp]
  --> ⊢ … / ↑(8 * par 2) ≤ 64 * ↑(↑(thread.T (who (16 * c + d)) (addr (full (16 * c + d)) (full (16 * c + d))) / 65536) - 140737488355328) / (512 * ↑(par 2))
  generalize (_ / P16 : ℕ) = y
  --> y : ℕ  ⊢ (↑y - 140737488355328) / ↑(8 * par 2) ≤ 64 * ↑(↑y - 140737488355328) / (512 * ↑(par 2))
  push_cast; ring_nf; /-> ⊢ ↑y * (↑(par 2))⁻¹ * (1 / 8) - (↑(par 2))⁻¹ * 17592186044416 ≤ ↑y * (↑(par 2))⁻¹ * (1 / 8) - (↑(par 2))⁻¹ * 17592186044416 -/ rfl

theorem thread_bd (t) : Bd (fun d => thread d t)
    (∑ a ∈ range 14, ∑ b ∈ range 14, (if fam (a + 1) (b + 1) = 1 ∧ who (shape (a + 1) (b + 1)) = t then V1 (a + 1) (b + 1) / (512 * par 2) else 0) +
    ∑ q ∈ range (par 3), if job (q * 8) = t then job (q * 8 + 4) * GG (Res (job (q * 8 + 1) / 16) (job (q * 8 + 1) % 16)) / (512 * par 2) else 0) := by
  have p (L s) : 0 ≤ whole L s := by simp only [whole.u]; /-> ⊢ 0 ≤ if L (addr (full s) (full s)) ≤ 18446744073709551615 then Real.exp ((↑(L (addr (full s) (full s)) / 65536) - 140737488355328) / ↑(8 * par 2)) else 0 -/ positivity
  have p' (L s) (c) [Decidable c] : 0 ≤ if c then whole L s else 1 := ite_nonneg (p L s) zero_le_one
  simp only [thread_eq]
  --> ⊢ Bd (fun d => (∏ a ∈ range 14, ∏ b ∈ range 14, if … then whole (thread.T t) (shape (a + 1) (b + 1)) else 1) * ∏ q ∈ range (par 3), if job (q * 8) = t then factor (part d q) (thread.T t) q else 1) ((∑ a ∈ range 14, ∑ b ∈ range 14, if fam (a + 1) (b + 1) = 1 ∧ who (shape (a + 1) (b + 1)) = t then … else 0) + …)
  refine .mul (.range _ fun q hq => .ite (job (q * 8) = t) fun e => (job_ok hq).factor (L := thread.T t) (e ▸ T_good _)) (prod_nonneg fun _ _ => prod_nonneg fun _ _ => p' ..) ?_
  --> ⊢ … ≤ Real.exp …
  simp only [Real.exp_sum]
  --> ⊢ … ≤ ∏ x ∈ range 14, ∏ x_1 ∈ range 14, Real.exp (if fam (x + 1) (x_1 + 1) = 1 ∧ who (shape (x + 1) (x_1 + 1)) = t then V1 (x + 1) (x_1 + 1) / (512 * ↑(par 2)) else 0)
  refine prod_le_prod (fun _ _ => prod_nonneg fun _ _ => p' ..) fun a ha => prod_le_prod (fun _ _ => p' ..) fun b hb => ?_
  --> a : ℕ;  ha : a ∈ range 14;  b : ℕ;  hb : b ∈ range 14
  --> ⊢ (if … then … else 1) ≤ Real.exp (if fam (a + 1) (b + 1) = 1 ∧ who (shape (a + 1) (b + 1)) = t then V1 (a + 1) (b + 1) / (512 * ↑(par 2)) else 0)
  split_ifs with c
  --> c : fam (a + 1) (b + 1) = 1 ∧ who (shape (a + 1) (b + 1)) = t
  --> ⊢ whole (thread.T t) (shape (a + 1) (b + 1)) ≤ Real.exp (V1 (a + 1) (b + 1) / (512 * ↑(par 2)))
  exacts [c.2 ▸ whole_le (mem_range.1 ha) (mem_range.1 hb) c.1, by simp]

theorem all_bd : Bd (fun d => ∏ t ∈ range 8, if t < 4 then thread (part d t) t else 1) ((SIDE - 1) * P42 * (4 * rho) / par 2) := by
  have ⟨p, g, h1, h2, h3⟩ := Bd.range 8 fun t _ => Bd.ite (t < 4) fun _ => thread_bd t
  --> p : ∀ (d : Draw), 0 ≤ (fun d => ∏ i ∈ range 8, if i < 4 then thread (part d i) i else 1) d
  --> g : Draw → ENNReal;  h1 : Measurable g
  --> h2 : ∀ (d : Draw), ENNReal.ofReal ((fun d => ∏ i ∈ range 8, if i < 4 then thread (part d i) i else 1) d) ≤ g d
  --> h3 : ∫⁻ (d : Draw), g d ∂law ≤ ENNReal.ofReal (Real.exp (∑ i ∈ range 8, if i < 4 then (∑ a ∈ range 14, ∑ b ∈ range 14, if fam (a + 1) (b + 1) = 1 ∧ who (shape (a + 1) (b + 1)) = i then V1 (a + 1) (b + 1) / (512 * ↑(par 2)) else 0) + ∑ q ∈ range (par 3), if job (q * 8) = i then ↑(job (q * 8 + 4)) * GG (Res (job (q * 8 + 1) / 16) (job (q * 8 + 1) % 16)) / (512 * ↑(par 2)) else 0 else 0))
  refine ⟨p, g, h1, h2, h3.trans (ENNReal.ofReal_le_ofReal (Real.exp_le_exp.2 ?_))⟩
  --> ⊢ (∑ i ∈ range 8, if i < 4 then (∑ a ∈ range 14, ∑ b ∈ range 14, if fam (a + 1) (b + 1) = 1 ∧ who (shape (a + 1) (b + 1)) = i then V1 (a + 1) (b + 1) / (512 * ↑(par 2)) else 0) + ∑ q ∈ range (par 3), if job (q * 8) = i then ↑(job (q * 8 + 4)) * GG (Res (job (q * 8 + 1) / 16) (job (q * 8 + 1) % 16)) / (512 * ↑(par 2)) else 0 else 0) ≤ … / ↑(par 2)
  clear p h1 h2 h3
  have f := family
  --> f : ∑ s ∈ Ico 1 15 ×ˢ Ico 1 15, ↑(fam s.1 s.2) * (GG (Res s.1 s.2) + 64 * ↑(VV s.1 s.2 fun x x_1 => True)) ≤ (↑SIDE - 1) * 9007199254740992 * rho
  simp only [sum_product, sum_Ico_eq_sum_range, add_comm 1, Nat.reduceSub, ← V1.eq_1] at f
  --> f : ∑ x ∈ range 14, ∑ x_1 ∈ range 14, ↑(fam (x + 1) (x_1 + 1)) * (GG (Res (x + 1) (x_1 + 1)) + V1 (x + 1) (x_1 + 1)) ≤ …
  refine le_of_eq_of_le ?_ ((div_le_div_of_nonneg_right f (c := (512 * par 2 : ℝ)) (by positivity)).trans_eq (by ring))
  --> ⊢ … = (∑ x ∈ range 14, ∑ x_1 ∈ range 14, ↑(fam (x + 1) (x_1 + 1)) * (GG (Res (x + 1) (x_1 + 1)) + V1 (x + 1) (x_1 + 1))) / (512 * ↑(par 2))
  have W {a b} (p : a ∈ range 14) (q : b ∈ range 14) := H.out.2.2.2.2.2.2.2.2.2.1 a (mem_range.1 p) b (mem_range.1 q)
  --> W : ∀ {a b : ℕ}, a ∈ range 14 → b ∈ range 14 → weight a b + weight b a = 2 * (fam (a + 1) (b + 1) - fam (a + 2) (b + 2)) ∧ (fam (a + 1) (b + 1) = 0 ∨ who (shape (a + 1) (b + 1)) < 4 ∧ has (who (shape (a + 1) (b + 1)) * 256 + shape (a + 1) (b + 1)) ≠ 0)
  have w : ∑ q ∈ range (par 3), job (q * 8 + 4) * GG (Res (job (q * 8 + 1) / 16) (job (q * 8 + 1) % 16)) =
      ∑ a ∈ range 14, ∑ b ∈ range 14, weight a b * GG (Res (a + 1) (b + 1)) := by
    simp only [weight.u, Nat.cast_sum, sum_mul, sum_comm (t := range (par 3))]
    --> ⊢ … = ∑ y ∈ range (par 3), ∑ x ∈ range 14, ∑ x_1 ∈ range 14, ↑(if job (y * 8 + 1) / 16 - 1 = x ∧ job (y * 8 + 1) % 16 - 1 = x_1 then job (y * 8 + 4) else 0) * GG (Res (x + 1) (x_1 + 1))
    refine sum_congr rfl fun q hq => ?_
    --> q : ℕ;  hq : q ∈ range (par 3)
    --> ⊢ … = ∑ x ∈ range 14, ∑ x_1 ∈ range 14, ↑(if job (q * 8 + 1) / 16 - 1 = x ∧ job (q * 8 + 1) % 16 - 1 = x_1 then job (q * 8 + 4) else 0) * GG (Res (x + 1) (x_1 + 1))
    have J := job_ok (mem_range.1 hq)
    --> J : Job q (job (q * 8 + 1) / 16) (job (q * 8 + 1) % 16)
    generalize job (q * 8 + 1) / 16 = a, job (q * 8 + 1) % 16 = b at J ⊢
    --> a b : ℕ;  J : Job q a b
    --> ⊢ ↑(job (q * 8 + 4)) * GG (Res a b) = ∑ x ∈ range 14, ∑ x_1 ∈ range 14, ↑(if a - 1 = x ∧ b - 1 = x_1 then job (q * 8 + 4) else 0) * GG (Res (x + 1) (x_1 + 1))
    have := J.l; have := J.all.1
    --> this✝ : a ≤ 8 ∧ b ≤ 14;  this : 0 < a ∧ 0 < b ∧ fam a b = 1
    simp [ite_and, ω(a - 1 < 14 ∧ b - 1 < 14 ∧ a - 1 + 1 = a ∧ b - 1 + 1 = b)]
  have u : 2 * ∑ a ∈ range 14, ∑ b ∈ range 14, weight a b * GG (Res (a + 1) (b + 1)) =
      2 * ∑ a ∈ range 14, ∑ b ∈ range 14, fam (a + 1) (b + 1) * GG (Res (a + 1) (b + 1)) := by
    rw [two_mul]; nth_rw 2 [sum_comm]
    --> ⊢ … + ∑ y ∈ range 14, ∑ x ∈ range 14, ↑(weight x y) * GG (Res (x + 1) (y + 1)) = …
    simp only [← sum_add_distrib, mul_sum]
    --> ⊢ ∑ x ∈ range 14, ∑ x_1 ∈ range 14, (↑(weight x x_1) * GG (Res (x + 1) (x_1 + 1)) + ↑(weight x_1 x) * GG (Res (x_1 + 1) (x + 1))) = ∑ x ∈ range 14, ∑ i ∈ range 14, 2 * (↑(fam (x + 1) (i + 1)) * GG (Res (x + 1) (i + 1)))
    refine sum_congr rfl fun a ha => sum_congr rfl fun b hb => ?_
    --> a : ℕ;  ha : a ∈ range 14;  b : ℕ;  hb : b ∈ range 14
    --> ⊢ ↑(weight a b) * GG (Res (a + 1) (b + 1)) + ↑(weight b a) * GG (Res (b + 1) (a + 1)) = 2 * (↑(fam (a + 1) (b + 1)) * GG (Res (a + 1) (b + 1)))
    rw [← GG_tr (Res (b + 1) _), show (fun f => Res (b + 1) (a + 1) (tr f)) = Res (a + 1) (b + 1) by ext; simp only [Res, sy_SS.tr, mv_ev.sy.tr], ← add_mul, ← Nat.cast_add, (W ha hb).1]
    --> ⊢ ↑(2 * (fam (a + 1) (b + 1) - fam (a + 2) (b + 2))) * GG (Res (a + 1) (b + 1)) = …
    obtain c | c := fam_le (a + 2) (b + 2)
    --> c : fam (a + 2) (b + 2) = 0
    · simp [c, mul_assoc]
    --> c : fam (a + 2) (b + 2) = 1 ∧ a + 2 < 15 ∧ b + 2 < 15
    · simp [show Res (a + 1) (b + 1) = fun _ => 0 from funext fun _ => Res_off (·.1 c.1), GG_zero]
  rw [← sum_filter, show {t ∈ range 8 | t < 4} = range 4 from rfl, sum_add_distrib]
  --> ⊢ ((∑ x ∈ range 4, ∑ a ∈ range 14, ∑ b ∈ range 14, if fam (a + 1) (b + 1) = 1 ∧ who (shape (a + 1) (b + 1)) = x then … else 0) + ∑ x ∈ range 4, ∑ q ∈ range (par 3), if job (q * 8) = x then … else 0) = …
  simp only [sum_comm (s := range 4), sum_ite_eq, mul_add, sum_add_distrib, ← mul_left_cancel₀ two_ne_zero u, ← w, add_div, sum_div]
  rw [add_comm]; congr 1
  --> ⊢ (∑ x ∈ range (par 3), if job (x * 8) ∈ range 4 then ↑(job (x * 8 + 4)) * GG (Res (job (x * 8 + 1) / 16) (job (x * 8 + 1) % 16)) / (512 * ↑(par 2)) else 0) = ∑ i ∈ range (par 3), ↑(job (i * 8 + 4)) * GG (Res (job (i * 8 + 1) / 16) (job (i * 8 + 1) % 16)) / (512 * ↑(par 2))
  · exact sum_congr rfl fun q hq => if_pos (mem_range.2 (job_ok (mem_range.1 hq)).h.1)
  --> ⊢ (∑ x ∈ range 14, ∑ y ∈ range 14, ∑ x_1 ∈ range 4, if fam (x + 1) (y + 1) = 1 ∧ who (shape (x + 1) (y + 1)) = x_1 then V1 (x + 1) (y + 1) / (512 * ↑(par 2)) else 0) = ∑ x ∈ range 14, ∑ i ∈ range 14, ↑(fam (x + 1) (i + 1)) * V1 (x + 1) (i + 1) / (512 * ↑(par 2))
  · refine sum_congr rfl fun a ha => sum_congr rfl fun b hb => ?_
    --> a : ℕ;  ha : a ∈ range 14;  b : ℕ;  hb : b ∈ range 14
    --> ⊢ (∑ x ∈ range 4, if fam (a + 1) (b + 1) = 1 ∧ who (shape (a + 1) (b + 1)) = x then V1 (a + 1) (b + 1) / (512 * ↑(par 2)) else 0) = ↑(fam (a + 1) (b + 1)) * V1 (a + 1) (b + 1) / (512 * ↑(par 2))
    obtain c | c := fam_le (a + 1) (b + 1)
    --> c : fam (a + 1) (b + 1) = 0
    · simp [c]
    --> c : fam (a + 1) (b + 1) = 1 ∧ a + 1 < 15 ∧ b + 1 < 15
    · simp [c, (W ha hb).2.resolve_left (by omega)]

omit H in
theorem Bd.mix {f m} (h : Bd f m) : Bd (fun d => 0.9 * f (part d 0) + 0.1 * f (part d 1)) m := by
  have k (i) : Bd (fun d => f (part d i)) m := by simpa using Bd.prod (fun _ => h) {i}
  choose p g h1 h2 h3 using k
  --> p : ∀ (i : ℕ) (d : Draw), 0 ≤ (fun d => f (part d i)) d;  g : ℕ → Draw → ENNReal
  --> h1 : ∀ (i : ℕ), Measurable (g i)
  --> h2 : ∀ (i : ℕ) (d : Draw), ENNReal.ofReal ((fun d => f (part d i)) d) ≤ g i d
  --> h3 : ∀ (i : ℕ), ∫⁻ (d : Draw), g i d ∂law ≤ ENNReal.ofReal (Real.exp m)
  refine ⟨fun d => by linarith [p 0 d, p 1 d], fun d => .ofReal 0.9 * g 0 d + .ofReal 0.1 * g 1 d, by fun_prop, fun d => ?_, ?_⟩ <;> beta_reduce at *
  --> p : ∀ (i : ℕ) (d : Draw), 0 ≤ f (part d i)
  --> h2 : ∀ (i : ℕ) (d : Draw), ENNReal.ofReal (f (part d i)) ≤ g i d;  d : Draw
  --> ⊢ ENNReal.ofReal (0.9 * f (part d 0) + 0.1 * f (part d 1)) ≤ ENNReal.ofReal 0.9 * g 0 d + ENNReal.ofReal 0.1 * g 1 d
  · grw [ENNReal.ofReal_add_le, ENNReal.ofReal_mul (by norm_num), ENNReal.ofReal_mul (by norm_num), h2, h2]
  --> p : ∀ (i : ℕ) (d : Draw), 0 ≤ f (part d i)
  --> h2 : ∀ (i : ℕ) (d : Draw), ENNReal.ofReal (f (part d i)) ≤ g i d
  --> ⊢ ∫⁻ (d : Draw), ENNReal.ofReal 0.9 * g 0 d + ENNReal.ofReal 0.1 * g 1 d ∂law ≤ ENNReal.ofReal (Real.exp m)
  rw [MeasureTheory.lintegral_add_left (by fun_prop)]; simp only [MeasureTheory.lintegral_const_mul _ (h1 _)]
  --> ⊢ ENNReal.ofReal 0.9 * ∫⁻ (a : Draw), g 0 a ∂law + ENNReal.ofReal 0.1 * ∫⁻ (a : Draw), g 1 a ∂law ≤ ENNReal.ofReal (Real.exp m)
  grw [h3, h3, ← add_mul, ← ENNReal.ofReal_add] <;> norm_num

theorem bound {B : ℝ} (h : ∀ d, score d = (∏ t ∈ range 8, if t < 4 then thread (part d t) t else 1) / Real.exp ((par 1 - 1) * P42 * B / par 2)) :
    (SIDE - 1) * B ≤ (SIDE - 1) * (4 * rho) := by
  have p := H.out.1.2.2.1
  --> p : 0 < par 2
  have := all_bd.mix.markov (t := (par 1 - 1) * P42 * B / par 2) H.out.2.2.2.2.2.2.2.2.2.2.1 fun d q => (le_div_iff₀ (Real.exp_pos _)).1 (by
    --> d : Draw;  q : Passes d
    --> ⊢ 10 ^ 9 * uniform (part d 1) 0 ≤ ((0.9 * ∏ t ∈ range 8, if t < 4 then thread (part (part (part d 0) 0) t) t else 1) + 0.1 * ∏ t ∈ range 8, if t < 4 then thread (part (part (part d 0) 1) t) t else 1) / Real.exp ((↑(par 1) - 1) * 4398046511104 * B / ↑(par 2))
    have k (i) : 0 ≤ score (part (part d 0) i) := h _ ▸ div_nonneg (all_bd.1 _) (Real.exp_nonneg _)
    simp only [add_div, mul_div_assoc (0.9 : ℝ), mul_div_assoc (0.1 : ℝ), ← h]
    --> ⊢ 10 ^ 9 * uniform (part d 1) 0 ≤ 0.9 * score (part (part d 0) 0) + 0.1 * score (part (part d 0) 1)
    obtain q | q := q.1 <;> norm_num at q <;> linarith [k 0, k 1])
  --> this : (↑(par 1) - 1) * 4398046511104 * B / ↑(par 2) ≤ (↑SIDE - 1) * 4398046511104 * (4 * rho) / ↑(par 2)
  rw [div_le_div_iff_of_pos_right (by positivity), H.out.1.2.1.trans SIDE.u.symm] at this
  --> this : (↑SIDE - 1) * 4398046511104 * B ≤ (↑SIDE - 1) * 4398046511104 * (4 * rho)
  linarith

end
end RSA
end

section -- S.Final


theorem main : Facts → Lower (0.747932149863) := by
  intro h
  --> h : Facts
  have := Fact.mk h
  --> this : Fact Facts
  have b := RSA.bound (B := 0.747932149865) Numerics.score.eq_def
  --> b : (↑RSA.SIDE - 1) * 0.747932149865 ≤ (↑RSA.SIDE - 1) * (4 * RSA.rho)
  have v := abs_le.1 RSA.value_close
  --> v : -2e-12 ≤ value - 4 * RSA.rho ∧ value - 4 * RSA.rho ≤ 2e-12
  rw [RSA.SIDE.u] at b
  --> b : (↑2 - 1) * 0.747932149865 ≤ (↑2 - 1) * (4 * RSA.rho)
  unfold Lower
  --> ⊢ 0.747932149863 ≤ value
  push_cast at b
  --> b : (2 - 1) * 0.747932149865 ≤ (2 - 1) * (4 * RSA.rho)
  linarith [v.1, v.2]

end
```

## Numerical facts for the upper bound

The proof assumes some finite numerical facts, as the proposition `Facts`, with their definitions in the namespace `Numerics`. They were checked in ball arithmetic by a generated program, which isn't shown.

Some assertions are random. `Passes d` says that those hold for a draw `d` of independent uniform numbers, whose law is `Chance.law`. Of them, `Facts` says only that they hold with probability above 10⁻⁹.

## Proof for the upper bound

What is the same as in the lower bound's proof, or nearly so, is left out.

```lean
-- Left out here: 59 repetitive declarations (fire, mem_fire, fire_ss, …, «_aux_Proof___elabRules_RSA_tacticSame_up_to_,,_1»).
section
namespace RSA
open Chance
noncomputable section
def SIDE : ℕ := 0

-- Left out here: 668 repetitive declarations (bit, enc, xv, …, bound).
end
end RSA


theorem main : Facts → Upper (0.747932152656) := by
  intro h
  --> h : Facts
  have := Fact.mk h
  --> this : Fact Facts
  have b := RSA.bound (B := 0.747932152654) Numerics.score.eq_def
  --> b : (↑RSA.SIDE - 1) * 0.747932152654 ≤ (↑RSA.SIDE - 1) * (4 * RSA.rho)
  have v := abs_le.1 RSA.value_close
  --> v : -2e-12 ≤ value - 4 * RSA.rho ∧ value - 4 * RSA.rho ≤ 2e-12
  rw [RSA.SIDE.u] at b
  --> b : (↑0 - 1) * 0.747932152654 ≤ (↑0 - 1) * (4 * RSA.rho)
  unfold Upper
  --> ⊢ value ≤ 0.747932152656
  push_cast at b
  --> b : (0 - 1) * 0.747932152654 ≤ (0 - 1) * (4 * RSA.rho)
  linarith [v.1, v.2]

end
```
